# Gap of the AKLT chain: bounds proved in Lean

## Problem

I want a rigorous lower bound on the spectral gap of the spin-1 chain of Affleck, Kennedy, Lieb and Tasaki, the best-understood example of Haldane's gap. The Hamiltonian is the sum, over all pairs of neighbours, of the projector onto total spin 2, so H = Σᵢ [1/3 + Sᵢ·Sᵢ₊₁/2 + (Sᵢ·Sᵢ₊₁)²/6]. The Lean writes that projector with a parameter that deforms it into the anisotropic chains of Klümper, Schadschneider and Zittartz. The gap is the difference between the two lowest energies of a ring, in the limit of many sites. The known value, from my own diagonalization of rings, extrapolated in their length, is 0.3501242.

## Result

The exact value is between 0.3501241573375916733374560052096787274161385045554317 and 0.3501241573375916733374560052096787274161385045594012. The bounds differ by 1.1e-47 of the upper one. The known value quoted above is only approximate.

## The claim in Lean 4

```lean
import Mathlib

open scoped Matrix

/-- The amplitude of `|0, 0⟩` in the third pair state. The chain is isotropic when it is 2. -/
noncomputable def deformation : ℝ := 2

/-- Operators on a ring of `L` spins 1. A basis state gives `1 + Sᶻ` at each site. -/
abbrev Operator (L : ℕ) := Matrix (ZMod L → Fin 3) (ZMod L → Fin 3) ℝ

/-- The five orthogonal states of two neighbours that cost energy, as tables of amplitudes. Their
total `Sᶻ` runs from -2 to 2. In the isotropic chain they are the states of total spin 2. -/
noncomputable def pairState : Fin 5 → Matrix (Fin 3) (Fin 3) ℝ :=
  ![!![1, 0, 0; 0, 0, 0; 0, 0, 0],
    !![0, 1, 0; 1, 0, 0; 0, 0, 0],
    !![0, 0, 1; 0, deformation, 0; 1, 0, 0],
    !![0, 0, 0; 0, 0, 1; 0, 1, 0],
    !![0, 0, 0; 0, 0, 0; 0, 0, 1]]

/-- The projector onto the state `v` of the spins at `x` and `y`. -/
noncomputable def projector {L : ℕ} [NeZero L] (v : Matrix (Fin 3) (Fin 3) ℝ) (x y : ZMod L) :
    Operator L :=
  .of fun s t =>
    if ∀ z, z ≠ x → z ≠ y → s z = t z then v (s x) (s y) * v (t x) (t y) / ∑ i, ∑ j, v i j ^ 2
    else 0

noncomputable def hamiltonian (L : ℕ) [NeZero L] : Operator L :=
  ∑ x, ∑ k, projector (pairState k) x (x + 1)

/-- `ψ` is a normalised state, given by its amplitude on each basis state. The Hamiltonian is real,
so real amplitudes are enough. -/
def IsState {B : Type} [Fintype B] (ψ : B → ℝ) : Prop :=
  ∑ s, ψ s ^ 2 = 1

/-- The mean of the operator `A` in the state `ψ`. -/
noncomputable def mean {B : Type} [Fintype B] (A : Matrix B B ℝ) (ψ : B → ℝ) : ℝ :=
  ψ ⬝ᵥ A *ᵥ ψ

/-- `ψ` is a state of least energy. -/
def IsGroundState {B : Type} [Fintype B] (H : Matrix B B ℝ) (ψ : B → ℝ) : Prop :=
  IsState ψ ∧ ∀ φ, IsState φ → mean H ψ ≤ mean H φ

/-- Every state that is orthogonal to a ground state lies at least `gap` above it. -/
def GapAtLeast {B : Type} [Fintype B] (H : Matrix B B ℝ) (gap : ℝ) : Prop :=
  ∀ ψ φ, IsGroundState H ψ → IsState φ → ψ ⬝ᵥ φ = 0 → mean H ψ + gap ≤ mean H φ

/-- On every large enough ring, the gap is at least `bound`. -/
def Claim (bound : ℝ) : Prop :=
  ∀ᶠ L : ℕ in Filter.atTop, ∀ [NeZero L], GapAtLeast (hamiltonian L) bound
```

## Numerical facts

These assertions were checked in ball arithmetic. The proof assumes them, as the proposition `Facts` about exact real numbers, with their definitions in the namespace `Numerics`. A body of `...` stands for an array in the certificate.

```python
# Written by solver/program.py. See solver/README.md for the argument.
bits = 256

# ---- The model: the matrices A of the ground state, their complement Al, and the pair states vv.
num = real(2)
den = real(1)
energy = 0.3501241573375916733374560052096787274161385045589136333
dm = num / den
pp = sqrt(1 / (1 + dm))
qq = sqrt(dm / (1 + dm))
@table(3, 2, 2)
def A(s: Nat, a: Nat, b: Nat) -> Real:
    return (pp if a == 0 else -pp) if s == 1 and a == b else qq if s == 0 and a < b else -qq if s == 2 and b < a else 0
@table(3, 2, 4)
def Al(s: Nat, a: Nat, k: Nat) -> Real:
    return (1 if k == 0 or k == 3 else qq if s == 1 else pp) if s + k == a + 2 else 0
@table(5, 3, 3)
def vv(j: Nat, s: Nat, t: Nat) -> Real:
    return ((dm if s == 1 else 1) / sqrt(2 + dm ** 2) if j == 2 else 1 / sqrt(2) if j % 2 == 1 else 1) if s + t == j else 0
@table(3, 3, 3, 3)
def hh(s: Nat, t: Nat, u: Nat, v: Nat) -> Real:
    return sum(vv(j, s, t) * vv(j, u, v) for j in range(5))
def D0(j: Nat, a: Nat, t: Nat, k: Nat) -> Real:
    return sum(vv(j, s, t) * Al(s, a, k) for s in range(3))
def D1(j: Nat, a: Nat, k: Nat) -> Real:
    return -sum(vv(j, s, t) * A(s, a, b) * Al(t, b, k) for s in range(3) for t in range(3) for b in range(2))
@table(3, 4, 3, 4)
def P00(t: Nat, k: Nat, u: Nat, l: Nat) -> Real:
    return sum(D0(j, a, t, k) * D0(j, a, u, l) for j in range(5) for a in range(2))
@table(3, 4, 4)
def P01(t: Nat, k: Nat, l: Nat) -> Real:
    return sum(D0(j, a, t, k) * D1(j, a, l) for j in range(5) for a in range(2))
@table(4, 4)
def P11(k: Nat, l: Nat) -> Real:
    return sum(D1(j, a, k) * D1(j, a, l) for j in range(5) for a in range(2))
def one(p: Nat, q: Nat) -> Real:
    return real(1) if p == q else 0

# ---- The half chain has a gap of at least g0.
def g0() -> Real: ...
def Qh(p: Nat, q: Nat) -> Real: ...
def hm(w: Nat, p: Nat, q: Nat) -> Real:
    return hh(p % (3 * w) // w, p // (3 * w), q % (3 * w) // w, q // (3 * w)) if p % (3 * w) % w == q % (3 * w) % w else 0
@table(2, 6)
def O1(p: Nat, q: Nat) -> Real:
    return sum(A(q // 2 // 1, a, q % 2) * one(p, q // 2 % 1 * 2 + a) for a in range(2))
@table(2, 18)
def O2(p: Nat, q: Nat) -> Real:
    return sum(A(q // 2 // 3, a, q % 2) * O1(p, q // 2 % 3 * 2 + a) for a in range(2))
@table(2, 54)
def O3(p: Nat, q: Nat) -> Real:
    return sum(A(q // 2 // 9, a, q % 2) * O2(p, q // 2 % 9 * 2 + a) for a in range(2))
@table(2, 162)
def O4(p: Nat, q: Nat) -> Real:
    return sum(A(q // 2 // 27, a, q % 2) * O3(p, q // 2 % 27 * 2 + a) for a in range(2))
@table(2, 486)
def O5(p: Nat, q: Nat) -> Real:
    return sum(A(q // 2 // 81, a, q % 2) * O4(p, q // 2 % 81 * 2 + a) for a in range(2))
def OO4(p: Nat, q: Nat) -> Real:
    return sum(O4(a, p) * O4(a, q) for a in range(2))
def OO5(p: Nat, q: Nat) -> Real:
    return sum(O5(a, p) * O5(a, q) for a in range(2))
@table(162, 162)
def Ph(p: Nat, q: Nat) -> Real:
    return one(p, q) - OO4(p, q)
@table(162, 162)
def QP(p: Nat, q: Nat) -> Real:
    return sum(Qh(p, j) * Ph(j, q) for j in range(162))
@table(162, 162)
def Qt(p: Nat, q: Nat) -> Real:
    return sum(Ph(i, p) * QP(i, q) for i in range(162)) - g0() * OO4(p, q)
def H2(p: Nat, q: Nat) -> Real:
    return hm(1, p, q)
def H3(p: Nat, q: Nat) -> Real:
    return (H2(p % 9, q % 9) if p // 9 == q // 9 else 0)
def H4(p: Nat, q: Nat) -> Real:
    return (H3(p % 27, q % 27) if p // 27 == q // 27 else 0)
def H5(p: Nat, q: Nat) -> Real:
    return (H4(p % 81, q % 81) if p // 81 == q // 81 else 0)
def Qc(p: Nat, q: Nat) -> Real:
    return sum(A(q // 2 // 81, a, q % 2) * Qh(p, q // 2 % 81 * 2 + a) for a in range(2))
assert psd(162, lambda p, q: Qh(p, q))
assert psd(486, lambda p, q: (H5(p // 2, q // 2) if p % 2 == q % 2 else 0) + (Qt(p // 2 // 3 * 2 + p % 2, q // 2 // 3 * 2 + q % 2) if p // 2 % 3 == q // 2 % 3 else 0) - sum(A(p // 2 // 81, a, p % 2) * Qc(p // 2 % 81 * 2 + a, q) for a in range(2)) + 2 * OO5(p, q))

# ---- Apart from the na directions vd, the energy is at least energy + delta.
def na() -> Nat: ...
def Ye(p: Nat, q: Nat) -> Real: ...
def Yg(p: Nat, q: Nat) -> Real: ...
def vd(a: Nat, p: Nat) -> Real: ...
def delta() -> Real: ...
def stiff() -> Real: ...
def Fa1(p: Nat, q: Nat) -> Real:
    return P00(p // 4, p % 4, q // 4, q % 4)
def Fb1(p: Nat, q: Nat) -> Real:
    return P01(p // 4, p % 4, q)
def Fc1(p: Nat, q: Nat) -> Real:
    return P11(p, q)
def Fa2(p: Nat, q: Nat) -> Real:
    return (Fa1(p % 12, q % 12) if p // 12 == q // 12 else 0) + hm(4, p, q)
def Fb2(p: Nat, q: Nat) -> Real:
    return (Fb1(p % 12, q % 4) if p // 12 == q // 4 else 0)
def Fc2(p: Nat, q: Nat) -> Real:
    return (Fc1(p % 4, q % 4) if p // 4 == q // 4 else 0)
def Fa3(p: Nat, q: Nat) -> Real:
    return (Fa2(p % 36, q % 36) if p // 36 == q // 36 else 0) + hm(12, p, q)
def Fb3(p: Nat, q: Nat) -> Real:
    return (Fb2(p % 36, q % 12) if p // 36 == q // 12 else 0)
def Fc3(p: Nat, q: Nat) -> Real:
    return (Fc2(p % 12, q % 12) if p // 12 == q // 12 else 0)
def Fa4(p: Nat, q: Nat) -> Real:
    return (Fa3(p % 108, q % 108) if p // 108 == q // 108 else 0) + hm(36, p, q)
def Fb4(p: Nat, q: Nat) -> Real:
    return (Fb3(p % 108, q % 36) if p // 108 == q // 36 else 0)
def Fc4(p: Nat, q: Nat) -> Real:
    return (Fc3(p % 36, q % 36) if p // 36 == q // 36 else 0)
def VV(p: Nat, q: Nat) -> Real:
    return sum(vd(a, p) * vd(a, q) for a in range(na()))
def Fd(p: Nat, q: Nat) -> Real:
    return Fc4(p, q) - Ye(p, q) + (g0() - energy - delta()) * one(p, q)
def Fe(p: Nat, q: Nat) -> Real:
    return Fa4(p, q) + (Fd(p % 108, q % 108) if p // 108 == q // 108 else 0)
def Ff(p: Nat, q: Nat) -> Real:
    return 2 * Fb4(p, q)
def Fall(p: Nat, q: Nat) -> Real:
    return ((Fe(p, q) if q < 324 else Ff(p, q - 324)) if p < 324 else 0 if q < 324 else Ye(p - 324, q - 324))
def Ga(p: Nat, q: Nat) -> Real:
    return (1 - stiff()) * VV(p, q) - Yg(p, q) - g0() * one(p, q)
def Gb(p: Nat, q: Nat) -> Real:
    return sum(A(q // 2 // 108, a, q % 2) * Ga(p, q // 2 % 108 * 2 + a) for a in range(2))
def Gc(p: Nat, q: Nat) -> Real:
    return sum(A(p // 2 // 108, a, p % 2) * Gb(p // 2 % 108 * 2 + a, q) for a in range(2))
def Gd(p: Nat, q: Nat) -> Real:
    return 2 * stiff() * sum(A(p // 2 // 108, a, p % 2) * VV(p // 2 % 108 * 2 + a, q) for a in range(2))
def Ge(p: Nat, q: Nat) -> Real:
    return Yg(p, q) - stiff() * VV(p, q)
assert psd(432, lambda p, q: Fall(p, q))
assert psd(864, lambda p, q: (Fall(p // 2, q // 2) if p % 2 == q % 2 else 0) + ((Gc(p, q) if q < 648 else Gd(p, q - 648)) if p < 648 else 0 if q < 648 else Ge(p - 648, q - 648)))
def sigma() -> Real: ...
def Ymax() -> Real: ...
def Yd(p: Nat, q: Nat) -> Real:
    return Ymax() * one(p, q) - Ye(p, q)
assert 0 <= sigma()
assert psd(216, lambda p, q: sigma() * one(p, q) - VV(p, q))
assert psd(108, lambda p, q: Yd(p, q))
assert psd(216, lambda p, q: (Yd(p // 2, q // 2) if p % 2 == q % 2 else 0) - Yg(p, q))

# ---- The symmetry sectors. Their coupling coefficients are integers times square roots, so that their identities are exact.
def nq() -> Nat: ...
def nn(b: Nat) -> Nat: ...
def dd(b: Nat) -> Nat: ...
def pv(b: Nat, e: Nat) -> Nat: ...
def most(k: Nat) -> Nat: ...
def parts() -> Nat: ...
nb = 4 * nq()
nmax = most(0)
dmax = most(1)
def ci_part(b: Nat, e: Nat, s: Nat, k: Nat, m: Nat, w: Nat) -> Real: ...
@table(nb, 3, 3, dmax, dmax)
def ci(b: Nat, e: Nat, s: Nat, k: Nat, m: Nat) -> Real:
    return sum(ci_part(b, e, s, k, m, w) for w in range(parts()))
def wi_part(b: Nat, m: Nat, w: Nat) -> Real: ...
@table(nb, dmax)
def wi(b: Nat, m: Nat) -> Real:
    return sum(wi_part(b, m, w) for w in range(parts()))
def vi_part(b: Nat, e: Nat, w: Nat) -> Real: ...
@table(nb, 3)
def vi(b: Nat, e: Nat) -> Real:
    return sum(vi_part(b, e, w) for w in range(parts()))
def fi_part(b: Nat, g: Nat, h: Nat, f: Nat, e: Nat, w: Nat) -> Real: ...
@table(nb, 3, 3, 3, 3)
def fi(b: Nat, g: Nat, h: Nat, f: Nat, e: Nat) -> Real:
    return sum(fi_part(b, g, h, f, e, w) for w in range(parts()))
def fd_part(b: Nat, w: Nat) -> Real: ...
@table(nb)
def fd(b: Nat) -> Real:
    return sum(fd_part(b, w) for w in range(parts()))
@table(nb, 3, 3, dmax, dmax)
def C(b: Nat, e: Nat, s: Nat, k: Nat, m: Nat) -> Real:
    return ci(b, e, s, k, m) * sqrt(wi(b, m)) / sqrt(wi(pv(b, e), k)) / sqrt(vi(b, e))
@table(nb, 3, 3, 3, 3)
def H(b: Nat, g: Nat, h: Nat, f: Nat, e: Nat) -> Real:
    return fi(b, g, h, f, e) / fd(b) * (sqrt(vi(b, g)) * sqrt(vi(pv(b, g), h))) / (sqrt(vi(b, f)) * sqrt(vi(pv(b, f), e)))
def cc(b: Nat, f: Nat, e: Nat, s: Nat, t: Nat, k: Nat, m: Nat) -> Real:
    return sum(ci(b, f, t, l, m) * ci(pv(b, f), e, s, k, l) for l in range(dd(pv(b, f))))
hd = 2 * (2 * den ** 2 + num ** 2)
def hi(s: Nat, t: Nat, u: Nat, v: Nat) -> Real:
    return (2 * (num if s == 1 else den) * (num if u == 1 else den) if s + t == 2 else hd / 2 if (s + t) % 2 == 1 else hd) if s + t == u + v else 0
def Ai(s: Nat, a: Nat, b: Nat) -> Real:
    return (den if a == 0 else -den) if s == 1 and a == b else num if s == 0 and a < b else -num if s == 2 and b < a else 0
assert 0 < nb and dd(0) == 2 and nn(0) == 1 and pv(0, 0) == 0
assert all((pv(b, e) < nb and (b == 0 or pv(b, e) != 0)) for b in range(nb) for e in range(3))
assert all((0 < fd(b) and all(0 < vi(b, e) for e in range(3)) and all(0 < wi(b, m) for m in range(dd(b)))) for b in range(nb))
assert all((ci(0, 0, s, a, b) * abs(ci(0, 0, s, a, b)) * wi(0, b) * (num + den) == Ai(s, a, b) * wi(0, a) * vi(0, 0)) for s in range(3) for a in range(2) for b in range(2))
assert all((sum((ci(b, e, s, k, m) * ci(b, f, s, l, m) * wi(b, m)) for s in range(3) for m in range(dd(b))) == (wi(pv(b, e), k) * vi(b, e) if e == f and k == l else 0)) for b in range(nb) for e in range(3) for f in range(3) for k in range(dd(pv(b, e))) for l in range(dd(pv(b, f))))
assert all((nn(b) == 0 or fd(b) * sum((hi(s, t, u, v) * cc(b, f, e, u, v, k, m)) for u in range(3) for v in range(3)) == hd * sum((fi(b, g, h, f, e) * cc(b, g, h, s, t, k, m) if pv(pv(b, g), h) == pv(pv(b, f), e) else 0) for g in range(3) for h in range(3))) for b in range(nb) for f in range(3) for e in range(3) for k in range(dd(pv(pv(b, f), e))) for m in range(dd(b)) for s in range(3) for t in range(3))

# ---- Rounding, and the layout of the tables. lq is 4 log2 of the weight of a state, above the least.
@table(nb)
def Srows(g: Nat) -> Nat:
    return nn(g)
@table(nb)
def Scols(g: Nat) -> Nat:
    return nn(g)
@table(nb + 1)
def Sstart(t: Nat) -> Nat:
    return 0 if t == 0 else Sstart(t - 1) + Srows(t - 1) * Scols(t - 1)
Ssize = Sstart(nb)
def Sfind(p: Nat, lo: Nat, k: Nat, h: Nat) -> Nat:
    return lo if k == 0 else Sfind(p, lo + h if lo + h < nb and Sstart(lo + h) <= p else lo, k - 1, h // 2)
@table(Ssize)
def Sown(p: Nat) -> Nat:
    return Sfind(p, 0, 8, 128)
def S_b(p: Nat) -> Nat:
    return Sown(p)
def S_i(p: Nat) -> Nat:
    return (p - Sstart(Sown(p))) // Scols(Sown(p))
def S_j(p: Nat) -> Nat:
    return (p - Sstart(Sown(p))) % Scols(Sown(p))
def Sat(b: Nat, i: Nat, j: Nat) -> Nat:
    return Sstart(b) + i * nn(b) + j
def Sline(b: Nat, i: Nat) -> Nat:
    return (b) * nmax + i
@table(3 * nb)
def Erows(g: Nat) -> Nat:
    return nn(pv(g // 3, g % 3))
@table(3 * nb)
def Ecols(g: Nat) -> Nat:
    return nn(g // 3)
@table(3 * nb + 1)
def Estart(t: Nat) -> Nat:
    return 0 if t == 0 else Estart(t - 1) + Erows(t - 1) * Ecols(t - 1)
Esize = Estart(3 * nb)
def Efind(p: Nat, lo: Nat, k: Nat, h: Nat) -> Nat:
    return lo if k == 0 else Efind(p, lo + h if lo + h < 3 * nb and Estart(lo + h) <= p else lo, k - 1, h // 2)
@table(Esize)
def Eown(p: Nat) -> Nat:
    return Efind(p, 0, 8, 128)
def E_b(p: Nat) -> Nat:
    return Eown(p) // 3
def E_e(p: Nat) -> Nat:
    return Eown(p) % 3
def E_i(p: Nat) -> Nat:
    return (p - Estart(Eown(p))) // Ecols(Eown(p))
def E_j(p: Nat) -> Nat:
    return (p - Estart(Eown(p))) % Ecols(Eown(p))
def Eat(b: Nat, e: Nat, i: Nat, j: Nat) -> Nat:
    return Estart(b * 3 + e) + i * nn(b) + j
def Eline(b: Nat, e: Nat, i: Nat) -> Nat:
    return (b * 3 + e) * nmax + i
@table(9 * nb)
def Wrows(g: Nat) -> Nat:
    return nn(pv(pv(g // 9, g // 3 % 3), g % 3))
@table(9 * nb)
def Wcols(g: Nat) -> Nat:
    return nn(g // 9)
@table(9 * nb + 1)
def Wstart(t: Nat) -> Nat:
    return 0 if t == 0 else Wstart(t - 1) + Wrows(t - 1) * Wcols(t - 1)
Wsize = Wstart(9 * nb)
def Wfind(p: Nat, lo: Nat, k: Nat, h: Nat) -> Nat:
    return lo if k == 0 else Wfind(p, lo + h if lo + h < 9 * nb and Wstart(lo + h) <= p else lo, k - 1, h // 2)
@table(Wsize)
def Wown(p: Nat) -> Nat:
    return Wfind(p, 0, 8, 128)
def W_b(p: Nat) -> Nat:
    return Wown(p) // 9
def W_f(p: Nat) -> Nat:
    return Wown(p) // 3 % 3
def W_e(p: Nat) -> Nat:
    return Wown(p) % 3
def W_i(p: Nat) -> Nat:
    return (p - Wstart(Wown(p))) // Wcols(Wown(p))
def W_j(p: Nat) -> Nat:
    return (p - Wstart(Wown(p))) % Wcols(Wown(p))
def Wat(b: Nat, f: Nat, e: Nat, i: Nat, j: Nat) -> Nat:
    return Wstart(b * 9 + f * 3 + e) + i * nn(b) + j
def Wline(b: Nat, f: Nat, e: Nat, i: Nat) -> Nat:
    return (b * 9 + f * 3 + e) * nmax + i
def lg(b: Nat, i: Nat) -> Nat: ...
def knob(k: Nat) -> Nat: ...
@table(nb, nmax)
def lq(b: Nat, i: Nat) -> Nat:
    return lg(b, i) // 16
@table(nb, nmax)
def ls(b: Nat, i: Nat) -> Nat:
    return (lq(b, i) + 2) // 4
@table(nb, nmax)
def lc(b: Nat, i: Nat) -> Nat:
    return max(ls(b, i), knob(0))
def lz(b: Nat, i: Nat) -> Nat:
    return 0
@table(nb, 243)
def ls_above(b: Nat, t: Nat) -> Nat:
    return sum(1 if t <= ls(b, i) else 0 for i in range(nn(b)))
@table(nb, 243)
def lc_above(b: Nat, t: Nat) -> Nat:
    return sum(1 if t <= lc(b, i) else 0 for i in range(nn(b)))
@table(nb, 243)
def lz_above(b: Nat, t: Nat) -> Nat:
    return sum(1 if t <= lz(b, i) else 0 for i in range(nn(b)))
@table(600)
def small(k: Nat) -> Real:
    return 0.5 ** k
@table(19)
def unit(l: Nat) -> Real:
    return (1 / 134217728) ** l
@table(64)
def big(k: Nat) -> Nat:
    return 2 ** k
@table(10)
def bias(c: Nat) -> Real:
    return sum(67108864 * unit(l) for l in range(c)) + unit(c - 1) / 2
def floor(x: Real, lo: Nat, k: Nat, h: Nat) -> Nat:
    return lo if k == 0 else floor(x, lo if x < lo + h else lo + h, k - 1, h // 2)
def leading(x: Real, c: Nat) -> Nat:
    return 134217728 * floor(x, 0, 27, 67108864) if c == 1 else floor(x * 134217728, 0, 54, 9007199254740992)
def digit(x: Real, l: Nat) -> Nat:
    return floor(x, 0, 27, 67108864) if l == 0 else digit((x - floor(x, 0, 27, 67108864)) * 134217728, l - 1)
def join(v: Nat, w: Nat) -> Nat:
    return v % 134217728 + 4294967296 * (w % 134217728)
def both(w: Nat) -> Nat:
    return w % 4294967296 + w // 4294967296
def two(v: Nat, w: Nat) -> Nat:
    return v % 4294967296 * (w % 4294967296) + v // 4294967296 * (w // 4294967296)
def place(x: Real, c: Nat, l: Nat) -> Nat:
    return digit(x * unit(c - 1) + bias(c), l)
@table(19)
def worst(l: Nat) -> Real:
    return 4503599627370496 * unit(l)
def half(w: Nat, k: Nat) -> Real:
    return real(w % 4294967296 if k == 0 else w // 4294967296) - 67108864

# ---- Decompressing the rough tensor M0 and the energy matrix R. Their leading bits are in an arithmetic (rANS) code.
def fine(b: Nat, i: Nat) -> Nat: ...
def coarse(g: Nat, i: Nat, j: Nat) -> Nat: ...
def tile(g: Nat, i: Nat, j: Nat) -> Nat: ...
def across(g: Nat, i: Nat) -> Nat: ...
def down(g: Nat, j: Nat) -> Nat: ...
def often(c: Nat, s: Nat) -> Nat: ...
def coded(p: Nat) -> Nat: ...
def plain(p: Nat) -> Nat: ...
def close(k: Nat) -> Nat: ...
@table(nb)
def rs(b: Nat) -> Nat:
    return nn(b) // 48
def guessed(b: Nat, i: Nat, j: Nat) -> Nat:
    return 1 if j < 32 * rs(b) and lg(b, i) + 2 <= lg(b, j) else 0
@table(nb, nmax)
def zone(b: Nat, i: Nat) -> Nat:
    return min(31, lq(b, i) // 6 if lq(b, i) < 96 else 12 + lq(b, i) // 24)
def fineR(b: Nat, i: Nat, j: Nat) -> Nat:
    return max(lq(b, i) + lq(b, j) + knob(1), lq(b, j) + knob(2)) // 4
def guess(g: Nat, a: Nat, b: Nat, i: Nat, j: Nat) -> Nat:
    return tile(g, zone(a, i), zone(b, j)) + across(g, i) + down(g, j)
def fineM(b: Nat, e: Nat, i: Nat, j: Nat) -> Nat:
    return fine(pv(b, e), i) - coarse(b * 3 + e, zone(pv(b, e), i), zone(b, j))
def widthM(b: Nat, e: Nat, i: Nat, j: Nat) -> Nat:
    return 4 * fineM(b, e, i, j) + guess(b * 3 + e, pv(b, e), b, i, j) - (lq(pv(b, e), i) - lq(b, j)) - 240
def widthR(b: Nat, i: Nat, j: Nat) -> Nat:
    return 0 if i < j else 4 * fineR(b, i, j) + 20 if i == j else 4 * fineR(b, i, j) + guess(3 * nb + b, b, b, i, j) - 240 if guessed(b, i, j) == 0 else 1024 + (4 * fineR(b, i, j) + close(min(127, lg(b, j) - lg(b, i))) + max(knob(10), guess(4 * nb + b, b, b, i, j)) - lq(b, j) - 240)
@table(Esize + Ssize)
def width(p: Nat) -> Nat:
    return widthM(E_b(p), E_e(p), E_i(p), E_j(p)) if p < Esize else widthR(S_b(p - Esize), S_i(p - Esize), S_j(p - Esize))
def spare(p: Nat) -> Nat:
    return (width(p) - (24 if width(p) < 1024 else 1028)) // 4
def sort(p: Nat) -> Nat:
    return width(p) - 4 * spare(p) - (0 if width(p) < 1024 else 996)
@table(Esize + Ssize + 1)
def offset(t: Nat) -> Nat:
    return 0 if t == 0 else offset(t - 1) + spare(t - 1)
@table(36, 1024)
def cdf(c: Nat, s: Nat) -> Nat:
    return sum(often(c, t) for t in range(s))
def symbol(c: Nat, p: Nat, lo: Nat, k: Nat, h: Nat) -> Nat:
    return lo if k == 0 else symbol(c, p, lo + h if cdf(c, lo + h) <= p else lo, k - 1, h // 2)
def refill(z: Nat) -> Nat:
    return z if 281474976710656 <= z else (z // 16777216 * 65536 + coded(z % 16777216)) * 16777216 + z % 16777216 + 1
def advance(z: Nat, c: Nat) -> Nat:
    x = z // 16777216
    s = symbol(c, x % 1048576, 0, 10, 512)
    return refill(refill((often(c, s) * (x // 1048576) + x % 1048576 - cdf(c, s)) * 16777216 + z % 16777216))
@table(Esize + Ssize)
def state(p: Nat) -> Nat:
    return refill(refill(refill(0))) if p == 0 else advance(state(p - 1), sort(p - 1))
def field(at: Nat, k: Nat) -> Nat:
    return (plain(at // 32) + 4294967296 * plain(at // 32 + 1)) // big(at % 32) % big(k)
def highest(p: Nat) -> Real:
    return real(symbol(sort(p), state(p) // 16777216 % 1048576, 0, 10, 512)) - 512
def lowest(p: Nat) -> Real:
    return sum(field(offset(p) + 32 * k, min(32, spare(p) - 32 * k)) / small(32 * k) for k in range((spare(p) + 31) // 32))
def number(p: Nat) -> Real:
    return highest(p) / small(spare(p)) + lowest(p)
def stored(b: Nat, i: Nat, j: Nat) -> Real:
    return number(Esize + Sat(b, i, j)) * small(fineR(b, i, j))
def Or_need(b: Nat, e: Nat, i: Nat) -> Nat:
    return fine(pv(b, e), i) + 2
def Or_step(b: Nat, e: Nat, i: Nat) -> Real:
    return small(25)
def Or_limbs(b: Nat, e: Nat, i: Nat, j: Nat) -> Nat:
    return max(1, (Or_need(b, e, i) + lz(b, j) + 26) // 27)
def Or_arg(b: Nat, e: Nat, i: Nat, j: Nat) -> Real:
    return (number(Eat(b, e, i, j)) * small(fineM(b, e, i, j))) / Or_step(b, e, i) + bias(Or_limbs(b, e, i, j))
@table(Esize)
def Or_top(p: Nat) -> Nat:
    return leading(Or_arg(E_b(p), E_e(p), E_i(p), E_j(p)), Or_limbs(E_b(p), E_e(p), E_i(p), E_j(p)))
def Or_many(b: Nat, e: Nat, i: Nat, l: Nat) -> Nat:
    return min(nmax, nn(b) if l == 0 else lz_above(b, 27 * l + 1 - Or_need(b, e, i))) if i < Erows(b * 3 + e) else 0
def Or_digit(b: Nat, e: Nat, i: Nat, l: Nat, j: Nat) -> Nat:
    return 67108864 if nn(b) <= j or Erows(b * 3 + e) <= i or Or_limbs(b, e, i, j) <= l else Or_top(Eat(b, e, i, j)) // 134217728 if l == 0 else Or_top(Eat(b, e, i, j)) % 134217728 if l == 1 else digit((Or_arg(b, e, i, j) * 134217728 - Or_top(Eat(b, e, i, j))) * 134217728, l - 2)
def Or_size(b: Nat, e: Nat, i: Nat) -> Real:
    return Or_step(b, e, i)
@table(3 * nb * nmax * 9)
def Or_len(t: Nat) -> Nat:
    r = t // 9
    return (Or_many(r // nmax // 3, r // nmax % 3, r % nmax, t % 9) + 1) // 2
@table(3 * nb * nmax * 9 + 1)
def Or_ptr(t: Nat) -> Nat:
    return 0 if t == 0 else Or_ptr(t - 1) + Or_len(t - 1)
@table(3 * nb * nmax)
def Or_cnt(r: Nat) -> Nat:
    return sum(min(1, Or_len(r * 9 + l)) for l in range(9))
@table(3 * nb * nmax)
def Or_sc(r: Nat) -> Real:
    return Or_size(r // nmax // 3, r // nmax % 3, r % nmax)
def Or_find(p: Nat, lo: Nat, k: Nat, h: Nat) -> Nat:
    return lo if k == 0 else Or_find(p, lo + h if lo + h < 3 * nb * nmax * 9 and Or_ptr(lo + h) <= p else lo, k - 1, h // 2)
@table(Or_ptr(3 * nb * nmax * 9))
def Or_w(p: Nat) -> Nat:
    t = Or_find(p, 0, 23, 4194304)
    r = t // 9
    j = 2 * (p - Or_ptr(t))
    return join(Or_digit(r // nmax // 3, r // nmax % 3, r % nmax, t % 9, j), Or_digit(r // nmax // 3, r // nmax % 3, r % nmax, t % 9, j + 1))
@table(Or_ptr(3 * nb * nmax * 9) + 1)
def Or_pre(t: Nat) -> Nat:
    return 0 if t == 0 else Or_pre(t - 1) + both(Or_w(t - 1))
def Or(r: Nat, j: Nat) -> Real:
    return Or_sc(r) * sum(unit(l) * (half(Or_w(Or_ptr(r * 9 + l) + j // 2), j % 2) if j < 2 * Or_len(r * 9 + l) else 0) for l in range(Or_cnt(r)))
def lf(b: Nat, i: Nat) -> Nat:
    return fine(b, i)
@table(nb, 243)
def lf_above(b: Nat, t: Nat) -> Nat:
    return sum(1 if t <= lf(b, i) else 0 for i in range(nn(b)))
def Oc_many(b: Nat, e: Nat, i: Nat, l: Nat) -> Nat:
    return lf_above(pv(b, e), 27 * l - 1) if i < nn(b) else 0
def Oc_digit(b: Nat, e: Nat, i: Nat, l: Nat, j: Nat) -> Nat:
    return Or_digit(b, e, j, l, i)
def Oc_size(b: Nat, e: Nat, i: Nat) -> Real:
    return small(25)
@table(3 * nb * nmax * 9)
def Oc_len(t: Nat) -> Nat:
    r = t // 9
    return (Oc_many(r // nmax // 3, r // nmax % 3, r % nmax, t % 9) + 1) // 2
@table(3 * nb * nmax * 9 + 1)
def Oc_ptr(t: Nat) -> Nat:
    return 0 if t == 0 else Oc_ptr(t - 1) + Oc_len(t - 1)
@table(3 * nb * nmax)
def Oc_cnt(r: Nat) -> Nat:
    return sum(min(1, Oc_len(r * 9 + l)) for l in range(9))
@table(3 * nb * nmax)
def Oc_sc(r: Nat) -> Real:
    return Oc_size(r // nmax // 3, r // nmax % 3, r % nmax)
def Oc_find(p: Nat, lo: Nat, k: Nat, h: Nat) -> Nat:
    return lo if k == 0 else Oc_find(p, lo + h if lo + h < 3 * nb * nmax * 9 and Oc_ptr(lo + h) <= p else lo, k - 1, h // 2)
@table(Oc_ptr(3 * nb * nmax * 9))
def Oc_w(p: Nat) -> Nat:
    t = Oc_find(p, 0, 23, 4194304)
    r = t // 9
    j = 2 * (p - Oc_ptr(t))
    return join(Oc_digit(r // nmax // 3, r // nmax % 3, r % nmax, t % 9, j), Oc_digit(r // nmax // 3, r // nmax % 3, r % nmax, t % 9, j + 1))
@table(Oc_ptr(3 * nb * nmax * 9) + 1)
def Oc_pre(t: Nat) -> Nat:
    return 0 if t == 0 else Oc_pre(t - 1) + both(Oc_w(t - 1))
def Oc(r: Nat, j: Nat) -> Real:
    return Oc_sc(r) * sum(unit(l) * (half(Oc_w(Oc_ptr(r * 9 + l) + j // 2), j % 2) if j < 2 * Oc_len(r * 9 + l) else 0) for l in range(Oc_cnt(r)))

# ---- M is M0 with its rows made orthonormal, by the inverse of a Cholesky factor, and then made a little shorter.
def OrOr_even(p: Nat, q: Nat, h: Nat) -> Real:
    return real(sum(two(Or_w(p + k), Or_w(q + k)) for k in range(h)) + 9007199254740992 * h) - 67108864 * (Or_pre(p + h) - Or_pre(p) + (Or_pre(q + h) - Or_pre(q)))
def OrOr_int(p: Nat, q: Nat, m: Nat) -> Real:
    return OrOr_even(p, q, m // 2) if m % 2 == 0 else OrOr_even(p, q, m // 2) + half(Or_w(p + m // 2), 0) * half(Or_w(q + m // 2), 0)
def OrOr(r: Nat, s: Nat, n: Nat) -> Real:
    return Or_sc(r) * Or_sc(s) * sum(unit(l + k) * OrOr_int(Or_ptr(r * 9 + l), Or_ptr(s * 9 + k), min(n, 2 * min(Or_len(r * 9 + l), Or_len(s * 9 + k)))) for l in range(Or_cnt(r)) for k in range(Or_cnt(s)))
def Ov_raw(b: Nat, i: Nat, j: Nat) -> Real:
    return 0 if i < j else sum((OrOr(Eline(c, f, i), Eline(c, f, j), nn(c)) if pv(c, f) == b else 0) for c in range(nb) for f in range(3))
@table(Ssize)
def Ov_kept(p: Nat) -> Real:
    return Ov_raw(S_b(p), S_i(p), S_j(p))
def Ov(b: Nat, i: Nat, j: Nat) -> Real:
    return Ov_kept(Sat(b, i, j))
bmax = nmax // 6 + 1
@table(nb)
def bs(b: Nat) -> Nat:
    return nn(b) // 6 + 1
def Inv0(b: Nat, i: Nat, j: Nat) -> Real:
    return 0
def Row0(b: Nat, p: Nat, j: Nat) -> Real:
    return 0
@table(nb, bmax, 0 * bmax)
def La0(b: Nat, i: Nat, j: Nat) -> Real:
    return Row0(b, Sat(b, 0 * bs(b) + i, 0), j) if i < bs(b) and 0 * bs(b) + i < nn(b) and j < 0 * bs(b) else 0
@table(nb, bmax, bmax)
def Lb0(b: Nat, i: Nat, j: Nat) -> Real:
    return Ov(b, 0 * bs(b) + i, 0 * bs(b) + j) - sum(La0(b, i, k) * La0(b, j, k) for k in range(0 * bs(b))) if i < bs(b) and 0 * bs(b) + i < nn(b) and j <= i else 0
@table(nb, bmax, bmax)
def Lc0(b: Nat, j: Nat, i: Nat) -> Real:
    return Lb0(b, i, j) - sum((Lc0(b, (49 * k1 + 7 * k2 + k3), i) * Lc0(b, (49 * k1 + 7 * k2 + k3), j) / Lc0(b, (49 * k1 + 7 * k2 + k3), (49 * k1 + 7 * k2 + k3)) if (49 * k1 + 7 * k2 + k3) < j else 0) for k1 in range((j + 48) // 49) for k2 in range(7) for k3 in range(7)) if i < bs(b) and 0 * bs(b) + i < nn(b) and j <= i else 0
@table(nb, bmax, bmax)
def Ld0(b: Nat, i: Nat, j: Nat) -> Real:
    return (one(i, j) - sum((Lc0(b, (49 * k1 + 7 * k2 + k3), i) * Ld0(b, (49 * k1 + 7 * k2 + k3), j) if (49 * k1 + 7 * k2 + k3) < i else 0) for k1 in range((i + 48) // 49) for k2 in range(7) for k3 in range(7))) / Lc0(b, i, i) if i < bs(b) and 0 * bs(b) + i < nn(b) and j <= i else 0
@table(nb, bmax, 0 * bmax)
def Le0(b: Nat, i: Nat, j: Nat) -> Real:
    w = bs(b)
    return 0 if i < bs(b) and 0 * bs(b) + i < nn(b) else 0
@table(nb, bmax, 1 * bmax)
def Lf0(b: Nat, i: Nat, j: Nat) -> Real:
    return sqrt(Lc0(b, i, i)) * (-sum(Ld0(b, i, k) * Le0(b, k, j) for k in range(i + 1)) if j < 0 * bs(b) else Ld0(b, i, j - 0 * bs(b))) if i < bs(b) and 0 * bs(b) + i < nn(b) and j <= 0 * bs(b) + i else 0
def Row1(b: Nat, p: Nat, j: Nat) -> Real:
    i = j - 0 * bs(b)
    return Row0(b, p, j) if j < 0 * bs(b) else sum(Ov_kept(p + k) * Lf0(b, i, k) for k in range(j + 1))
def Inv1(b: Nat, i: Nat, j: Nat) -> Real:
    return Inv0(b, i, j) if i < 0 * bs(b) else Lf0(b, i - 0 * bs(b), j)
@table(nb, bmax, 1 * bmax)
def La1(b: Nat, i: Nat, j: Nat) -> Real:
    return Row1(b, Sat(b, 1 * bs(b) + i, 0), j) if i < bs(b) and 1 * bs(b) + i < nn(b) and j < 1 * bs(b) else 0
@table(nb, bmax, bmax)
def Lb1(b: Nat, i: Nat, j: Nat) -> Real:
    return Ov(b, 1 * bs(b) + i, 1 * bs(b) + j) - sum(La1(b, i, k) * La1(b, j, k) for k in range(1 * bs(b))) if i < bs(b) and 1 * bs(b) + i < nn(b) and j <= i else 0
@table(nb, bmax, bmax)
def Lc1(b: Nat, j: Nat, i: Nat) -> Real:
    return Lb1(b, i, j) - sum((Lc1(b, (49 * k1 + 7 * k2 + k3), i) * Lc1(b, (49 * k1 + 7 * k2 + k3), j) / Lc1(b, (49 * k1 + 7 * k2 + k3), (49 * k1 + 7 * k2 + k3)) if (49 * k1 + 7 * k2 + k3) < j else 0) for k1 in range((j + 48) // 49) for k2 in range(7) for k3 in range(7)) if i < bs(b) and 1 * bs(b) + i < nn(b) and j <= i else 0
@table(nb, bmax, bmax)
def Ld1(b: Nat, i: Nat, j: Nat) -> Real:
    return (one(i, j) - sum((Lc1(b, (49 * k1 + 7 * k2 + k3), i) * Ld1(b, (49 * k1 + 7 * k2 + k3), j) if (49 * k1 + 7 * k2 + k3) < i else 0) for k1 in range((i + 48) // 49) for k2 in range(7) for k3 in range(7))) / Lc1(b, i, i) if i < bs(b) and 1 * bs(b) + i < nn(b) and j <= i else 0
@table(nb, bmax, 1 * bmax)
def Le1(b: Nat, i: Nat, j: Nat) -> Real:
    w = bs(b)
    return 0 + (sum(La1(b, i, 0 * w + k) * Lf0(b, k, j) for k in range(w)) if j < 1 * w else 0) if i < bs(b) and 1 * bs(b) + i < nn(b) else 0
# Left out here: 104 repetitive lines, which define Lf1, Row2, Inv2, La2, Lb2, Lc2, Ld2, Le2, Lf2, Row3, Inv3, La3 and more.

def sw(b: Nat, i: Nat) -> Real: ...
def leak(b: Nat, i: Nat) -> Real: ...
def Ir_need(b: Nat, i: Nat) -> Nat:
    return lc(b, i) + knob(3)
def Ir_step(b: Nat, i: Nat) -> Real:
    return small(23)
def Ir_limbs(b: Nat, i: Nat, j: Nat) -> Nat:
    return max(1, (Ir_need(b, i) + lz(b, j) + 26) // 27)
def Ir_arg(b: Nat, i: Nat, j: Nat) -> Real:
    return (Inv6(b, i, j) * (1 - leak(b, i) / 4) if j <= i else 0) / Ir_step(b, i) + bias(Ir_limbs(b, i, j))
@table(Ssize)
def Ir_top(p: Nat) -> Nat:
    return leading(Ir_arg(S_b(p), S_i(p), S_j(p)), Ir_limbs(S_b(p), S_i(p), S_j(p)))
def Ir_many(b: Nat, i: Nat, l: Nat) -> Nat:
    return min(i + 1, nn(b) if l == 0 else lz_above(b, 27 * l + 1 - Ir_need(b, i))) if i < Srows(b) else 0
def Ir_digit(b: Nat, i: Nat, l: Nat, j: Nat) -> Nat:
    return 67108864 if nn(b) <= j or Srows(b) <= i or Ir_limbs(b, i, j) <= l else Ir_top(Sat(b, i, j)) // 134217728 if l == 0 else Ir_top(Sat(b, i, j)) % 134217728 if l == 1 else digit((Ir_arg(b, i, j) * 134217728 - Ir_top(Sat(b, i, j))) * 134217728, l - 2)
def Ir_size(b: Nat, i: Nat) -> Real:
    return Ir_step(b, i)
@table(nb * nmax * 9)
def Ir_len(t: Nat) -> Nat:
    r = t // 9
    return (Ir_many(r // nmax, r % nmax, t % 9) + 1) // 2
@table(nb * nmax * 9 + 1)
def Ir_ptr(t: Nat) -> Nat:
    return 0 if t == 0 else Ir_ptr(t - 1) + Ir_len(t - 1)
@table(nb * nmax)
def Ir_cnt(r: Nat) -> Nat:
    return sum(min(1, Ir_len(r * 9 + l)) for l in range(9))
@table(nb * nmax)
def Ir_sc(r: Nat) -> Real:
    return Ir_size(r // nmax, r % nmax)
def Ir_find(p: Nat, lo: Nat, k: Nat, h: Nat) -> Nat:
    return lo if k == 0 else Ir_find(p, lo + h if lo + h < nb * nmax * 9 and Ir_ptr(lo + h) <= p else lo, k - 1, h // 2)
@table(Ir_ptr(nb * nmax * 9))
def Ir_w(p: Nat) -> Nat:
    t = Ir_find(p, 0, 23, 4194304)
    r = t // 9
    j = 2 * (p - Ir_ptr(t))
    return join(Ir_digit(r // nmax, r % nmax, t % 9, j), Ir_digit(r // nmax, r % nmax, t % 9, j + 1))
@table(Ir_ptr(nb * nmax * 9) + 1)
def Ir_pre(t: Nat) -> Nat:
    return 0 if t == 0 else Ir_pre(t - 1) + both(Ir_w(t - 1))
def Ir(r: Nat, j: Nat) -> Real:
    return Ir_sc(r) * sum(unit(l) * (half(Ir_w(Ir_ptr(r * 9 + l) + j // 2), j % 2) if j < 2 * Ir_len(r * 9 + l) else 0) for l in range(Ir_cnt(r)))
def IrOc_even(p: Nat, q: Nat, h: Nat) -> Real:
    return real(sum(two(Ir_w(p + k), Oc_w(q + k)) for k in range(h)) + 9007199254740992 * h) - 67108864 * (Ir_pre(p + h) - Ir_pre(p) + (Oc_pre(q + h) - Oc_pre(q)))
def IrOc_int(p: Nat, q: Nat, m: Nat) -> Real:
    return IrOc_even(p, q, m // 2) if m % 2 == 0 else IrOc_even(p, q, m // 2) + half(Ir_w(p + m // 2), 0) * half(Oc_w(q + m // 2), 0)
def IrOc(r: Nat, s: Nat, n: Nat, depth: Nat) -> Real:
    return Ir_sc(r) * Oc_sc(s) * sum(unit(l + k) * IrOc_int(Ir_ptr(r * 9 + l), Oc_ptr(s * 9 + k), min(n, 2 * min(Ir_len(r * 9 + l), Oc_len(s * 9 + k)))) for l in range(Ir_cnt(r)) for k in range(min(Oc_cnt(s), depth - l)))
def Mo_raw(b: Nat, e: Nat, i: Nat, j: Nat) -> Real:
    return IrOc(Sline(pv(b, e), i), Eline(b, e, j), i + 2 - (i + 2) % 2, (lc(pv(b, e), i) + lc(b, j) + knob(4) + 38) // 27)
@table(Esize)
def Mo_kept(p: Nat) -> Real:
    return Mo_raw(E_b(p), E_e(p), E_i(p), E_j(p))
def Mo(b: Nat, e: Nat, i: Nat, j: Nat) -> Real:
    return Mo_kept(Eat(b, e, i, j))
def Mr_need(b: Nat, e: Nat, i: Nat) -> Nat:
    return lc(pv(b, e), i) + knob(4)
def Mr_step(b: Nat, e: Nat, i: Nat) -> Real:
    return small(25 if b == 0 else 26)
def Mr_limbs(b: Nat, e: Nat, i: Nat, j: Nat) -> Nat:
    return max(1, (Mr_need(b, e, i) + lc(b, j) + 26) // 27)
def Mr_arg(b: Nat, e: Nat, i: Nat, j: Nat) -> Real:
    return (Mo(b, e, i, j)) / Mr_step(b, e, i) + bias(Mr_limbs(b, e, i, j))
@table(Esize)
def Mr_top(p: Nat) -> Nat:
    return leading(Mr_arg(E_b(p), E_e(p), E_i(p), E_j(p)), Mr_limbs(E_b(p), E_e(p), E_i(p), E_j(p)))
def Mr_many(b: Nat, e: Nat, i: Nat, l: Nat) -> Nat:
    return min(nmax, nn(b) if l == 0 else lc_above(b, 27 * l + 1 - Mr_need(b, e, i))) if i < Erows(b * 3 + e) else 0
def Mr_digit(b: Nat, e: Nat, i: Nat, l: Nat, j: Nat) -> Nat:
    return 67108864 if nn(b) <= j or Erows(b * 3 + e) <= i or Mr_limbs(b, e, i, j) <= l else Mr_top(Eat(b, e, i, j)) // 134217728 if l == 0 else Mr_top(Eat(b, e, i, j)) % 134217728 if l == 1 else digit((Mr_arg(b, e, i, j) * 134217728 - Mr_top(Eat(b, e, i, j))) * 134217728, l - 2)
def Mr_size(b: Nat, e: Nat, i: Nat) -> Real:
    return Mr_step(b, e, i)
@table(3 * nb * nmax * 9)
def Mr_len(t: Nat) -> Nat:
    r = t // 9
    return (Mr_many(r // nmax // 3, r // nmax % 3, r % nmax, t % 9) + 1) // 2
@table(3 * nb * nmax * 9 + 1)
def Mr_ptr(t: Nat) -> Nat:
    return 0 if t == 0 else Mr_ptr(t - 1) + Mr_len(t - 1)
@table(3 * nb * nmax)
def Mr_cnt(r: Nat) -> Nat:
    return sum(min(1, Mr_len(r * 9 + l)) for l in range(9))
@table(3 * nb * nmax)
def Mr_sc(r: Nat) -> Real:
    return Mr_size(r // nmax // 3, r // nmax % 3, r % nmax)
def Mr_find(p: Nat, lo: Nat, k: Nat, h: Nat) -> Nat:
    return lo if k == 0 else Mr_find(p, lo + h if lo + h < 3 * nb * nmax * 9 and Mr_ptr(lo + h) <= p else lo, k - 1, h // 2)
@table(Mr_ptr(3 * nb * nmax * 9))
def Mr_w(p: Nat) -> Nat:
    t = Mr_find(p, 0, 23, 4194304)
    r = t // 9
    j = 2 * (p - Mr_ptr(t))
    return join(Mr_digit(r // nmax // 3, r // nmax % 3, r % nmax, t % 9, j), Mr_digit(r // nmax // 3, r // nmax % 3, r % nmax, t % 9, j + 1))
@table(Mr_ptr(3 * nb * nmax * 9) + 1)
def Mr_pre(t: Nat) -> Nat:
    return 0 if t == 0 else Mr_pre(t - 1) + both(Mr_w(t - 1))
def Mr(r: Nat, j: Nat) -> Real:
    return Mr_sc(r) * sum(unit(l) * (half(Mr_w(Mr_ptr(r * 9 + l) + j // 2), j % 2) if j < 2 * Mr_len(r * 9 + l) else 0) for l in range(Mr_cnt(r)))
def Mc_many(b: Nat, e: Nat, i: Nat, l: Nat) -> Nat:
    return (nn(pv(b, e)) if l == 0 else lc_above(pv(b, e), 27 * l + 1 - (lc(b, i) + knob(4)))) if i < nn(b) else 0
def Mc_digit(b: Nat, e: Nat, i: Nat, l: Nat, j: Nat) -> Nat:
    return Mr_digit(b, e, j, l, i)
def Mc_size(b: Nat, e: Nat, i: Nat) -> Real:
    return Mr_step(b, e, 0)
@table(3 * nb * nmax * 9)
def Mc_len(t: Nat) -> Nat:
    r = t // 9
    return (Mc_many(r // nmax // 3, r // nmax % 3, r % nmax, t % 9) + 1) // 2
@table(3 * nb * nmax * 9 + 1)
def Mc_ptr(t: Nat) -> Nat:
    return 0 if t == 0 else Mc_ptr(t - 1) + Mc_len(t - 1)
@table(3 * nb * nmax)
def Mc_cnt(r: Nat) -> Nat:
    return sum(min(1, Mc_len(r * 9 + l)) for l in range(9))
@table(3 * nb * nmax)
def Mc_sc(r: Nat) -> Real:
    return Mc_size(r // nmax // 3, r // nmax % 3, r % nmax)
def Mc_find(p: Nat, lo: Nat, k: Nat, h: Nat) -> Nat:
    return lo if k == 0 else Mc_find(p, lo + h if lo + h < 3 * nb * nmax * 9 and Mc_ptr(lo + h) <= p else lo, k - 1, h // 2)
@table(Mc_ptr(3 * nb * nmax * 9))
def Mc_w(p: Nat) -> Nat:
    t = Mc_find(p, 0, 23, 4194304)
    r = t // 9
    j = 2 * (p - Mc_ptr(t))
    return join(Mc_digit(r // nmax // 3, r // nmax % 3, r % nmax, t % 9, j), Mc_digit(r // nmax // 3, r // nmax % 3, r % nmax, t % 9, j + 1))
@table(Mc_ptr(3 * nb * nmax * 9) + 1)
def Mc_pre(t: Nat) -> Nat:
    return 0 if t == 0 else Mc_pre(t - 1) + both(Mc_w(t - 1))
def Mc(r: Nat, j: Nat) -> Real:
    return Mc_sc(r) * sum(unit(l) * (half(Mc_w(Mc_ptr(r * 9 + l) + j // 2), j % 2) if j < 2 * Mc_len(r * 9 + l) else 0) for l in range(Mc_cnt(r)))
def M(b: Nat, e: Nat, i: Nat, j: Nat) -> Real:
    return Mr(Eline(b, e, i), j)
def MrMc_even(p: Nat, q: Nat, h: Nat) -> Real:
    return real(sum(two(Mr_w(p + k), Mc_w(q + k)) for k in range(h)) + 9007199254740992 * h) - 67108864 * (Mr_pre(p + h) - Mr_pre(p) + (Mc_pre(q + h) - Mc_pre(q)))
def MrMc_int(p: Nat, q: Nat, m: Nat) -> Real:
    return MrMc_even(p, q, m // 2) if m % 2 == 0 else MrMc_even(p, q, m // 2) + half(Mr_w(p + m // 2), 0) * half(Mc_w(q + m // 2), 0)
def MrMc(r: Nat, s: Nat, n: Nat, depth: Nat) -> Real:
    return Mr_sc(r) * Mc_sc(s) * sum(unit(l + k) * MrMc_int(Mr_ptr(r * 9 + l), Mc_ptr(s * 9 + k), min(n, 2 * min(Mr_len(r * 9 + l), Mc_len(s * 9 + k)))) for l in range(Mr_cnt(r)) for k in range(min(Mc_cnt(s), depth - l)))
def MrMc_err(r: Nat, s: Nat, n: Nat, depth: Nat) -> Real:
    return abs(Mr_sc(r) * Mc_sc(s)) * worst(depth) * sum((min(n, 2 * min(Mr_len(r * 9 + l), Mc_len(s * 9 + k))) if depth <= l + k else 0) for l in range(Mr_cnt(r)) for k in range(Mc_cnt(s)))
def reach(b: Nat, f: Nat, e: Nat, i: Nat, j: Nat) -> Nat:
    return 18 if pv(pv(b, f), e) == 0 else (ls(pv(pv(b, f), e), i) + lc(b, j) + knob(6) + knob(11)) // 27
def MM_raw(b: Nat, f: Nat, e: Nat, i: Nat, j: Nat) -> Real:
    return MrMc(Eline(pv(b, f), e, i), Eline(b, f, j), nn(pv(b, f)), reach(b, f, e, i, j))
@table(Wsize)
def MM_kept(p: Nat) -> Real:
    return MM_raw(W_b(p), W_f(p), W_e(p), W_i(p), W_j(p))
def MM_get(p: Nat, b: Nat, f: Nat, e: Nat, i: Nat, j: Nat) -> Real:
    return MM_kept(p) if p < Wsize and W_b(p) == b and W_f(p) == f and W_e(p) == e and W_i(p) == i and W_j(p) == j else MM_raw(b, f, e, i, j)
def MM(b: Nat, f: Nat, e: Nat, i: Nat, j: Nat) -> Real:
    return MM_get(Wat(b, f, e, i, j), b, f, e, i, j)
@table(nb, 3, 3, 3, 3, 18)
def Hd(b: Nat, f: Nat, e: Nat, g: Nat, h: Nat, d: Nat) -> Real:
    return sum((real(digit(H(b, f, e, g, h) * 33554432 + bias(min(8, d + 1)), l)) - 67108864) * unit(l) for l in range(min(8, d + 1))) / 33554432
def HMM(b: Nat, f: Nat, e: Nat, i: Nat, j: Nat) -> Real:
    return sum((Hd(b, f, e, g, h, reach(b, f, e, i, j) - 1) * MM(b, g, h, i, j) if pv(pv(b, g), h) == pv(pv(b, f), e) else 0) for g in range(3) for h in range(3))

# ---- N = K + M R, with K = (h M M) M', makes the residual orthogonal to M.
def Qr_need(b: Nat, f: Nat, e: Nat, i: Nat) -> Nat:
    return ls(pv(pv(b, f), e), i) + knob(5)
def Qr_step(b: Nat, f: Nat, e: Nat, i: Nat) -> Real:
    return small(26)
def Qr_limbs(b: Nat, f: Nat, e: Nat, i: Nat, j: Nat) -> Nat:
    return max(1, (Qr_need(b, f, e, i) + lc(b, j) + 26) // 27)
def Qr_arg(b: Nat, f: Nat, e: Nat, i: Nat, j: Nat) -> Real:
    return (HMM(b, f, e, i, j)) / Qr_step(b, f, e, i) + bias(Qr_limbs(b, f, e, i, j))
@table(Wsize)
def Qr_top(p: Nat) -> Nat:
    return leading(Qr_arg(W_b(p), W_f(p), W_e(p), W_i(p), W_j(p)), Qr_limbs(W_b(p), W_f(p), W_e(p), W_i(p), W_j(p)))
def Qr_many(b: Nat, f: Nat, e: Nat, i: Nat, l: Nat) -> Nat:
    return min(nmax, nn(b) if l == 0 else lc_above(b, 27 * l + 1 - Qr_need(b, f, e, i))) if i < Wrows(b * 9 + f * 3 + e) else 0
def Qr_digit(b: Nat, f: Nat, e: Nat, i: Nat, l: Nat, j: Nat) -> Nat:
    return 67108864 if nn(b) <= j or Wrows(b * 9 + f * 3 + e) <= i or Qr_limbs(b, f, e, i, j) <= l else Qr_top(Wat(b, f, e, i, j)) // 134217728 if l == 0 else Qr_top(Wat(b, f, e, i, j)) % 134217728 if l == 1 else digit((Qr_arg(b, f, e, i, j) * 134217728 - Qr_top(Wat(b, f, e, i, j))) * 134217728, l - 2)
def Qr_size(b: Nat, f: Nat, e: Nat, i: Nat) -> Real:
    return Qr_step(b, f, e, i)
@table(9 * nb * nmax * 9)
def Qr_len(t: Nat) -> Nat:
    r = t // 9
    return (Qr_many(r // nmax // 9, r // nmax // 3 % 3, r // nmax % 3, r % nmax, t % 9) + 1) // 2
@table(9 * nb * nmax * 9 + 1)
def Qr_ptr(t: Nat) -> Nat:
    return 0 if t == 0 else Qr_ptr(t - 1) + Qr_len(t - 1)
@table(9 * nb * nmax)
def Qr_cnt(r: Nat) -> Nat:
    return sum(min(1, Qr_len(r * 9 + l)) for l in range(9))
@table(9 * nb * nmax)
def Qr_sc(r: Nat) -> Real:
    return Qr_size(r // nmax // 9, r // nmax // 3 % 3, r // nmax % 3, r % nmax)
def Qr_find(p: Nat, lo: Nat, k: Nat, h: Nat) -> Nat:
    return lo if k == 0 else Qr_find(p, lo + h if lo + h < 9 * nb * nmax * 9 and Qr_ptr(lo + h) <= p else lo, k - 1, h // 2)
@table(Qr_ptr(9 * nb * nmax * 9))
def Qr_w(p: Nat) -> Nat:
    t = Qr_find(p, 0, 23, 4194304)
    r = t // 9
    j = 2 * (p - Qr_ptr(t))
    return join(Qr_digit(r // nmax // 9, r // nmax // 3 % 3, r // nmax % 3, r % nmax, t % 9, j), Qr_digit(r // nmax // 9, r // nmax // 3 % 3, r // nmax % 3, r % nmax, t % 9, j + 1))
@table(Qr_ptr(9 * nb * nmax * 9) + 1)
def Qr_pre(t: Nat) -> Nat:
    return 0 if t == 0 else Qr_pre(t - 1) + both(Qr_w(t - 1))
def Qr(r: Nat, j: Nat) -> Real:
    return Qr_sc(r) * sum(unit(l) * (half(Qr_w(Qr_ptr(r * 9 + l) + j // 2), j % 2) if j < 2 * Qr_len(r * 9 + l) else 0) for l in range(Qr_cnt(r)))
def QrMr_even(p: Nat, q: Nat, h: Nat) -> Real:
    return real(sum(two(Qr_w(p + k), Mr_w(q + k)) for k in range(h)) + 9007199254740992 * h) - 67108864 * (Qr_pre(p + h) - Qr_pre(p) + (Mr_pre(q + h) - Mr_pre(q)))
def QrMr_int(p: Nat, q: Nat, m: Nat) -> Real:
    return QrMr_even(p, q, m // 2) if m % 2 == 0 else QrMr_even(p, q, m // 2) + half(Qr_w(p + m // 2), 0) * half(Mr_w(q + m // 2), 0)
def QrMr(r: Nat, s: Nat, n: Nat, depth: Nat) -> Real:
    return Qr_sc(r) * Mr_sc(s) * sum(unit(l + k) * QrMr_int(Qr_ptr(r * 9 + l), Mr_ptr(s * 9 + k), min(n, 2 * min(Qr_len(r * 9 + l), Mr_len(s * 9 + k)))) for l in range(Qr_cnt(r)) for k in range(min(Mr_cnt(s), depth - l)))
def deep(b: Nat, e: Nat, i: Nat, j: Nat) -> Nat:
    return ls(pv(b, e), i) + lc(b, j) + knob(5)
def Ko_raw(b: Nat, e: Nat, i: Nat, j: Nat) -> Real:
    return sum((QrMr(Wline(c, f, e, i), Eline(c, f, j), nmax, (deep(b, e, i, j) + 31) // 27) if pv(c, f) == b else 0) for c in range(nb) for f in range(3))
@table(Esize)
def Ko_kept(p: Nat) -> Real:
    return Ko_raw(E_b(p), E_e(p), E_i(p), E_j(p))
def Ko(b: Nat, e: Nat, i: Nat, j: Nat) -> Real:
    return Ko_kept(Eat(b, e, i, j))
def X_part(b: Nat, c: Nat, i: Nat, w: Nat) -> Real: ...
@table(nb, 2, nmax)
def X(b: Nat, c: Nat, i: Nat) -> Real:
    return sum(X_part(b, c, i, w) for w in range(3))

# ---- The energy matrix R. Its leading bits follow from [rho, R] = J' - J, so only the others are stored.
def sr_part(b: Nat, i: Nat, w: Nat) -> Real: ...
def XK_part(b: Nat, c: Nat, i: Nat, w: Nat) -> Real: ...
@table(nb, nmax)
def sr(b: Nat, i: Nat) -> Real:
    return sum(sr_part(b, i, w) for w in range(3))
@table(nb, 2, nmax)
def XK(b: Nat, c: Nat, i: Nat) -> Real:
    return sum(XK_part(b, c, i, w) for w in range(3))
def Uc_limbs(b: Nat, e: Nat, i: Nat, j: Nat) -> Nat:
    return (min(ls(b, i), ls(pv(b, e), j)) + 41) // 27
def Uc_many(b: Nat, e: Nat, i: Nat, l: Nat) -> Nat:
    return max(1, ls_above(pv(b, e), 27 * (Uc_limbs(b, e, i, 0) - l) - 41)) if i < nn(b) and l < Uc_limbs(b, e, i, 0) else 0
def Uc_digit(b: Nat, e: Nat, i: Nat, l: Nat, j: Nat) -> Nat:
    return 67108864 if nn(pv(b, e)) <= j or l + Uc_limbs(b, e, i, j) < Uc_limbs(b, e, i, 0) else place(sr(pv(b, e), j) * Mo(b, e, j, i) / small(knob(9)), Uc_limbs(b, e, i, j), l + Uc_limbs(b, e, i, j) - Uc_limbs(b, e, i, 0))
def Uc_size(b: Nat, e: Nat, i: Nat) -> Real:
    return small(knob(9)) / unit(Uc_limbs(b, e, i, 0) - 1)
@table(3 * nb * nmax * 9)
def Uc_len(t: Nat) -> Nat:
    r = t // 9
    return (Uc_many(r // nmax // 3, r // nmax % 3, r % nmax, t % 9) + 1) // 2
@table(3 * nb * nmax * 9 + 1)
def Uc_ptr(t: Nat) -> Nat:
    return 0 if t == 0 else Uc_ptr(t - 1) + Uc_len(t - 1)
@table(3 * nb * nmax)
def Uc_cnt(r: Nat) -> Nat:
    return sum(min(1, Uc_len(r * 9 + l)) for l in range(9))
@table(3 * nb * nmax)
def Uc_sc(r: Nat) -> Real:
    return Uc_size(r // nmax // 3, r // nmax % 3, r % nmax)
def Uc_find(p: Nat, lo: Nat, k: Nat, h: Nat) -> Nat:
    return lo if k == 0 else Uc_find(p, lo + h if lo + h < 3 * nb * nmax * 9 and Uc_ptr(lo + h) <= p else lo, k - 1, h // 2)
@table(Uc_ptr(3 * nb * nmax * 9))
def Uc_w(p: Nat) -> Nat:
    t = Uc_find(p, 0, 23, 4194304)
    r = t // 9
    j = 2 * (p - Uc_ptr(t))
    return join(Uc_digit(r // nmax // 3, r // nmax % 3, r % nmax, t % 9, j), Uc_digit(r // nmax // 3, r // nmax % 3, r % nmax, t % 9, j + 1))
@table(Uc_ptr(3 * nb * nmax * 9) + 1)
def Uc_pre(t: Nat) -> Nat:
    return 0 if t == 0 else Uc_pre(t - 1) + both(Uc_w(t - 1))
def Uc(r: Nat, j: Nat) -> Real:
    return Uc_sc(r) * sum(unit(l) * (half(Uc_w(Uc_ptr(r * 9 + l) + j // 2), j % 2) if j < 2 * Uc_len(r * 9 + l) else 0) for l in range(Uc_cnt(r)))
def Vc_limbs(b: Nat, e: Nat, i: Nat, j: Nat) -> Nat:
    return (ls(pv(b, e), j) + 41) // 27
def Vc_many(b: Nat, e: Nat, i: Nat, l: Nat) -> Nat:
    return max(1, ls_above(pv(b, e), 27 * (Vc_limbs(b, e, i, 0) - l) - 41)) if i < nn(b) and l < Vc_limbs(b, e, i, 0) else 0
def Vc_digit(b: Nat, e: Nat, i: Nat, l: Nat, j: Nat) -> Nat:
    return 67108864 if nn(pv(b, e)) <= j or l + Vc_limbs(b, e, i, j) < Vc_limbs(b, e, i, 0) else place(sr(pv(b, e), j) * Ko(b, e, j, i) / small(knob(9)), Vc_limbs(b, e, i, j), l + Vc_limbs(b, e, i, j) - Vc_limbs(b, e, i, 0))
def Vc_size(b: Nat, e: Nat, i: Nat) -> Real:
    return small(knob(9)) / unit(Vc_limbs(b, e, i, 0) - 1)
@table(3 * nb * nmax * 9)
def Vc_len(t: Nat) -> Nat:
    r = t // 9
    return (Vc_many(r // nmax // 3, r // nmax % 3, r % nmax, t % 9) + 1) // 2
@table(3 * nb * nmax * 9 + 1)
def Vc_ptr(t: Nat) -> Nat:
    return 0 if t == 0 else Vc_ptr(t - 1) + Vc_len(t - 1)
@table(3 * nb * nmax)
def Vc_cnt(r: Nat) -> Nat:
    return sum(min(1, Vc_len(r * 9 + l)) for l in range(9))
@table(3 * nb * nmax)
def Vc_sc(r: Nat) -> Real:
    return Vc_size(r // nmax // 3, r // nmax % 3, r % nmax)
def Vc_find(p: Nat, lo: Nat, k: Nat, h: Nat) -> Nat:
    return lo if k == 0 else Vc_find(p, lo + h if lo + h < 3 * nb * nmax * 9 and Vc_ptr(lo + h) <= p else lo, k - 1, h // 2)
@table(Vc_ptr(3 * nb * nmax * 9))
def Vc_w(p: Nat) -> Nat:
    t = Vc_find(p, 0, 23, 4194304)
    r = t // 9
    j = 2 * (p - Vc_ptr(t))
    return join(Vc_digit(r // nmax // 3, r // nmax % 3, r % nmax, t % 9, j), Vc_digit(r // nmax // 3, r // nmax % 3, r % nmax, t % 9, j + 1))
@table(Vc_ptr(3 * nb * nmax * 9) + 1)
def Vc_pre(t: Nat) -> Nat:
    return 0 if t == 0 else Vc_pre(t - 1) + both(Vc_w(t - 1))
def Vc(r: Nat, j: Nat) -> Real:
    return Vc_sc(r) * sum(unit(l) * (half(Vc_w(Vc_ptr(r * 9 + l) + j // 2), j % 2) if j < 2 * Vc_len(r * 9 + l) else 0) for l in range(Vc_cnt(r)))
def UcUc_even(p: Nat, q: Nat, h: Nat) -> Real:
    return real(sum(two(Uc_w(p + k), Uc_w(q + k)) for k in range(h)) + 9007199254740992 * h) - 67108864 * (Uc_pre(p + h) - Uc_pre(p) + (Uc_pre(q + h) - Uc_pre(q)))
def UcUc_int(p: Nat, q: Nat, m: Nat) -> Real:
    return UcUc_even(p, q, m // 2) if m % 2 == 0 else UcUc_even(p, q, m // 2) + half(Uc_w(p + m // 2), 0) * half(Uc_w(q + m // 2), 0)
def UcUc(r: Nat, s: Nat, n: Nat) -> Real:
    return Uc_sc(r) * Uc_sc(s) * sum(unit(l + k) * UcUc_int(Uc_ptr(r * 9 + l), Uc_ptr(s * 9 + k), min(n, 2 * min(Uc_len(r * 9 + l), Uc_len(s * 9 + k)))) for l in range(Uc_cnt(r)) for k in range(Uc_cnt(s)))
def UcVc_even(p: Nat, q: Nat, h: Nat) -> Real:
    return real(sum(two(Uc_w(p + k), Vc_w(q + k)) for k in range(h)) + 9007199254740992 * h) - 67108864 * (Uc_pre(p + h) - Uc_pre(p) + (Vc_pre(q + h) - Vc_pre(q)))
def UcVc_int(p: Nat, q: Nat, m: Nat) -> Real:
    return UcVc_even(p, q, m // 2) if m % 2 == 0 else UcVc_even(p, q, m // 2) + half(Uc_w(p + m // 2), 0) * half(Vc_w(q + m // 2), 0)
def UcVc(r: Nat, s: Nat, n: Nat) -> Real:
    return Uc_sc(r) * Vc_sc(s) * sum(unit(l + k) * UcVc_int(Uc_ptr(r * 9 + l), Vc_ptr(s * 9 + k), min(n, 2 * min(Uc_len(r * 9 + l), Vc_len(s * 9 + k)))) for l in range(Uc_cnt(r)) for k in range(Vc_cnt(s)))
def Rho_raw(b: Nat, i: Nat, j: Nat) -> Real:
    return sum(UcUc(Eline(b, e, i), Eline(b, e, j), nmax) for e in range(3)) + sum(X(b, c, i) * X(b, c, j) for c in range(2)) if j == i or j < min(i, 32 * rs(b)) else 0
@table(Ssize)
def Rho_kept(p: Nat) -> Real:
    return Rho_raw(S_b(p), S_i(p), S_j(p))
def Rho(b: Nat, i: Nat, j: Nat) -> Real:
    return Rho_kept(Sat(b, i, j))
def restore(p: Nat, f: Nat, x: Real) -> Real:
    low = lowest(p)
    y = (x / small(f) - low) * small(spare(p)) + 0.8125 * highest(p)
    c = (f - spare(p) + 32) // 27
    return (low + sum((real(place(y, c, l)) - 67108864) * unit(l) for l in range(c)) / unit(c - 1) / small(spare(p))) * small(f)
def Jd(b: Nat, i: Nat, j: Nat) -> Real:
    return (sum(UcVc(Eline(b, e, i), Eline(b, e, j), nmax) for e in range(3)) + sum(X(b, c, i) * XK(b, c, j) for c in range(2))) - (sum(UcVc(Eline(b, e, j), Eline(b, e, i), nmax) for e in range(3)) + sum(X(b, c, j) * XK(b, c, i) for c in range(2)))
@table(nb + 1)
def first(t: Nat) -> Nat:
    return 0 if t == 0 else first(t - 1) + nn(t - 1)
@table(first(nb))
def home(r: Nat) -> Nat:
    return sum(1 if first(b + 1) <= r else 0 for b in range(nb))
@table(first(nb), 2 * (nmax // 48))
def Rp0(r: Nat, k: Nat) -> Real:
    b = home(r)
    i = r - first(b)
    j = 0 * rs(b) + k
    return Jd(b, i, j) if 0 < guessed(b, i, j) and j < 2 * rs(b) else 0
@table(2 * (nmax // 48), first(nb))
def Rd0(k: Nat, r: Nat) -> Real:
    b = home(r)
    i = r - first(b)
    j = 0 * rs(b) + k
    q = first(b) + j
    p0 = Sat(b, j, 0 * rs(b))
    q0 = Sat(b, i, 0 * rs(b))
    return 0 if i < j or 2 * rs(b) <= j else stored(b, i, j) if guessed(b, i, j) == 0 else restore(Esize + Sat(b, i, j), fineR(b, i, j), (Rp0(r, k) - sum((Rho_kept(p0 + (49 * k1 + 7 * k2 + k3)) * Rd0((49 * k1 + 7 * k2 + k3), r) - Rho_kept(q0 + (49 * k1 + 7 * k2 + k3)) * Rd0((49 * k1 + 7 * k2 + k3), q) if (49 * k1 + 7 * k2 + k3) < k else 0) for k1 in range((k + 48) // 49) for k2 in range(7) for k3 in range(7))) / (Rho(b, j, j) - Rho(b, i, i)))
def Rk0(b: Nat, i: Nat, j: Nat) -> Real:
    r = first(b) + i
    q = first(b) + j
    p0 = Sat(b, j, 0 * rs(b))
    q0 = Sat(b, i, 0 * rs(b))
    return - sum(Rho_kept(p0 + c) * Rd0(c, r) - Rho_kept(q0 + c) * Rd0(c, q) for c in range(2 * rs(b)))
@table(first(nb), 2 * (nmax // 48))
def Rp1(r: Nat, k: Nat) -> Real:
    b = home(r)
    i = r - first(b)
    j = 2 * rs(b) + k
    return Jd(b, i, j) + Rk0(b, i, j) if 0 < guessed(b, i, j) and j < 4 * rs(b) else 0
# Left out here: 246 repetitive lines, which define Rd1, Rk1, Rp2, Rd2, Rk2, Rp3, Rd3, Rk3, Rp4, Rd4, Rk4, Rp5 and more.

def R(b: Nat, i: Nat, j: Nat) -> Real:
    return Rd0(j - 0 * rs(b), first(b) + i) if j < 2 * rs(b) else Rd1(j - 2 * rs(b), first(b) + i) if j < 4 * rs(b) else Rd2(j - 4 * rs(b), first(b) + i) if j < 6 * rs(b) else Rd3(j - 6 * rs(b), first(b) + i) if j < 8 * rs(b) else Rd4(j - 8 * rs(b), first(b) + i) if j < 10 * rs(b) else Rd5(j - 10 * rs(b), first(b) + i) if j < 12 * rs(b) else Rd6(j - 12 * rs(b), first(b) + i) if j < 14 * rs(b) else Rd7(j - 14 * rs(b), first(b) + i) if j < 16 * rs(b) else Rd8(j - 16 * rs(b), first(b) + i) if j < 19 * rs(b) else Rd9(j - 19 * rs(b), first(b) + i) if j < 22 * rs(b) else Rd10(j - 22 * rs(b), first(b) + i) if j < 25 * rs(b) else Rd11(j - 25 * rs(b), first(b) + i) if j < 28 * rs(b) else Rd12(j - 28 * rs(b), first(b) + i) if j < 32 * rs(b) else stored(b, i, j)
def Rr_need(b: Nat, i: Nat) -> Nat:
    return lc(b, i) + 10
def Rr_step(b: Nat, i: Nat) -> Real:
    return small(21)
def Rr_limbs(b: Nat, i: Nat, j: Nat) -> Nat:
    return max(1, (Rr_need(b, i) + ls(b, j) + 26) // 27)
def Rr_arg(b: Nat, i: Nat, j: Nat) -> Real:
    return (R(b, max(i, j), min(i, j))) / Rr_step(b, i) + bias(Rr_limbs(b, i, j))
@table(Ssize)
def Rr_top(p: Nat) -> Nat:
    return leading(Rr_arg(S_b(p), S_i(p), S_j(p)), Rr_limbs(S_b(p), S_i(p), S_j(p)))
def Rr_many(b: Nat, i: Nat, l: Nat) -> Nat:
    return min(nmax, nn(b) if l == 0 else ls_above(b, 27 * l + 1 - Rr_need(b, i))) if i < Srows(b) else 0
def Rr_digit(b: Nat, i: Nat, l: Nat, j: Nat) -> Nat:
    return 67108864 if nn(b) <= j or Srows(b) <= i or Rr_limbs(b, i, j) <= l else Rr_top(Sat(b, i, j)) // 134217728 if l == 0 else Rr_top(Sat(b, i, j)) % 134217728 if l == 1 else digit((Rr_arg(b, i, j) * 134217728 - Rr_top(Sat(b, i, j))) * 134217728, l - 2)
def Rr_size(b: Nat, i: Nat) -> Real:
    return Rr_step(b, i)
@table(nb * nmax * 9)
def Rr_len(t: Nat) -> Nat:
    r = t // 9
    return (Rr_many(r // nmax, r % nmax, t % 9) + 1) // 2
@table(nb * nmax * 9 + 1)
def Rr_ptr(t: Nat) -> Nat:
    return 0 if t == 0 else Rr_ptr(t - 1) + Rr_len(t - 1)
@table(nb * nmax)
def Rr_cnt(r: Nat) -> Nat:
    return sum(min(1, Rr_len(r * 9 + l)) for l in range(9))
@table(nb * nmax)
def Rr_sc(r: Nat) -> Real:
    return Rr_size(r // nmax, r % nmax)
def Rr_find(p: Nat, lo: Nat, k: Nat, h: Nat) -> Nat:
    return lo if k == 0 else Rr_find(p, lo + h if lo + h < nb * nmax * 9 and Rr_ptr(lo + h) <= p else lo, k - 1, h // 2)
@table(Rr_ptr(nb * nmax * 9))
def Rr_w(p: Nat) -> Nat:
    t = Rr_find(p, 0, 23, 4194304)
    r = t // 9
    j = 2 * (p - Rr_ptr(t))
    return join(Rr_digit(r // nmax, r % nmax, t % 9, j), Rr_digit(r // nmax, r % nmax, t % 9, j + 1))
@table(Rr_ptr(nb * nmax * 9) + 1)
def Rr_pre(t: Nat) -> Nat:
    return 0 if t == 0 else Rr_pre(t - 1) + both(Rr_w(t - 1))
def Rr(r: Nat, j: Nat) -> Real:
    return Rr_sc(r) * sum(unit(l) * (half(Rr_w(Rr_ptr(r * 9 + l) + j // 2), j % 2) if j < 2 * Rr_len(r * 9 + l) else 0) for l in range(Rr_cnt(r)))
def MrRr_even(p: Nat, q: Nat, h: Nat) -> Real:
    return real(sum(two(Mr_w(p + k), Rr_w(q + k)) for k in range(h)) + 9007199254740992 * h) - 67108864 * (Mr_pre(p + h) - Mr_pre(p) + (Rr_pre(q + h) - Rr_pre(q)))
def MrRr_int(p: Nat, q: Nat, m: Nat) -> Real:
    return MrRr_even(p, q, m // 2) if m % 2 == 0 else MrRr_even(p, q, m // 2) + half(Mr_w(p + m // 2), 0) * half(Rr_w(q + m // 2), 0)
def MrRr(r: Nat, s: Nat, n: Nat, depth: Nat) -> Real:
    return Mr_sc(r) * Rr_sc(s) * sum(unit(l + k) * MrRr_int(Mr_ptr(r * 9 + l), Rr_ptr(s * 9 + k), min(n, 2 * min(Mr_len(r * 9 + l), Rr_len(s * 9 + k)))) for l in range(Mr_cnt(r)) for k in range(min(Rr_cnt(s), depth - l)))
def No_raw(b: Nat, e: Nat, i: Nat, j: Nat) -> Real:
    return Ko(b, e, i, j) + MrRr(Eline(b, e, i), Sline(b, j), nmax, (deep(b, e, i, j) + 35) // 27)
@table(Esize)
def No_kept(p: Nat) -> Real:
    return No_raw(E_b(p), E_e(p), E_i(p), E_j(p))
def No(b: Nat, e: Nat, i: Nat, j: Nat) -> Real:
    return No_kept(Eat(b, e, i, j))
def Nr_need(b: Nat, e: Nat, i: Nat) -> Nat:
    return ls(pv(b, e), i) + knob(5) + knob(6)
def Nr_step(b: Nat, e: Nat, i: Nat) -> Real:
    return small(26 - knob(6))
def Nr_limbs(b: Nat, e: Nat, i: Nat, j: Nat) -> Nat:
    return max(1, (Nr_need(b, e, i) + lc(b, j) + 26) // 27)
def Nr_arg(b: Nat, e: Nat, i: Nat, j: Nat) -> Real:
    return (No(b, e, i, j)) / Nr_step(b, e, i) + bias(Nr_limbs(b, e, i, j))
@table(Esize)
def Nr_top(p: Nat) -> Nat:
    return leading(Nr_arg(E_b(p), E_e(p), E_i(p), E_j(p)), Nr_limbs(E_b(p), E_e(p), E_i(p), E_j(p)))
def Nr_many(b: Nat, e: Nat, i: Nat, l: Nat) -> Nat:
    return min(nmax, nn(b) if l == 0 else lc_above(b, 27 * l + 1 - Nr_need(b, e, i))) if i < Erows(b * 3 + e) else 0
def Nr_digit(b: Nat, e: Nat, i: Nat, l: Nat, j: Nat) -> Nat:
    return 67108864 if nn(b) <= j or Erows(b * 3 + e) <= i or Nr_limbs(b, e, i, j) <= l else Nr_top(Eat(b, e, i, j)) // 134217728 if l == 0 else Nr_top(Eat(b, e, i, j)) % 134217728 if l == 1 else digit((Nr_arg(b, e, i, j) * 134217728 - Nr_top(Eat(b, e, i, j))) * 134217728, l - 2)
def Nr_size(b: Nat, e: Nat, i: Nat) -> Real:
    return Nr_step(b, e, i)
@table(3 * nb * nmax * 9)
def Nr_len(t: Nat) -> Nat:
    r = t // 9
    return (Nr_many(r // nmax // 3, r // nmax % 3, r % nmax, t % 9) + 1) // 2
@table(3 * nb * nmax * 9 + 1)
def Nr_ptr(t: Nat) -> Nat:
    return 0 if t == 0 else Nr_ptr(t - 1) + Nr_len(t - 1)
@table(3 * nb * nmax)
def Nr_cnt(r: Nat) -> Nat:
    return sum(min(1, Nr_len(r * 9 + l)) for l in range(9))
@table(3 * nb * nmax)
def Nr_sc(r: Nat) -> Real:
    return Nr_size(r // nmax // 3, r // nmax % 3, r % nmax)
def Nr_find(p: Nat, lo: Nat, k: Nat, h: Nat) -> Nat:
    return lo if k == 0 else Nr_find(p, lo + h if lo + h < 3 * nb * nmax * 9 and Nr_ptr(lo + h) <= p else lo, k - 1, h // 2)
@table(Nr_ptr(3 * nb * nmax * 9))
def Nr_w(p: Nat) -> Nat:
    t = Nr_find(p, 0, 23, 4194304)
    r = t // 9
    j = 2 * (p - Nr_ptr(t))
    return join(Nr_digit(r // nmax // 3, r // nmax % 3, r % nmax, t % 9, j), Nr_digit(r // nmax // 3, r // nmax % 3, r % nmax, t % 9, j + 1))
@table(Nr_ptr(3 * nb * nmax * 9) + 1)
def Nr_pre(t: Nat) -> Nat:
    return 0 if t == 0 else Nr_pre(t - 1) + both(Nr_w(t - 1))
def Nr(r: Nat, j: Nat) -> Real:
    return Nr_sc(r) * sum(unit(l) * (half(Nr_w(Nr_ptr(r * 9 + l) + j // 2), j % 2) if j < 2 * Nr_len(r * 9 + l) else 0) for l in range(Nr_cnt(r)))
def Nc_many(b: Nat, e: Nat, i: Nat, l: Nat) -> Nat:
    return (nn(pv(b, e)) if l == 0 else ls_above(pv(b, e), 27 * l + 1 - (lc(b, i) + knob(5) + knob(6)))) if i < nn(b) else 0
def Nc_digit(b: Nat, e: Nat, i: Nat, l: Nat, j: Nat) -> Nat:
    return Nr_digit(b, e, j, l, i)
def Nc_size(b: Nat, e: Nat, i: Nat) -> Real:
    return Nr_step(b, e, 0)
@table(3 * nb * nmax * 9)
def Nc_len(t: Nat) -> Nat:
    r = t // 9
    return (Nc_many(r // nmax // 3, r // nmax % 3, r % nmax, t % 9) + 1) // 2
@table(3 * nb * nmax * 9 + 1)
def Nc_ptr(t: Nat) -> Nat:
    return 0 if t == 0 else Nc_ptr(t - 1) + Nc_len(t - 1)
@table(3 * nb * nmax)
def Nc_cnt(r: Nat) -> Nat:
    return sum(min(1, Nc_len(r * 9 + l)) for l in range(9))
@table(3 * nb * nmax)
def Nc_sc(r: Nat) -> Real:
    return Nc_size(r // nmax // 3, r // nmax % 3, r % nmax)
def Nc_find(p: Nat, lo: Nat, k: Nat, h: Nat) -> Nat:
    return lo if k == 0 else Nc_find(p, lo + h if lo + h < 3 * nb * nmax * 9 and Nc_ptr(lo + h) <= p else lo, k - 1, h // 2)
@table(Nc_ptr(3 * nb * nmax * 9))
def Nc_w(p: Nat) -> Nat:
    t = Nc_find(p, 0, 23, 4194304)
    r = t // 9
    j = 2 * (p - Nc_ptr(t))
    return join(Nc_digit(r // nmax // 3, r // nmax % 3, r % nmax, t % 9, j), Nc_digit(r // nmax // 3, r // nmax % 3, r % nmax, t % 9, j + 1))
@table(Nc_ptr(3 * nb * nmax * 9) + 1)
def Nc_pre(t: Nat) -> Nat:
    return 0 if t == 0 else Nc_pre(t - 1) + both(Nc_w(t - 1))
def Nc(r: Nat, j: Nat) -> Real:
    return Nc_sc(r) * sum(unit(l) * (half(Nc_w(Nc_ptr(r * 9 + l) + j // 2), j % 2) if j < 2 * Nc_len(r * 9 + l) else 0) for l in range(Nc_cnt(r)))
def N(b: Nat, e: Nat, i: Nat, j: Nat) -> Real:
    return Nr(Eline(b, e, i), j)

# ---- The rows of M are nearly orthonormal.
def kappa() -> Real: ...
def rho0() -> Real: ...
def dtop() -> Real: ...
def gamma() -> Real: ...
def rate() -> Real: ...
def mu() -> Real: ...
def tau() -> Real: ...
def w0() -> Real: ...
def w1() -> Real: ...
def w2() -> Real: ...
def mu2() -> Real: ...
def lam() -> Real: ...
def tiny() -> Real: ...
def nu() -> Real: ...
def delta1() -> Real: ...
def c1() -> Real: ...
def l1() -> Real: ...
def l2() -> Real: ...
def theta() -> Real: ...
def steps() -> Nat: ...
def nc(b: Nat) -> Nat: ...
def live(a: Nat, k: Nat, b: Nat) -> Nat: ...
@table(nb, nmax)
def wt(b: Nat, i: Nat) -> Real:
    return sw(b, i) ** 2
def lk(b: Nat, i: Nat) -> Real:
    return 0 if b == 0 else leak(b, i)
assert 0 < kappa() and 0 < rho0() and 0 < dtop() and 0 < gamma() and 0 < rate() and 0 < mu() and 0 < tau() and 0 < w0() and 0 < w1() and 0 < w2() and 0 < mu2() and 0 < lam() and 0 < tiny() and 0 < nu() and 0 < delta1() and 0 < c1() and 0 < l1() and 0 < l2() and 0 < theta() and 0 < na()
assert all((rho0() <= wt(b, i) and 0 <= lk(b, i) and lk(b, i) <= dtop()) for b in range(nb) for i in range(nn(b)))
assert M(0, 0, 0, 0) == 1 and N(0, 0, 0, 0) == 0
assert all((Mc(Eline(b, e, j), i) == M(b, e, i, j) and Nc(Eline(b, e, j), i) == N(b, e, i, j)) for b in range(nb) for j in range(nn(b)) for e in range(3) for i in range(nn(pv(b, e))))
def MrMr_even(p: Nat, q: Nat, h: Nat) -> Real:
    return real(sum(two(Mr_w(p + k), Mr_w(q + k)) for k in range(h)) + 9007199254740992 * h) - 67108864 * (Mr_pre(p + h) - Mr_pre(p) + (Mr_pre(q + h) - Mr_pre(q)))
def MrMr_int(p: Nat, q: Nat, m: Nat) -> Real:
    return MrMr_even(p, q, m // 2) if m % 2 == 0 else MrMr_even(p, q, m // 2) + half(Mr_w(p + m // 2), 0) * half(Mr_w(q + m // 2), 0)
def MrMr(r: Nat, s: Nat, n: Nat) -> Real:
    return Mr_sc(r) * Mr_sc(s) * sum(unit(l + k) * MrMr_int(Mr_ptr(r * 9 + l), Mr_ptr(s * 9 + k), min(n, 2 * min(Mr_len(r * 9 + l), Mr_len(s * 9 + k)))) for l in range(Mr_cnt(r)) for k in range(Mr_cnt(s)))
def Dl_raw(b: Nat, i: Nat, j: Nat) -> Real:
    return 0 if i < j else one(i, j) - sum((MrMr(Eline(c, f, i), Eline(c, f, j), nn(c)) if pv(c, f) == b else 0) for c in range(nb) for f in range(3))
@table(Ssize)
def Dl_kept(p: Nat) -> Real:
    return Dl_raw(S_b(p), S_i(p), S_j(p))
def Dl_get(p: Nat, b: Nat, i: Nat, j: Nat) -> Real:
    return Dl_kept(p) if p < Ssize and S_b(p) == b and S_i(p) == i and S_j(p) == j else Dl_raw(b, i, j)
def Dl(b: Nat, i: Nat, j: Nat) -> Real:
    return Dl_get(Sat(b, i, j), b, i, j)
def D(b: Nat, i: Nat, j: Nat) -> Real:
    return Dl(b, max(i, j), min(i, j))
assert D(0, 0, 0) == 0
assert all(((4 * u + v) == 0 or psd(nn(4 * u + v), lambda i, j: D((4 * u + v), i, j)) and psd(nn(4 * u + v), lambda i, j: (lk((4 * u + v), i) if i == j else 0) - D((4 * u + v), i, j))) for u in range(nq()) for v in range(4))

# ---- The weights wt bound the weights of all the bonds together.
def mix_part(b: Nat, p: Nat, k: Nat, m: Nat, w: Nat) -> Real: ...
@table(nb, 2 * na(), 4, dmax)
def mix(b: Nat, p: Nat, k: Nat, m: Nat) -> Real:
    return sum(mix_part(b, p, k, m, w) for w in range(5))
assert all((psd(nc(b) * na(), lambda p, q: (1.001 if p == q else 0) - sum((mix(b, p, k, m) * mix(b, q, k, m)) for k in range(4) for m in range(dd(b))))) for b in range(nb))
def Ac_many(b: Nat, e: Nat, i: Nat, l: Nat) -> Nat:
    return nn(pv(b, e)) if l == 0 and i < nn(b) and 0 < b else 0
def Ac_digit(b: Nat, e: Nat, i: Nat, l: Nat, j: Nat) -> Nat:
    return digit(sw(pv(b, e), j) * Mc(Eline(b, e, i), j) / sw(b, i) * 33554432 + bias(1), 0) if j < nn(pv(b, e)) else 67108864
def Ac_size(b: Nat, e: Nat, i: Nat) -> Real:
    return small(25)
@table(3 * nb * nmax * 9)
def Ac_len(t: Nat) -> Nat:
    r = t // 9
    return (Ac_many(r // nmax // 3, r // nmax % 3, r % nmax, t % 9) + 1) // 2
@table(3 * nb * nmax * 9 + 1)
def Ac_ptr(t: Nat) -> Nat:
    return 0 if t == 0 else Ac_ptr(t - 1) + Ac_len(t - 1)
@table(3 * nb * nmax)
def Ac_cnt(r: Nat) -> Nat:
    return sum(min(1, Ac_len(r * 9 + l)) for l in range(9))
@table(3 * nb * nmax)
def Ac_sc(r: Nat) -> Real:
    return Ac_size(r // nmax // 3, r // nmax % 3, r % nmax)
def Ac_find(p: Nat, lo: Nat, k: Nat, h: Nat) -> Nat:
    return lo if k == 0 else Ac_find(p, lo + h if lo + h < 3 * nb * nmax * 9 and Ac_ptr(lo + h) <= p else lo, k - 1, h // 2)
@table(Ac_ptr(3 * nb * nmax * 9))
def Ac_w(p: Nat) -> Nat:
    t = Ac_find(p, 0, 23, 4194304)
    r = t // 9
    j = 2 * (p - Ac_ptr(t))
    return join(Ac_digit(r // nmax // 3, r // nmax % 3, r % nmax, t % 9, j), Ac_digit(r // nmax // 3, r // nmax % 3, r % nmax, t % 9, j + 1))
@table(Ac_ptr(3 * nb * nmax * 9) + 1)
def Ac_pre(t: Nat) -> Nat:
    return 0 if t == 0 else Ac_pre(t - 1) + both(Ac_w(t - 1))
def Ac(r: Nat, j: Nat) -> Real:
    return Ac_sc(r) * sum(unit(l) * (half(Ac_w(Ac_ptr(r * 9 + l) + j // 2), j % 2) if j < 2 * Ac_len(r * 9 + l) else 0) for l in range(Ac_cnt(r)))
def AcAc_even(p: Nat, q: Nat, h: Nat) -> Real:
    return real(sum(two(Ac_w(p + k), Ac_w(q + k)) for k in range(h)) + 9007199254740992 * h) - 67108864 * (Ac_pre(p + h) - Ac_pre(p) + (Ac_pre(q + h) - Ac_pre(q)))
def AcAc_int(p: Nat, q: Nat, m: Nat) -> Real:
    return AcAc_even(p, q, m // 2) if m % 2 == 0 else AcAc_even(p, q, m // 2) + half(Ac_w(p + m // 2), 0) * half(Ac_w(q + m // 2), 0)
def AcAc(r: Nat, s: Nat, n: Nat) -> Real:
    return Ac_sc(r) * Ac_sc(s) * sum(unit(l + k) * AcAc_int(Ac_ptr(r * 9 + l), Ac_ptr(s * 9 + k), min(n, 2 * min(Ac_len(r * 9 + l), Ac_len(s * 9 + k)))) for l in range(Ac_cnt(r)) for k in range(Ac_cnt(s)))
@table(nb)
def Aoff(b: Nat) -> Real:
    return sum((sum((wt(pv(b, e), i) * (M(b, e, i, j) - Ac(Eline(b, e, j), i) * sw(b, j) / sw(pv(b, e), i)) ** 2) for i in range(nn(pv(b, e)))) / wt(b, j)) for e in range(3) for j in range(nn(b)))
def Lyap(b: Nat, p: Nat, q: Nat) -> Real:
    return ((1 - 10001 * kappa() * Aoff(b)) * wt(b, p) if p == q else 0) - 1.001 * sum(X(b, c, p) * X(b, c, q) for c in range(nc(b))) - 1.0001 * kappa() * sum(sw(b, p) * sw(b, q) * AcAc(Eline(b, e, p), Eline(b, e, q), nn(pv(b, e))) for e in range(3))
assert all(((4 * u + v) == 0 or psd(nn(4 * u + v), lambda p, q: 0 if p < q else Lyap((4 * u + v), p, q) * (1 if p == q else 2))) for u in range(nq()) for v in range(4))

# ---- The residual at the first defect.
def vx(a: Nat, k: Nat, b: Nat, m: Nat, i: Nat) -> Real:
    return sum(mix(b, c * na() + a, k, m) * X(b, c, i) for c in range(nc(b)))
@table(na(), 4, nb, nmax)
def vx_row(a: Nat, k: Nat, b: Nat, i: Nat) -> Real:
    return vx(a, k, b, live(a, k, b), i) if live(a, k, b) < dd(b) else 0
assert all((m == live(a, k, b) or vx(a, k, b, m, i) == 0) for a in range(na()) for k in range(4) for b in range(nb) for m in range(dd(b)) for i in range(nn(b)))
@table(nb, 3, 2, nmax)
def XM(b: Nat, e: Nat, c: Nat, j: Nat) -> Real:
    return sum(X(pv(b, e), c, i) * M(b, e, i, j) for i in range(nn(pv(b, e)))) if c < nc(pv(b, e)) and j < nn(b) else 0
@table(na(), 4, nb, 3, nmax)
def Mx_dot(a: Nat, k: Nat, b: Nat, e: Nat, j: Nat) -> Real:
    return sum(mix(pv(b, e), c * na() + a, k, live(a, k, pv(b, e))) * XM(b, e, c, j) for c in range(nc(pv(b, e)))) if live(a, k, pv(b, e)) < dd(pv(b, e)) and j < nn(b) else 0
def Mx(a: Nat, s: Nat, k: Nat, b: Nat, m: Nat, j: Nat) -> Real:
    return sum(C(b, e, s, live(a, k, pv(b, e)), m) * Mx_dot(a, k, b, e, j) for e in range(3))
@table(nb, 3, 2, nmax)
def XN(b: Nat, e: Nat, c: Nat, j: Nat) -> Real:
    return sum(X(pv(b, e), c, i) * N(b, e, i, j) for i in range(nn(pv(b, e)))) if c < nc(pv(b, e)) and j < nn(b) else 0
@table(na(), 4, nb, 3, nmax)
def Nx_dot(a: Nat, k: Nat, b: Nat, e: Nat, j: Nat) -> Real:
    return sum(mix(pv(b, e), c * na() + a, k, live(a, k, pv(b, e))) * XN(b, e, c, j) for c in range(nc(pv(b, e)))) if live(a, k, pv(b, e)) < dd(pv(b, e)) and j < nn(b) else 0
def Nx(a: Nat, s: Nat, k: Nat, b: Nat, m: Nat, j: Nat) -> Real:
    return sum(C(b, e, s, live(a, k, pv(b, e)), m) * Nx_dot(a, k, b, e, j) for e in range(3))
def vp(a: Nat, t: Nat, k: Nat, b: Nat, m: Nat, i: Nat) -> Real:
    return sum((P01(t, k, l) * vx(a, l, b, m, i)) for l in range(4))
def vq(a: Nat, l: Nat, b: Nat, m: Nat, i: Nat) -> Real:
    return sum((P01(t, k, l) * Mx(a, t, k, b, m, i)) for t in range(3) for k in range(4))
def vy(a: Nat, l: Nat, b: Nat, m: Nat, i: Nat) -> Real:
    return sum((P11(k, l) * vx(a, k, b, m, i)) for k in range(4)) - energy * vx(a, l, b, m, i) + vq(a, l, b, m, i)
@table(na(), 4, nb, nmax)
def vy_row(a: Nat, k: Nat, b: Nat, i: Nat) -> Real:
    return vy(a, k, b, live(a, k, b), i) if live(a, k, b) < dd(b) else 0
assert all((m == live(a, k, b) or vy(a, k, b, m, i) == 0) for a in range(na()) for k in range(4) for b in range(nb) for m in range(dd(b)) for i in range(nn(b)))
@table(na(), 4, nb, 3, nmax)
def My_dot(a: Nat, k: Nat, b: Nat, e: Nat, j: Nat) -> Real:
    return sum(vy_row(a, k, pv(b, e), i) * M(b, e, i, j) for i in range(nn(pv(b, e)))) if live(a, k, pv(b, e)) < dd(pv(b, e)) and j < nn(b) else 0
def My(a: Nat, s: Nat, k: Nat, b: Nat, m: Nat, j: Nat) -> Real:
    return sum(C(b, e, s, live(a, k, pv(b, e)), m) * My_dot(a, k, b, e, j) for e in range(3))
def vz(a: Nat, u: Nat, l: Nat, b: Nat, m: Nat, i: Nat) -> Real:
    return sum((P00(t, k, u, l) * Mx(a, t, k, b, m, i)) for t in range(3) for k in range(4)) + vp(a, u, l, b, m, i) + Nx(a, u, l, b, m, i) + My(a, u, l, b, m, i)
def Gxx(a: Nat, c: Nat) -> Real:
    return sum((vx(a, k, b, m, i) * vx(c, k, b, m, i)) for k in range(4) for b in range(nb) for i in range(nn(b)) for m in range(dd(b)))
def Gqq(a: Nat, c: Nat) -> Real:
    return sum((vq(a, k, b, m, i) * vq(c, k, b, m, i)) for k in range(4) for b in range(nb) for i in range(nn(b)) for m in range(dd(b)))
def Gqx(a: Nat, c: Nat) -> Real:
    return sum((vq(a, k, b, m, i) * vx(c, k, b, m, i)) for k in range(4) for b in range(nb) for i in range(nn(b)) for m in range(dd(b)))
def Gzz(a: Nat, c: Nat) -> Real:
    return sum((vz(a, s, k, b, m, i) * vz(c, s, k, b, m, i)) for k in range(4) for s in range(3) for b in range(nb) for i in range(nn(b)) for m in range(dd(b)))
def Gzx(a: Nat, c: Nat) -> Real:
    return sum((vz(a, s, k, b, m, i) * Mx(c, s, k, b, m, i)) for k in range(4) for s in range(3) for b in range(nb) for i in range(nn(b)) for m in range(dd(b)))
def Gpp(a: Nat, c: Nat) -> Real:
    return sum((vp(a, s, k, b, m, i) * vp(c, s, k, b, m, i)) for k in range(4) for s in range(3) for b in range(nb) for i in range(nn(b)) for m in range(dd(b)))
tn = show(sqrt(sum(((Gxx(a, c) - one(a, c)) ** 2) for a in range(na()) for c in range(na()))) + tiny())
tz = show(sqrt(sum(((Gzz(a, c)) ** 2) for a in range(na()) for c in range(na()))) + tiny())
tb = show(sqrt(sum(((Gzx(a, c)) ** 2) for a in range(na()) for c in range(na()))) + tiny())
tp = show(sqrt(sum(((Gpp(a, c)) ** 2) for a in range(na()) for c in range(na()))) + tiny())
tq = show(sqrt(sum(((Gqq(a, c)) ** 2) for a in range(na()) for c in range(na()))) + tiny())
ta = show(sqrt(sum(((Gqx(c, a) - Gqx(a, c)) ** 2) for a in range(na()) for c in range(na()))) + tiny())

# ---- The residual Z at a bond of the tail, and its part U = Z M' along the tail.
def MrNc_even(p: Nat, q: Nat, h: Nat) -> Real:
    return real(sum(two(Mr_w(p + k), Nc_w(q + k)) for k in range(h)) + 9007199254740992 * h) - 67108864 * (Mr_pre(p + h) - Mr_pre(p) + (Nc_pre(q + h) - Nc_pre(q)))
def MrNc_int(p: Nat, q: Nat, m: Nat) -> Real:
    return MrNc_even(p, q, m // 2) if m % 2 == 0 else MrNc_even(p, q, m // 2) + half(Mr_w(p + m // 2), 0) * half(Nc_w(q + m // 2), 0)
def MrNc(r: Nat, s: Nat, n: Nat, depth: Nat) -> Real:
    return Mr_sc(r) * Nc_sc(s) * sum(unit(l + k) * MrNc_int(Mr_ptr(r * 9 + l), Nc_ptr(s * 9 + k), min(n, 2 * min(Mr_len(r * 9 + l), Nc_len(s * 9 + k)))) for l in range(Mr_cnt(r)) for k in range(min(Nc_cnt(s), depth - l)))
def MrNc_err(r: Nat, s: Nat, n: Nat, depth: Nat) -> Real:
    return abs(Mr_sc(r) * Nc_sc(s)) * worst(depth) * sum((min(n, 2 * min(Mr_len(r * 9 + l), Nc_len(s * 9 + k))) if depth <= l + k else 0) for l in range(Mr_cnt(r)) for k in range(Nc_cnt(s)))
def NrMc_even(p: Nat, q: Nat, h: Nat) -> Real:
    return real(sum(two(Nr_w(p + k), Mc_w(q + k)) for k in range(h)) + 9007199254740992 * h) - 67108864 * (Nr_pre(p + h) - Nr_pre(p) + (Mc_pre(q + h) - Mc_pre(q)))
def NrMc_int(p: Nat, q: Nat, m: Nat) -> Real:
    return NrMc_even(p, q, m // 2) if m % 2 == 0 else NrMc_even(p, q, m // 2) + half(Nr_w(p + m // 2), 0) * half(Mc_w(q + m // 2), 0)
def NrMc(r: Nat, s: Nat, n: Nat, depth: Nat) -> Real:
    return Nr_sc(r) * Mc_sc(s) * sum(unit(l + k) * NrMc_int(Nr_ptr(r * 9 + l), Mc_ptr(s * 9 + k), min(n, 2 * min(Nr_len(r * 9 + l), Mc_len(s * 9 + k)))) for l in range(Nr_cnt(r)) for k in range(min(Mc_cnt(s), depth - l)))
def NrMc_err(r: Nat, s: Nat, n: Nat, depth: Nat) -> Real:
    return abs(Nr_sc(r) * Mc_sc(s)) * worst(depth) * sum((min(n, 2 * min(Nr_len(r * 9 + l), Mc_len(s * 9 + k))) if depth <= l + k else 0) for l in range(Nr_cnt(r)) for k in range(Mc_cnt(s)))
def Z_raw(b: Nat, f: Nat, e: Nat, i: Nat, j: Nat) -> Real:
    return HMM(b, f, e, i, j) + MrNc(Eline(pv(b, f), e, i), Eline(b, f, j), nn(pv(b, f)), reach(b, f, e, i, j)) - NrMc(Eline(pv(b, f), e, i), Eline(b, f, j), nn(pv(b, f)), reach(b, f, e, i, j))
@table(Wsize)
def Z_kept(p: Nat) -> Real:
    return Z_raw(W_b(p), W_f(p), W_e(p), W_i(p), W_j(p))
def Z_get(p: Nat, b: Nat, f: Nat, e: Nat, i: Nat, j: Nat) -> Real:
    return Z_kept(p) if p < Wsize and W_b(p) == b and W_f(p) == f and W_e(p) == e and W_i(p) == i and W_j(p) == j else Z_raw(b, f, e, i, j)
def Z(b: Nat, f: Nat, e: Nat, i: Nat, j: Nat) -> Real:
    return Z_get(Wat(b, f, e, i, j), b, f, e, i, j)
def eMM(b: Nat, f: Nat, e: Nat, i: Nat, j: Nat) -> Real:
    return MrMc_err(Eline(pv(b, f), e, i), Eline(b, f, j), nn(pv(b, f)), reach(b, f, e, i, j))
@table(nb, 3, 3, 3, 3, 18)
def eH(b: Nat, f: Nat, e: Nat, g: Nat, h: Nat, d: Nat) -> Real:
    return abs(H(b, f, e, g, h) - Hd(b, f, e, g, h, d))
def eZ(b: Nat, f: Nat, e: Nat, i: Nat, j: Nat) -> Real:
    return sum((abs(H(b, f, e, g, h)) * eMM(b, g, h, i, j) + eH(b, f, e, g, h, reach(b, f, e, i, j) - 1) * abs(MM(b, g, h, i, j)) if pv(pv(b, g), h) == pv(pv(b, f), e) else 0) for g in range(3) for h in range(3)) + MrNc_err(Eline(pv(b, f), e, i), Eline(b, f, j), nn(pv(b, f)), reach(b, f, e, i, j)) + NrMc_err(Eline(pv(b, f), e, i), Eline(b, f, j), nn(pv(b, f)), reach(b, f, e, i, j))
def zs(b: Nat, i: Nat) -> Nat: ...
def Zr_need(b: Nat, f: Nat, e: Nat, i: Nat) -> Nat:
    return ls(pv(pv(b, f), e), i) + knob(8) - zs(pv(pv(b, f), e), i)
def Zr_step(b: Nat, f: Nat, e: Nat, i: Nat) -> Real:
    return small(zs(pv(pv(b, f), e), i))
def Zr_limbs(b: Nat, f: Nat, e: Nat, i: Nat, j: Nat) -> Nat:
    return max(1, (Zr_need(b, f, e, i) + ls(b, j) + 26) // 27)
def Zr_arg(b: Nat, f: Nat, e: Nat, i: Nat, j: Nat) -> Real:
    return (Z(b, f, e, i, j)) / Zr_step(b, f, e, i) + bias(Zr_limbs(b, f, e, i, j))
@table(Wsize)
def Zr_top(p: Nat) -> Nat:
    return leading(Zr_arg(W_b(p), W_f(p), W_e(p), W_i(p), W_j(p)), Zr_limbs(W_b(p), W_f(p), W_e(p), W_i(p), W_j(p)))
def Zr_many(b: Nat, f: Nat, e: Nat, i: Nat, l: Nat) -> Nat:
    return min(nmax, nn(b) if l == 0 else ls_above(b, 27 * l + 1 - Zr_need(b, f, e, i))) if i < Wrows(b * 9 + f * 3 + e) else 0
def Zr_digit(b: Nat, f: Nat, e: Nat, i: Nat, l: Nat, j: Nat) -> Nat:
    return 67108864 if nn(b) <= j or Wrows(b * 9 + f * 3 + e) <= i or Zr_limbs(b, f, e, i, j) <= l else Zr_top(Wat(b, f, e, i, j)) // 134217728 if l == 0 else Zr_top(Wat(b, f, e, i, j)) % 134217728 if l == 1 else digit((Zr_arg(b, f, e, i, j) * 134217728 - Zr_top(Wat(b, f, e, i, j))) * 134217728, l - 2)
def Zr_size(b: Nat, f: Nat, e: Nat, i: Nat) -> Real:
    return Zr_step(b, f, e, i)
@table(9 * nb * nmax * 9)
def Zr_len(t: Nat) -> Nat:
    r = t // 9
    return (Zr_many(r // nmax // 9, r // nmax // 3 % 3, r // nmax % 3, r % nmax, t % 9) + 1) // 2
@table(9 * nb * nmax * 9 + 1)
def Zr_ptr(t: Nat) -> Nat:
    return 0 if t == 0 else Zr_ptr(t - 1) + Zr_len(t - 1)
@table(9 * nb * nmax)
def Zr_cnt(r: Nat) -> Nat:
    return sum(min(1, Zr_len(r * 9 + l)) for l in range(9))
@table(9 * nb * nmax)
def Zr_sc(r: Nat) -> Real:
    return Zr_size(r // nmax // 9, r // nmax // 3 % 3, r // nmax % 3, r % nmax)
def Zr_find(p: Nat, lo: Nat, k: Nat, h: Nat) -> Nat:
    return lo if k == 0 else Zr_find(p, lo + h if lo + h < 9 * nb * nmax * 9 and Zr_ptr(lo + h) <= p else lo, k - 1, h // 2)
@table(Zr_ptr(9 * nb * nmax * 9))
def Zr_w(p: Nat) -> Nat:
    t = Zr_find(p, 0, 23, 4194304)
    r = t // 9
    j = 2 * (p - Zr_ptr(t))
    return join(Zr_digit(r // nmax // 9, r // nmax // 3 % 3, r // nmax % 3, r % nmax, t % 9, j), Zr_digit(r // nmax // 9, r // nmax // 3 % 3, r // nmax % 3, r % nmax, t % 9, j + 1))
@table(Zr_ptr(9 * nb * nmax * 9) + 1)
def Zr_pre(t: Nat) -> Nat:
    return 0 if t == 0 else Zr_pre(t - 1) + both(Zr_w(t - 1))
def Zr(r: Nat, j: Nat) -> Real:
    return Zr_sc(r) * sum(unit(l) * (half(Zr_w(Zr_ptr(r * 9 + l) + j // 2), j % 2) if j < 2 * Zr_len(r * 9 + l) else 0) for l in range(Zr_cnt(r)))
def ZrMr_even(p: Nat, q: Nat, h: Nat) -> Real:
    return real(sum(two(Zr_w(p + k), Mr_w(q + k)) for k in range(h)) + 9007199254740992 * h) - 67108864 * (Zr_pre(p + h) - Zr_pre(p) + (Mr_pre(q + h) - Mr_pre(q)))
def ZrMr_int(p: Nat, q: Nat, m: Nat) -> Real:
    return ZrMr_even(p, q, m // 2) if m % 2 == 0 else ZrMr_even(p, q, m // 2) + half(Zr_w(p + m // 2), 0) * half(Mr_w(q + m // 2), 0)
def ZrMr(r: Nat, s: Nat, n: Nat, depth: Nat) -> Real:
    return Zr_sc(r) * Mr_sc(s) * sum(unit(l + k) * ZrMr_int(Zr_ptr(r * 9 + l), Mr_ptr(s * 9 + k), min(n, 2 * min(Zr_len(r * 9 + l), Mr_len(s * 9 + k)))) for l in range(Zr_cnt(r)) for k in range(min(Mr_cnt(s), depth - l)))
def ZrMr_err(r: Nat, s: Nat, n: Nat, depth: Nat) -> Real:
    return abs(Zr_sc(r) * Mr_sc(s)) * worst(depth) * sum((min(n, 2 * min(Zr_len(r * 9 + l), Mr_len(s * 9 + k))) if depth <= l + k else 0) for l in range(Zr_cnt(r)) for k in range(Mr_cnt(s)))
def U(b: Nat, e: Nat, i: Nat, j: Nat) -> Real:
    return sum((ZrMr(Wline(c, f, e, i), Eline(c, f, j), nn(c), 18 if pv(b, e) == 0 else max(1, (ls(pv(b, e), i) + lc(b, j) + knob(7) - zs(pv(b, e), i)) // 27)) if pv(c, f) == b else 0) for c in range(nb) for f in range(3))
def eU(b: Nat, e: Nat, i: Nat, j: Nat) -> Real:
    return sum((ZrMr_err(Wline(c, f, e, i), Eline(c, f, j), nn(c), 18 if pv(b, e) == 0 else max(1, (ls(pv(b, e), i) + lc(b, j) + knob(7) - zs(pv(b, e), i)) // 27)) if pv(c, f) == b else 0) for c in range(nb) for f in range(3))
@table(nb, 3, 3, nmax)
def cZ(b: Nat, f: Nat, e: Nat, j: Nat) -> Real:
    return sum((wt(pv(pv(b, f), e), i) * Zr(Wline(b, f, e, i), j) ** 2) for i in range(nn(pv(pv(b, f), e)))) if j < nn(b) else 0
@table(nb, 3, 3, nmax)
def cZd(b: Nat, f: Nat, e: Nat, j: Nat) -> Real:
    return sum((wt(pv(pv(b, f), e), i) * (abs(Z(b, f, e, i, j) - Zr(Wline(b, f, e, i), j)) + eZ(b, f, e, i, j)) ** 2) for i in range(nn(pv(pv(b, f), e)))) if j < nn(b) else 0
@table(nb, 3, 3, nmax)
def cMM(b: Nat, f: Nat, e: Nat, j: Nat) -> Real:
    return sum((wt(pv(pv(b, f), e), i) * (abs(MM(b, f, e, i, j)) + eMM(b, f, e, i, j)) ** 2) for i in range(nn(pv(pv(b, f), e)))) if j < nn(b) else 0
@table(nb, 3, nmax)
def cU(b: Nat, e: Nat, j: Nat) -> Real:
    return sum((wt(pv(b, e), i) * (abs(U(b, e, i, j)) + eU(b, e, i, j)) ** 2) for i in range(nn(pv(b, e)))) if j < nn(b) else 0
@table(nb, 3, nmax)
def cM(b: Nat, e: Nat, j: Nat) -> Real:
    return sum((wt(pv(b, e), i) * M(b, e, i, j) ** 2) for i in range(nn(pv(b, e)))) if j < nn(b) else 0
assert all((pv(pv(b, f), e) != 0 or cZ(b, f, e, j) == 0 and cZd(b, f, e, j) == 0) for b in range(nb) for j in range(nn(b)) for f in range(3) for e in range(3))
assert all((pv(b, e) != 0 or cU(b, e, j) == 0 and sum((wt(pv(b, e), i) * N(b, e, i, j) ** 2) for i in range(nn(pv(b, e)))) == 0) for b in range(nb) for j in range(nn(b)) for e in range(3))
tZ = show(sum((cZ(b, f, e, j)) for b in range(nb) for j in range(nn(b)) for f in range(3) for e in range(3)))
tZd = show(sum((cZd(b, f, e, j)) for b in range(nb) for j in range(nn(b)) for f in range(3) for e in range(3)))
tU = show(sum((cU(b, e, j)) for b in range(nb) for j in range(nn(b)) for e in range(3)))
tRd = show(sum((sqrt(cZd(b, f, e, j)) * sqrt(cMM(b, f, e, j))) for b in range(nb) for j in range(nn(b)) for f in range(3) for e in range(3)))
tRu = show(sum((sqrt(cU(b, e, j)) * sqrt(cM(b, e, j))) for b in range(nb) for j in range(nn(b)) for e in range(3)))
tD = show(sum((lk(b, i) * wt(b, i)) for b in range(nb) for i in range(nn(b))))

# ---- Temple's inequality.
tE = show((1 + tau() + mu() * gamma() ** 2 / w2()) * (1.01 * tZ + 101 * tZd) + mu() / w1() * (5 * tZd + 5 / 4 * tU) + tiny())
tC = show(tRd + tRu + lam() / 2 * gamma() * (1.01 * tZ + 101 * tZd) + rate() * mu2() * tD + tiny())
e1 = show((tC + tb + gamma() * tz / mu2() / 4 + tiny() * (2 * (tp + tq) + (1 + tn) / 2)) / nu())
e2 = show((33 / 32 * tE + 66 * tz + 264 * tiny() ** 2 * (tp + tq)) / delta1() / nu())
e3 = show((ta ** 2 + 4 * gamma() * (tp + tq) * (tD + tiny())) / (2 * c1() * nu()) / nu())
eps = show((e1 + e2 + e3) / (1 - theta()))
assert 0 < tD and 0 < e1 and 0 < e2 and 0 < e3 and gamma() < 1 and theta() < 1 and 1 <= rate() and rate() < kappa() and 0 <= stiff() and e1 < delta()
assert steps() * dtop() + (1 / kappa()) ** steps() * (tD / (1 - 1 / kappa()) + tD) / rho0() <= gamma()
assert w0() + w1() + w2() <= 1 and 1 / tau() + mu() / w0() <= rate() * mu() and mu2() + 1 / lam() / 2 <= rate() * mu2() and nu() <= (1 - gamma()) * (1 - tn)
assert delta1() + Ymax() / l1() + eps / theta() <= delta()
assert (l1() + l2() / 2) * (sigma() - delta() + e1) + Ymax() / l2() / 2 + c1() <= stiff() * (delta() - e1)
assert 0.3501241573375916733374560052096787274161385045554317 < energy - eps and energy + e1 < 0.3501241573375916733374560052096787274161385045594012
```

The certificate's arrays, by value or by size: plain: 2992174; often: 36 × 1024; coded: 3829781; ci_part: 12 × 3 × 3 × 17 × 17 × 1; wi_part: 12 × 17 × 1; vi_part: 12 × 3 × 1; fi_part: 12 × 3 × 3 × 3 × 3 × 1; fd_part = [[6.0], [6.0], [60.0], [630.0], [504.0], [990.0], [5148.0], [2730.0], [4080.0], [1.0], [1.0], [1.0]]; nq = 3; nn = [1, 936, 1414, 1270, 779, 325, 86, 11, 0, 0, 0, 0]; dd = [2, 2, 4, 6, 8, 10, 12, 14, 16, 0, 0, 0]; pv: 12 × 3; most = [1414, 17]; parts = 1; knob = [11, 16, 46, 90, 5, 3, 3, 68, 31, 100, 224, 40]; close: 128; zs: 12 × 1414; lg: 12 × 1414; fine: 12 × 1414; sw: 12 × 1414; leak: 12 × 1414; tile: 60 × 32 × 32; coarse: 60 × 32 × 32; across: 60 × 1414; down: 60 × 1414; X_part: 12 × 2 × 1414 × 3; XK_part: 12 × 2 × 1414 × 3; sr_part: 12 × 1414 × 3; mix_part: 12 × 6 × 4 × 17 × 5; live: 3 × 4 × 12; nc = [1, 1, 1, 1, 0, 0, 0, 0, 0, 0, 0, 0]; steps = 790; kappa = 1.03; rho0 = 2.8680889669618982e-53; dtop = 7.748603820800781e-07; gamma = 0.0006276369094848633; nu = 0.9993660867214202; rate = 1.0299; tau = 0.14746541212269992; w0 = 0.98537711316581; w1 = 0.01042749843097056; w2 = 0.0041939261145360176; mu = 450.3239874897714; lam = 112.93587954717778; mu2 = 0.1480847391866479; tiny = 2.1372858813338487e-53; theta = 0.001; g0 = 0.35009765625; Qh: 162 × 162; Ye: 108 × 108; Yg: 216 × 216; vd: 3 × 216; na = 3; delta = 0.3254009216013869; stiff = 0.09336276436262982; sigma = 0.3254057544281642; Ymax = 1.9893772170256245; l1 = 3379.401447705759; l2 = 640.9277897984789; c1 = 0.010637806284478782; delta1 = 0.3244868432918486.

The calls to `show` printed:

```text
[9.999448670457777250229604e-31 +/- 3.85e-56]
[3.422565894391464368548799e-52 +/- 5.48e-78]
[2.257949812367548797406627e-53 +/- 2.90e-75]
[0.2405626121623440685454787 +/- 4.15e-26]
[0.1620121616040014075834513 +/- 4.09e-26]
[2.137285881333848715572924e-53 +/- 5.00e-76]
[7.113865726750301461402475e-49 +/- 3.29e-75]
[7.729388406163488984963740e-56 +/- 3.75e-81]
[8.252245472097686453375523e-55 +/- 9.06e-81]
[1.914966406079681545360379e-49 +/- 1.31e-74]
[2.447268034617106556849880e-49 +/- 4.93e-74]
[1.668065884519325050409378e-49 +/- 4.93e-74]
[9.161143237514476454893624e-49 +/- 4.47e-74]
[4.871498139067949561828177e-49 +/- 2.61e-74]
[4.875096896995988730629273e-49 +/- 7.83e-75]
[2.983003609359763768896952e-48 +/- 1.90e-73]
[7.935103179706963966354528e-51 +/- 2.04e-76]
[3.481930332571641247245962e-48 +/- 2.14e-73]
```

## Proof

Comments that start with `-->` or `/->` are Lean's own output: what is new in the first goal and its hypotheses before the next tactic, apart from very long entries. In them, … is a subterm that hasn't changed since that goal or hypothesis was last shown.

```lean
/-! ## Words, and the ground states of an open chain -/
noncomputable section
namespace AK
open Finset

lemma dpos : 0 < deformation := by norm_num [deformation]
def pp : ℝ := Real.sqrt (1 / (1 + deformation))
def qq : ℝ := Real.sqrt (deformation / (1 + deformation))
lemma pp_pos : 0 < pp := by have := dpos; unfold pp; /-> this : 0 < deformation  ⊢ 0 < √(1 / (1 + deformation)) -/ positivity
lemma qq_pos : 0 < qq := by have := dpos; unfold qq; /-> this : 0 < deformation  ⊢ 0 < √(deformation / (1 + deformation)) -/ positivity
lemma pp_sq : pp ^ 2 = 1 / (1 + deformation) := Real.sq_sqrt (by have := dpos; /-> this : 0 < deformation  ⊢ 0 ≤ 1 / (1 + deformation) -/ positivity)
lemma qq_sq : qq ^ 2 = deformation / (1 + deformation) := Real.sq_sqrt (by have := dpos; /-> this : 0 < deformation  ⊢ 0 ≤ deformation / (1 + deformation) -/ positivity)
lemma qq_one : qq ^ 2 = 1 - pp ^ 2 := by have := dpos; rw [pp_sq, qq_sq]; field_simp; /-> this : 0 < deformation  ⊢ deformation = 1 + deformation - 1 -/ ring
lemma qq_def : qq ^ 2 = deformation * pp ^ 2 := by rw [pp_sq, qq_sq]; /-> ⊢ deformation / (1 + deformation) = deformation * (1 / (1 + deformation)) -/ ring
lemma lam1_to : Filter.Tendsto (fun m : ℕ => (2 * pp ^ 2 - 1) ^ m) Filter.atTop (nhds 0) := by
  apply tendsto_pow_atTop_nhds_zero_of_abs_lt_one
  --> ⊢ |2 * pp ^ 2 - 1| < 1
  have := pow_pos pp_pos 2; have := pow_pos qq_pos 2; have := qq_one
  --> this✝¹ : 0 < pp ^ 2;  this✝ : 0 < qq ^ 2;  this : qq ^ 2 = 1 - pp ^ 2
  rw [abs_lt]; /-> ⊢ -1 < 2 * pp ^ 2 - 1 ∧ 2 * pp ^ 2 - 1 < 1 -/ constructor <;> linarith
lemma lam2_to : Filter.Tendsto (fun m : ℕ => (-pp ^ 2) ^ m) Filter.atTop (nhds 0) := by
  apply tendsto_pow_atTop_nhds_zero_of_abs_lt_one
  --> ⊢ |(-pp ^ 2)| < 1
  have := pow_pos pp_pos 2; have := pow_pos qq_pos 2; have := qq_one
  --> this✝¹ : 0 < pp ^ 2;  this✝ : 0 < qq ^ 2;  this : qq ^ 2 = 1 - pp ^ 2
  rw [abs_lt]; /-> ⊢ -1 < -pp ^ 2 ∧ -pp ^ 2 < 1 -/ constructor <;> linarith

abbrev W := List (Fin 3)
abbrev M2 := Matrix (Fin 2) (Fin 2) ℝ

def Am : Fin 3 → M2 := ![!![0, qq; 0, 0], !![pp, 0; 0, -pp], !![0, 0; -qq, 0]]
def Aw : W → M2
  | [] => 1
  | s :: w => Am s * Aw w
lemma Aw_append (v w : W) : Aw (v ++ w) = Aw v * Aw w := by
  induction v <;> simp [Aw, mul_assoc, *]

def words : ℕ → Finset W
  | 0 => {[]}
  | n + 1 => (univ ×ˢ words n).image fun x => x.1 :: x.2

@[simp] lemma mem_words {n : ℕ} {w : W} : w ∈ words n ↔ w.length = n := by
  induction n generalizing w with
  --> ⊢ w ∈ words 0 ↔ List.length w = 0
  | zero => simp [words]
  --> ih : ∀ {w : W}, w ∈ words n ↔ List.length w = n  ⊢ w ∈ words (n + 1) ↔ List.length w = n + 1
  | succ n ih => cases w <;> simp [words, ih]

lemma sum_zero_words (f : W → ℝ) : ∑ w ∈ words 0, f w = f [] := by simp [words]
lemma sum_cons_words (n : ℕ) (f : W → ℝ) :
    ∑ w ∈ words (n + 1), f w = ∑ s, ∑ w ∈ words n, f (s :: w) := by
  rw [words, sum_image, sum_product]
  --> ⊢ Set.InjOn (fun x => x.1 :: x.2) ↑(univ ×ˢ words n)
  intro x _ y _ h; /-> x : Fin 3 × W;  a✝¹ : x ∈ ↑(univ ×ˢ words n);  y : Fin 3 × W;  a✝ : y ∈ ↑(univ ×ˢ words n);  h : (fun x => x.1 :: x.2) x = (fun x => x.1 :: x.2) y  ⊢ x = y -/ simpa [Prod.ext_iff] using h
lemma sum_append_words (k n : ℕ) (f : W → ℝ) :
    ∑ w ∈ words (k + n), f w = ∑ p ∈ words n, ∑ w ∈ words k, f (p ++ w) := by
  induction n generalizing f with
  --> ⊢ ∑ w ∈ words (k + 0), f w = ∑ p ∈ words 0, ∑ w ∈ words k, f (p ++ w)
  | zero => simp [sum_zero_words]
  --> ih : ∀ (f : W → ℝ), ∑ w ∈ words (k + n), f w = ∑ p ∈ words n, ∑ w ∈ words k, f (p ++ w)
  --> ⊢ ∑ w ∈ words (k + (n + 1)), f w = ∑ p ∈ words (n + 1), ∑ w ∈ words k, f (p ++ w)
  | succ n ih => rw [← add_assoc, sum_cons_words, sum_cons_words]; /-> ⊢ ∑ s, ∑ w ∈ words (k + n), f (s :: w) = ∑ s, ∑ w ∈ words n, ∑ w_1 ∈ words k, f (s :: w ++ w_1) -/ simp [ih]
lemma sum_snoc_words (n : ℕ) (f : W → ℝ) :
    ∑ w ∈ words (n + 1), f w = ∑ s, ∑ w ∈ words n, f (w ++ [s]) := by
  rw [add_comm, sum_append_words, sum_comm, sum_cons_words]; /-> ⊢ ∑ s, ∑ w ∈ words 0, ∑ x ∈ words n, f (x ++ s :: w) = ∑ s, ∑ w ∈ words n, f (w ++ [s]) -/ simp [sum_zero_words]

/-- The energy of one bond. -/
def bq (g : Fin 3 → Fin 3 → ℝ) : ℝ :=
  g 0 0 ^ 2 + (g 0 1 + g 1 0) ^ 2 / 2 + (g 0 2 + deformation * g 1 1 + g 2 0) ^ 2 / (2 + deformation ^ 2)
    + (g 1 2 + g 2 1) ^ 2 / 2 + g 2 2 ^ 2
lemma bq_nonneg (g) : 0 ≤ bq g := by unfold bq; /-> ⊢ 0 ≤ g 0 0 ^ 2 + (g 0 1 + g 1 0) ^ 2 / 2 + (g 0 2 + deformation * g 1 1 + g 2 0) ^ 2 / (2 + deformation ^ 2) + (g 1 2 + g 2 1) ^ 2 / 2 + g 2 2 ^ 2 -/ positivity
lemma bq_le (g) : bq g ≤ ∑ s, ∑ t, g s t ^ 2 := by
  have : (g 0 2 + deformation * g 1 1 + g 2 0) ^ 2 / (2 + deformation ^ 2) ≤ g 0 2 ^ 2 + g 1 1 ^ 2 + g 2 0 ^ 2 := by
    rw [div_le_iff₀ (by positivity)]
    --> ⊢ (g 0 2 + deformation * g 1 1 + g 2 0) ^ 2 ≤ (g 0 2 ^ 2 + g 1 1 ^ 2 + g 2 0 ^ 2) * (2 + deformation ^ 2)
    nlinarith [sq_nonneg (g 0 2 - g 2 0), sq_nonneg (deformation * g 0 2 - g 1 1), sq_nonneg (deformation * g 2 0 - g 1 1)]
  simp only [bq, Fin.sum_univ_three]
  --> ⊢ g 0 0 ^ 2 + (g 0 1 + g 1 0) ^ 2 / 2 + (g 0 2 + deformation * g 1 1 + g 2 0) ^ 2 / (2 + deformation ^ 2) + (g 1 2 + g 2 1) ^ 2 / 2 + g 2 2 ^ 2 ≤ g 0 0 ^ 2 + g 0 1 ^ 2 + g 0 2 ^ 2 + (g 1 0 ^ 2 + g 1 1 ^ 2 + g 1 2 ^ 2) + (g 2 0 ^ 2 + g 2 1 ^ 2 + g 2 2 ^ 2)
  nlinarith [sq_nonneg (g 0 1 - g 1 0), sq_nonneg (g 1 2 - g 2 1)]
lemma bq_near (g g' : Fin 3 → Fin 3 → ℝ) (θ : ℝ) (h0 : 0 ≤ θ) :
    θ * (1 - θ) * bq g' ≤ θ * bq g + ∑ s, ∑ t, (g s t - g' s t) ^ 2 := by
  have h1 := bq_le fun s t => g s t - g' s t
  --> h1 : (bq fun s t => g s t - g' s t) ≤ ∑ s, ∑ t, (g s t - g' s t) ^ 2
  have h2 := bq_nonneg fun s t => g s t - g' s t + θ * g' s t
  --> h2 : 0 ≤ bq fun s t => g s t - g' s t + θ * g' s t
  have h3 := mul_nonneg h0 (bq_nonneg fun s t => g s t - g' s t)
  --> h3 : 0 ≤ θ * bq fun s t => g s t - g' s t
  simp only [bq] at *
  --> h1 : (g 0 0 - g' 0 0) ^ 2 + (g 0 1 - g' 0 1 + (g 1 0 - g' 1 0)) ^ 2 / 2 + (g 0 2 - g' 0 2 + deformation * (g 1 1 - g' 1 1) + (g 2 0 - g' 2 0)) ^ 2 / (2 + deformation ^ 2) + (g 1 2 - g' 1 2 + (g 2 1 - g' 2 1)) ^ 2 / 2 + (g 2 2 - g' 2 2) ^ 2 ≤ ∑ s, ∑ t, (g s t - g' s t) ^ 2
  --> h2 : 0 ≤ (g 0 0 - g' 0 0 + θ * g' 0 0) ^ 2 + (g 0 1 - g' 0 1 + θ * g' 0 1 + (g 1 0 - g' 1 0 + θ * g' 1 0)) ^ 2 / 2 + (g 0 2 - g' 0 2 + θ * g' 0 2 + deformation * (g 1 1 - g' 1 1 + θ * g' 1 1) + (g 2 0 - g' 2 0 + θ * g' 2 0)) ^ 2 / (2 + deformation ^ 2) + (g 1 2 - g' 1 2 + θ * g' 1 2 + (g 2 1 - g' 2 1 + θ * g' 2 1)) ^ 2 / 2 + (g 2 2 - g' 2 2 + θ * g' 2 2) ^ 2
  --> h3 : 0 ≤ θ * ((g 0 0 - g' 0 0) ^ 2 + (g 0 1 - g' 0 1 + (g 1 0 - g' 1 0)) ^ 2 / 2 + (g 0 2 - g' 0 2 + deformation * (g 1 1 - g' 1 1) + (g 2 0 - g' 2 0)) ^ 2 / (2 + deformation ^ 2) + (g 1 2 - g' 1 2 + (g 2 1 - g' 2 1)) ^ 2 / 2 + (g 2 2 - g' 2 2) ^ 2)
  --> ⊢ θ * (1 - θ) * (g' 0 0 ^ 2 + (g' 0 1 + g' 1 0) ^ 2 / 2 + (g' 0 2 + deformation * g' 1 1 + g' 2 0) ^ 2 / (2 + deformation ^ 2) + (g' 1 2 + g' 2 1) ^ 2 / 2 + g' 2 2 ^ 2) ≤ θ * (g 0 0 ^ 2 + (g 0 1 + g 1 0) ^ 2 / 2 + (g 0 2 + deformation * g 1 1 + g 2 0) ^ 2 / (2 + deformation ^ 2) + (g 1 2 + g 2 1) ^ 2 / 2 + g 2 2 ^ 2) + ∑ s, ∑ t, (g s t - g' s t) ^ 2
  linear_combination h1 + h2 + h3

/-- The energy of an open chain with `n` bonds. -/
def Eo : ℕ → (W → ℝ) → ℝ
  | 0, _ => 0
  | n + 1, f => (∑ w ∈ words n, bq fun s t => f (s :: t :: w)) + ∑ s, Eo n fun w => f (s :: w)
lemma Eo_nonneg (n f) : 0 ≤ Eo n f := by
  induction n generalizing f with
  --> ⊢ 0 ≤ Eo 0 f
  | zero => rfl
  --> ih : ∀ (f : W → ℝ), 0 ≤ Eo n f  ⊢ 0 ≤ Eo (n + 1) f
  | succ n ih => exact add_nonneg (sum_nonneg fun _ _ => bq_nonneg _) (sum_nonneg fun _ _ => ih _)
lemma Eo_congr {n} {f g : W → ℝ} (h : ∀ w : W, w.length = n + 1 → f w = g w) : Eo n f = Eo n g := by
  induction n generalizing f g with
  --> h : ∀ (w : W), List.length w = 0 + 1 → f w = g w  ⊢ Eo 0 f = Eo 0 g
  | zero => rfl
  | succ n ih =>
    --> ih : ∀ {f g : W → ℝ}, (∀ (w : W), List.length w = n + 1 → f w = g w) → Eo n f = Eo n g
    --> h : ∀ (w : W), List.length w = n + 1 + 1 → f w = g w  ⊢ Eo (n + 1) f = Eo (n + 1) g
    unfold Eo; congr 1
    --> ⊢ (∑ w ∈ words n, bq fun s t => f (s :: t :: w)) = ∑ w ∈ words n, bq fun s t => g (s :: t :: w)
    · refine sum_congr rfl fun w hw => ?_
      --> w : W;  hw : w ∈ words n  ⊢ (bq fun s t => f (s :: t :: w)) = bq fun s t => g (s :: t :: w)
      congr! 3; apply h; /-> x✝¹ x✝ : Fin 3  ⊢ (x✝¹ :: x✝ :: w).length = n + 1 + 1 -/ simpa using hw
    --> ⊢ (∑ s, Eo n fun w => f (s :: w)) = ∑ s, Eo n fun w => g (s :: w)
    · exact sum_congr rfl fun s _ => ih fun w hw => h _ (by simpa using hw)

section compare
variable {M ι κ : Type} [AddCommGroup M] [Module ℝ M] {I : Finset ι} {J : Finset κ} {α β : ℝ}
  (l : ι → M →ₗ[ℝ] ℝ) (k : κ → M →ₗ[ℝ] ℝ) (h : ∀ x, α * ∑ i ∈ I, l i x ^ 2 ≤ β * ∑ j ∈ J, k j x ^ 2)
include h
lemma bq_compare (g : Fin 3 → Fin 3 → M) :
    α * (∑ i ∈ I, bq fun s t => l i (g s t)) ≤ β * ∑ j ∈ J, bq fun s t => k j (g s t) := by
  have h1 := h (g 0 0); have h2 := h (g 0 1 + g 1 0); have h4 := h (g 1 2 + g 2 1); have h5 := h (g 2 2)
  --> h1 : α * ∑ i ∈ I, (l i) (g 0 0) ^ 2 ≤ β * ∑ j ∈ J, (k j) (g 0 0) ^ 2
  --> h2 : α * ∑ i ∈ I, (l i) (g 0 1 + g 1 0) ^ 2 ≤ β * ∑ j ∈ J, (k j) (g 0 1 + g 1 0) ^ 2
  --> h4 : α * ∑ i ∈ I, (l i) (g 1 2 + g 2 1) ^ 2 ≤ β * ∑ j ∈ J, (k j) (g 1 2 + g 2 1) ^ 2
  --> h5 : α * ∑ i ∈ I, (l i) (g 2 2) ^ 2 ≤ β * ∑ j ∈ J, (k j) (g 2 2) ^ 2
  have h3 := div_le_div_of_nonneg_right (h (g 0 2 + deformation • g 1 1 + g 2 0)) (by positivity : 0 ≤ 2 + deformation ^ 2)
  --> h3 : (α * ∑ i ∈ I, (l i) (g 0 2 + deformation • g 1 1 + g 2 0) ^ 2) / (2 + deformation ^ 2) ≤ (β * ∑ j ∈ J, (k j) (g 0 2 + deformation • g 1 1 + g 2 0) ^ 2) / (2 + deformation ^ 2)
  simp only [map_add, map_smul, smul_eq_mul] at h2 h3 h4
  --> h2 : α * ∑ x ∈ I, ((l x) (g 0 1) + (l x) (g 1 0)) ^ 2 ≤ β * ∑ x ∈ J, ((k x) (g 0 1) + (k x) (g 1 0)) ^ 2
  --> h3 : (α * ∑ x ∈ I, ((l x) (g 0 2) + deformation * (l x) (g 1 1) + (l x) (g 2 0)) ^ 2) / (2 + deformation ^ 2) ≤ (β * ∑ x ∈ J, ((k x) (g 0 2) + deformation * (k x) (g 1 1) + (k x) (g 2 0)) ^ 2) / (2 + deformation ^ 2)
  --> h4 : α * ∑ x ∈ I, ((l x) (g 1 2) + (l x) (g 2 1)) ^ 2 ≤ β * ∑ x ∈ J, ((k x) (g 1 2) + (k x) (g 2 1)) ^ 2
  simp only [bq, sum_add_distrib, ← sum_div]
  linear_combination h1 + h2 / 2 + h3 + h4 / 2 + h5
lemma Eo_compare (n : ℕ) (g : W → M) :
    α * (∑ i ∈ I, Eo n fun w => l i (g w)) ≤ β * ∑ j ∈ J, Eo n fun w => k j (g w) := by
  induction n generalizing g with
  --> ⊢ (α * ∑ i ∈ I, Eo 0 fun w => (l i) (g w)) ≤ β * ∑ j ∈ J, Eo 0 fun w => (k j) (g w)
  | zero => simp [Eo]
  | succ n ih =>
    --> ih : ∀ (g : W → M), (α * ∑ i ∈ I, Eo n fun w => (l i) (g w)) ≤ β * ∑ j ∈ J, Eo n fun w => (k j) (g w)
    --> ⊢ (α * ∑ i ∈ I, Eo (n + 1) fun w => (l i) (g w)) ≤ β * ∑ j ∈ J, Eo (n + 1) fun w => (k j) (g w)
    simp only [Eo, sum_add_distrib, mul_add]
    --> ⊢ ((α * ∑ x ∈ I, ∑ x_1 ∈ words n, bq fun s t => (l x) (g (s :: t :: x_1))) + α * ∑ x ∈ I, ∑ x_1, Eo n fun w => (l x) (g (x_1 :: w))) ≤ (β * ∑ x ∈ J, ∑ x_1 ∈ words n, bq fun s t => (k x) (g (s :: t :: x_1))) + β * ∑ x ∈ J, ∑ x_1, Eo n fun w => (k x) (g (x_1 :: w))
    apply add_le_add <;> rw [sum_comm, sum_comm (s := J), mul_sum, mul_sum] <;> apply sum_le_sum
    --> ⊢ ∀ i ∈ words n, (α * ∑ x ∈ I, bq fun s t => (l x) (g (s :: t :: i))) ≤ β * ∑ x ∈ J, bq fun s t => (k x) (g (s :: t :: i))
    · exact fun w _ => bq_compare l k h _
    --> ⊢ ∀ i ∈ univ, (α * ∑ x ∈ I, Eo n fun w => (l x) (g (i :: w))) ≤ β * ∑ x ∈ J, Eo n fun w => (k x) (g (i :: w))
    · exact fun s _ => ih _
end compare

def tw (p : W) : M2 →ₗ[ℝ] ℝ where
  toFun X := (X * Aw p).trace
  map_add' := by simp [add_mul]
  map_smul' := by simp
def ent (i : Fin 2 × Fin 2) : M2 →ₗ[ℝ] ℝ where
  toFun X := X i.1 i.2
  map_add' := by simp
  map_smul' := by simp
lemma ent_eq (i X) : ent i X = X i.1 i.2 := rfl
lemma tw_eq (p X) : tw p X = (X * Aw p).trace := rfl
def fro (X : M2) : ℝ := ∑ i, ent i X ^ 2
lemma fro_nonneg (X) : 0 ≤ fro X := by unfold fro; /-> ⊢ 0 ≤ ∑ i, (ent i) X ^ 2 -/ positivity
lemma fro_eq (X) : fro X = X 0 0 ^ 2 + X 0 1 ^ 2 + X 1 0 ^ 2 + X 1 1 ^ 2 := by
  simp [fro, ent_eq, Fintype.sum_prod_type]; /-> ⊢ X 0 0 ^ 2 + X 0 1 ^ 2 + (X 1 0 ^ 2 + X 1 1 ^ 2) = X 0 0 ^ 2 + X 0 1 ^ 2 + X 1 0 ^ 2 + X 1 1 ^ 2 -/ ring
lemma tw_cons (s p X) : tw (s :: p) X = tw p (X * Am s) := by simp [tw, Aw, mul_assoc]
lemma tw_append (v p X) : tw (v ++ p) X = tw p (X * Aw v) := by simp [tw, Aw_append, mul_assoc]
lemma tw_snoc (s p X) : tw (p ++ [s]) X = tw p (Am s * X) := by
  simp [tw, Aw_append, Aw, ← mul_assoc]; /-> ⊢ Matrix.trace (X * Aw p * Am s) = (Am s * X * Aw p).trace -/ exact Matrix.trace_mul_cycle _ _ _

lemma gram (m : ℕ) (X : M2) : ∑ p ∈ words m, tw p X ^ 2 = fro X / 2
    + (2 * pp ^ 2 - 1) ^ m * (X 0 0 ^ 2 - X 0 1 ^ 2 - X 1 0 ^ 2 + X 1 1 ^ 2) / 2 + (-pp ^ 2) ^ m * (2 * X 0 0 * X 1 1) := by
  induction m generalizing X with
  --> ⊢ ∑ p ∈ words 0, (tw p) X ^ 2 = fro X / 2 + (2 * pp ^ 2 - 1) ^ 0 * … / 2 + (-pp ^ 2) ^ 0 * (2 * X 0 0 * X 1 1)
  | zero => simp [sum_zero_words, tw, Aw, fro_eq, Matrix.trace_fin_two]; /-> ⊢ (X 0 0 + X 1 1) ^ 2 = (X 0 0 ^ 2 + X 0 1 ^ 2 + X 1 0 ^ 2 + X 1 1 ^ 2) / 2 + … / 2 + 2 * X 0 0 * X 1 1 -/ ring
  | succ m ih =>
    --> ih : ∀ (X : M2), ∑ p ∈ words m, (tw p) X ^ 2 = fro X / 2 + (2 * pp ^ 2 - 1) ^ m * (X 0 0 ^ 2 - X 0 1 ^ 2 - X 1 0 ^ 2 + X 1 1 ^ 2) / 2 + (-pp ^ 2) ^ m * (2 * X 0 0 * X 1 1)
    --> ⊢ ∑ p ∈ words (m + 1), (tw p) X ^ 2 = fro X / 2 + (2 * pp ^ 2 - 1) ^ (m + 1) * … / 2 + (-pp ^ 2) ^ (m + 1) * (2 * X 0 0 * X 1 1)
    simp only [sum_cons_words, tw_cons, ih, pow_succ _ m]
    --> ⊢ ∑ x, (fro (X * Am x) / 2 + (2 * pp ^ 2 - 1) ^ m * ((X * Am x) 0 0 ^ 2 - (X * Am x) 0 1 ^ 2 - (X * Am x) 1 0 ^ 2 + (X * Am x) 1 1 ^ 2) / 2 + (-pp ^ 2) ^ m * (2 * (X * Am x) 0 0 * (X * Am x) 1 1)) = fro X / 2 + (2 * pp ^ 2 - 1) ^ m * (2 * pp ^ 2 - 1) * … / 2 + (-pp ^ 2) ^ m * -pp ^ 2 * (2 * X 0 0 * X 1 1)
    generalize (2 * pp ^ 2 - 1) ^ m = x; generalize (-pp ^ 2) ^ m = y
    --> x y : ℝ
    --> ⊢ ∑ x_1, (fro (X * Am x_1) / 2 + x * ((X * Am x_1) 0 0 ^ 2 - (X * Am x_1) 0 1 ^ 2 - (X * Am x_1) 1 0 ^ 2 + (X * Am x_1) 1 1 ^ 2) / 2 + y * (2 * (X * Am x_1) 0 0 * (X * Am x_1) 1 1)) = fro X / 2 + x * (2 * pp ^ 2 - 1) * … / 2 + y * -pp ^ 2 * (2 * X 0 0 * X 1 1)
    simp [fro_eq, Fin.sum_univ_three, Am, Matrix.mul_apply, mul_pow, qq_one]; ring

def Iso (η : ℝ) (m : ℕ) : Prop :=
  ∀ X, (1 / 2 - η) * fro X ≤ 1 * ∑ p ∈ words m, tw p X ^ 2 ∧ 1 * ∑ p ∈ words m, tw p X ^ 2 ≤ (1 / 2 + η) * fro X
lemma iso_ev {η : ℝ} (h : 0 < η) : ∃ m0, ∀ m ≥ m0, Iso η m := by
  rw [← Filter.eventually_atTop]
  --> ⊢ ∀ᶠ (x : ℕ) in Filter.atTop, Iso η x
  filter_upwards [lam1_to.eventually (Icc_mem_nhds (neg_lt_zero.2 h) h),
    lam2_to.eventually (Icc_mem_nhds (neg_lt_zero.2 (half_pos h)) (half_pos h))] with m ⟨a, b⟩ ⟨c, d⟩ X
  --> m : ℕ;  a : -η ≤ (2 * pp ^ 2 - 1) ^ m;  b : (2 * pp ^ 2 - 1) ^ m ≤ η;  c : -(η / 2) ≤ (-pp ^ 2) ^ m
  --> d : (-pp ^ 2) ^ m ≤ η / 2;  X : M2
  --> ⊢ (1 / 2 - η) * fro X ≤ 1 * ∑ p ∈ words m, (tw p) X ^ 2 ∧ 1 * ∑ p ∈ words m, (tw p) X ^ 2 ≤ (1 / 2 + η) * fro X
  rw [gram, fro_eq]
  have e : 0 ≤ X 0 0 ^ 2 + X 1 1 ^ 2 := by positivity
  have f : 0 ≤ X 0 1 ^ 2 + X 1 0 ^ 2 := by positivity
  have g := sq_nonneg (X 0 0 + X 1 1); have i := sq_nonneg (X 0 0 - X 1 1)
  --> g : 0 ≤ (X 0 0 + X 1 1) ^ 2;  i : 0 ≤ (X 0 0 - X 1 1) ^ 2  ⊢ (long)
  constructor
  --> ⊢ (1 / 2 - η) * (X 0 0 ^ 2 + X 0 1 ^ 2 + X 1 0 ^ 2 + X 1 1 ^ 2) ≤ 1 * ((X 0 0 ^ 2 + X 0 1 ^ 2 + X 1 0 ^ 2 + X 1 1 ^ 2) / 2 + (2 * pp ^ 2 - 1) ^ m * (X 0 0 ^ 2 - X 0 1 ^ 2 - X 1 0 ^ 2 + X 1 1 ^ 2) / 2 + (-pp ^ 2) ^ m * (2 * X 0 0 * X 1 1))
  · linarith [mul_le_mul_of_nonneg_left a e, mul_le_mul_of_nonneg_left b f, mul_le_mul_of_nonneg_left c g, mul_le_mul_of_nonneg_left d i, mul_nonneg h.le f]
  --> ⊢ 1 * ((X 0 0 ^ 2 + X 0 1 ^ 2 + X 1 0 ^ 2 + X 1 1 ^ 2) / 2 + (2 * pp ^ 2 - 1) ^ m * (X 0 0 ^ 2 - X 0 1 ^ 2 - X 1 0 ^ 2 + X 1 1 ^ 2) / 2 + (-pp ^ 2) ^ m * (2 * X 0 0 * X 1 1)) ≤ (1 / 2 + η) * (X 0 0 ^ 2 + X 0 1 ^ 2 + X 1 0 ^ 2 + X 1 1 ^ 2)
  · linarith [mul_le_mul_of_nonneg_left b e, mul_le_mul_of_nonneg_left a f, mul_le_mul_of_nonneg_left d g, mul_le_mul_of_nonneg_left c i, mul_nonneg h.le f]

lemma bq_ground (l : M2 →ₗ[ℝ] ℝ) (X Y : M2) (g : Fin 3 → Fin 3 → ℝ) :
    (bq fun s t => g s t + l (X * (Am s * Am t) * Y)) = bq g := by
  have k : ∀ Z : M2, Z = 0 → l (X * Z * Y) = 0 := by simp
  have := qq_def
  --> this : qq ^ 2 = deformation * pp ^ 2
  have h1 := k (Am 0 * Am 0) (by ext i j; /-> i j : Fin 2  ⊢ (Am 0 * Am 0) i j = 0 i j -/ fin_cases i <;> fin_cases j <;> simp [Am])
  --> h1 : l (X * (Am 0 * Am 0) * Y) = 0
  have h5 := k (Am 2 * Am 2) (by ext i j; /-> i j : Fin 2  ⊢ (Am 2 * Am 2) i j = 0 i j -/ fin_cases i <;> fin_cases j <;> simp [Am])
  --> h5 : l (X * (Am 2 * Am 2) * Y) = 0
  have h2 := k (Am 0 * Am 1 + Am 1 * Am 0) (by ext i j; fin_cases i <;> fin_cases j <;> simp [Am]; /-> ⊢ -(qq * pp) + pp * qq = 0 -/ ring)
  --> h2 : l (X * (Am 0 * Am 1 + Am 1 * Am 0) * Y) = 0
  have h4 := k (Am 1 * Am 2 + Am 2 * Am 1) (by ext i j; fin_cases i <;> fin_cases j <;> simp [Am]; /-> ⊢ pp * qq + -(qq * pp) = 0 -/ ring)
  --> h4 : l (X * (Am 1 * Am 2 + Am 2 * Am 1) * Y) = 0
  have h3 := k (Am 0 * Am 2 + deformation • (Am 1 * Am 1) + Am 2 * Am 0)
    (by ext i j; /-> i j : Fin 2  ⊢ (Am 0 * Am 2 + deformation • (Am 1 * Am 1) + Am 2 * Am 0) i j = 0 i j -/ fin_cases i <;> fin_cases j <;> simp [Am] <;> linarith)
  --> h3 : l (X * (Am 0 * Am 2 + deformation • (Am 1 * Am 1) + Am 2 * Am 0) * Y) = 0
  simp only [mul_add, add_mul, map_add, Matrix.mul_smul, Matrix.smul_mul, map_smul, smul_eq_mul] at h2 h3 h4
  --> h2 : l (X * (Am 0 * Am 1) * Y) + l (X * (Am 1 * Am 0) * Y) = 0
  --> h3 : l (X * (Am 0 * Am 2) * Y) + deformation * l (X * (Am 1 * Am 1) * Y) + l (X * (Am 2 * Am 0) * Y) = 0
  --> h4 : l (X * (Am 1 * Am 2) * Y) + l (X * (Am 2 * Am 1) * Y) = 0
  simp only [bq, h1, h5, eq_neg_of_add_eq_zero_right h2, eq_neg_of_add_eq_zero_right h3, eq_neg_of_add_eq_zero_right h4]
  ring
lemma Eo_ground (n : ℕ) (f : W → ℝ) (X : M2) : (Eo n fun w => f w + tw w X) = Eo n f := by
  induction n generalizing f X with
  --> ⊢ (Eo 0 fun w => f w + (tw w) X) = Eo 0 f
  | zero => rfl
  | succ n ih =>
    --> ih : ∀ (f : W → ℝ) (X : M2), (Eo n fun w => f w + (tw w) X) = Eo n f
    --> ⊢ (Eo (n + 1) fun w => f w + (tw w) X) = Eo (n + 1) f
    simp only [Eo, tw_cons, ih]
    --> ⊢ ((∑ x ∈ words n, bq fun s t => f (s :: t :: x) + (tw x) (X * Am s * Am t)) + ∑ x, Eo n fun w => f (x :: w)) = (∑ w ∈ words n, bq fun s t => f (s :: t :: w)) + ∑ x, Eo n fun w => f (x :: w)
    congr! 2 with w
    --> w : W;  a✝ : w ∈ words n
    --> ⊢ (bq fun s t => f (s :: t :: w) + (tw w) (X * Am s * Am t)) = bq fun s t => f (s :: t :: w)
    simpa [mul_assoc] using bq_ground (tw w) X 1 fun s t => f (s :: t :: w)
lemma Eo_zero (n : ℕ) : (Eo n fun _ => 0) = 0 := by induction n <;> simp [Eo, bq, *]

/-- A state without energy is fixed by four of its amplitudes. -/
def Rel {M : Type} [AddCommGroup M] [Module ℝ M] (N : Submodule ℝ M) (g : Fin 3 → Fin 3 → M) : Prop :=
  g 0 0 ∈ N ∧ g 0 1 + g 1 0 ∈ N ∧ g 0 2 + deformation • g 1 1 + g 2 0 ∈ N ∧ g 1 2 + g 2 1 ∈ N ∧ g 2 2 ∈ N
def four : Finset (Fin 3 × Fin 3) := {(1, 1), (1, 0), (1, 2), (0, 2)}
lemma rel_all {M : Type} [AddCommGroup M] [Module ℝ M] {N : Submodule ℝ M} {g : Fin 3 → Fin 3 → M}
    (h : Rel N g) (h1 : ∀ t, g 1 t ∈ N) (h2 : g 0 2 ∈ N) (s t) : g s t ∈ N := by
  obtain ⟨a, b, c, d, e⟩ := h
  --> a : g 0 0 ∈ N;  b : g 0 1 + g 1 0 ∈ N;  c : g 0 2 + deformation • g 1 1 + g 2 0 ∈ N
  --> d : g 1 2 + g 2 1 ∈ N;  e : g 2 2 ∈ N
  rw [N.add_mem_iff_left (h1 _)] at b
  --> b : g 0 1 ∈ N
  rw [N.add_mem_iff_right (h1 _)] at d
  --> d : g 2 1 ∈ N
  rw [N.add_mem_iff_right (N.add_mem h2 (N.smul_mem _ (h1 _)))] at c
  --> c : g 2 0 ∈ N
  fin_cases s <;> fin_cases t <;> first | assumption | exact h1 _
lemma kernel {M : Type} [AddCommGroup M] [Module ℝ M] (N : Submodule ℝ M) (k : ℕ) (g : W → M)
    (h : ∀ p w : W, p.length + w.length = k → Rel N fun s t => g (p ++ s :: t :: w))
    (h4 : ∀ x ∈ four, g (List.replicate k 1 ++ [x.1, x.2]) ∈ N) (w : W) (hw : w.length = k) (s t) :
    g (s :: t :: w) ∈ N := by
  induction k generalizing g w s t with
  | zero =>
    --> h : ∀ (p w : W), List.length p + List.length w = 0 → Rel N fun s t => g (p ++ s :: t :: w)
    --> h4 : ∀ x ∈ four, g (List.replicate 0 1 ++ [x.1, x.2]) ∈ N;  hw : List.length w = 0
    obtain rfl := List.length_eq_zero_iff.1 hw
    --> hw : [].length = 0  ⊢ g [s, t] ∈ N
    refine rel_all (h [] [] rfl) (fun t => h4 (1, t) ?_) (h4 (0, 2) (by decide)) s t
    --> ⊢ (1, t) ∈ four
    revert t; /-> ⊢ ∀ (t : Fin 3), (1, t) ∈ four -/ decide
  | succ k ih =>
    --> ih : ∀ (g : W → M), (∀ (p w : W), List.length p + List.length w = k → Rel N fun s t => g (p ++ s :: t :: w)) → (∀ x ∈ four, g (List.replicate k 1 ++ [x.1, x.2]) ∈ N) → ∀ (w : W), List.length w = k → ∀ (s t : Fin 3), g (s :: t :: w) ∈ N
    --> h : ∀ (p w : W), List.length p + List.length w = k + 1 → Rel N fun s t => g (p ++ s :: t :: w)
    --> h4 : ∀ x ∈ four, g (List.replicate (k + 1) 1 ++ [x.1, x.2]) ∈ N;  hw : List.length w = k + 1
    have h1 := ih (fun w => g (1 :: w)) (fun p w hp => h (1 :: p) w (by simp; omega)) h4
    --> h1 : ∀ (w : W), List.length w = k → ∀ (s t : Fin 3), g (1 :: s :: t :: w) ∈ N
    obtain _ | ⟨u, w⟩ := w
    --> hw : [].length = k + 1  ⊢ g [s, t] ∈ N
    · simp at hw
    --> u : Fin 3;  w : List (Fin 3);  hw : (u :: w).length = k + 1  ⊢ g (s :: t :: u :: w) ∈ N
    have hw' : w.length = k := by simpa using hw
    refine rel_all (h [] (u :: w) (by simpa using hw)) (fun t => h1 w hw' t u) ?_ s t
    --> ⊢ g ([] ++ 0 :: 2 :: u :: w) ∈ N
    have r := fun u => h [] (u :: w) (by simpa using hw)
    --> r : ∀ (u : Fin 3), Rel N fun s t => g ([] ++ s :: t :: u :: w)
    exact rel_all (h [0] w (by simp; omega)) (fun t => (N.add_mem_iff_left (h1 w hw' 0 t)).1 (r t).2.1) (r 2).1 2 u

lemma bq_le_Eo (p w : W) (f : W → ℝ) : (bq fun s t => f (p ++ s :: t :: w)) ≤ Eo (w.length + p.length + 1) f := by
  induction p generalizing f with
  | nil =>
    --> ⊢ (bq fun s t => f ([] ++ s :: t :: w)) ≤ Eo (List.length w + [].length + 1) f
    refine le_add_of_le_of_nonneg ?_ (sum_nonneg fun _ _ => Eo_nonneg _ _)
    --> ⊢ (bq fun s t => f ([] ++ s :: t :: w)) ≤ ∑ w ∈ words (List.length w + [].length), bq fun s t => f (s :: t :: w)
    exact single_le_sum (f := fun w => bq fun s t => f (s :: t :: w)) (fun _ _ => bq_nonneg _) (by simp)
  | cons a p ih =>
    --> a : Fin 3;  p : List (Fin 3)
    --> ih : ∀ (f : W → ℝ), (bq fun s t => f (p ++ s :: t :: w)) ≤ Eo (List.length w + p.length + 1) f
    --> ⊢ (bq fun s t => f (a :: p ++ s :: t :: w)) ≤ Eo (List.length w + (a :: p).length + 1) f
    rw [Eo]
    --> ⊢ … ≤ (∑ w ∈ words (List.length w + (a :: p).length), bq fun s t => f (s :: t :: w)) + ∑ s, Eo (List.length w + (a :: p).length) fun w => f (s :: w)
    refine le_add_of_nonneg_of_le (sum_nonneg fun _ _ => bq_nonneg _) ((ih fun w => f (a :: w)).trans ?_)
    --> ⊢ (Eo (List.length w + p.length + 1) fun w => f (a :: w)) ≤ …
    exact single_le_sum (f := fun a => Eo (w.length + p.length + 1) fun w => f (a :: w)) (fun _ _ => Eo_nonneg _ _) (mem_univ a)

lemma fit (k : ℕ) (y : Fin 3 × Fin 3 → ℝ) : ∃ X, ∀ x ∈ four, tw (List.replicate k 1 ++ [x.1, x.2]) X = y x := by
  have := pp_pos; have := qq_pos
  --> this✝ : 0 < pp;  this : 0 < qq
  induction k with
  | zero =>
    --> ⊢ ∃ X, ∀ x ∈ four, (tw (List.replicate 0 1 ++ [x.1, x.2])) X = y x
    use !![-y (0, 2) / qq ^ 2, y (1, 2) / (pp * qq); y (1, 0) / (pp * qq), y (1, 1) / pp ^ 2 + y (0, 2) / qq ^ 2]
    --> ⊢ ∀ x ∈ four, … !![-y (0, 2) / qq ^ 2, y (1, 2) / (pp * qq); y (1, 0) / (pp * qq), y (1, 1) / pp ^ 2 + y (0, 2) / qq ^ 2] = y x
    simp [four, tw, Aw, Am, Matrix.trace_fin_two]
    --> ⊢ -y (0, 2) / qq ^ 2 * (pp * pp) + (y (1, 1) / pp ^ 2 + y (0, 2) / qq ^ 2) * (pp * pp) = y (1, 1) ∧ y (1, 0) / (pp * qq) * (pp * qq) = y (1, 0) ∧ y (1, 2) / (pp * qq) * (pp * qq) = y (1, 2) ∧ -(-y (0, 2) / qq ^ 2 * (qq * qq)) = y (0, 2)
    refine ⟨?_, ?_, ?_, ?_⟩ <;> field_simp; /-> ⊢ -(y (0, 2) * pp ^ 2) + (qq ^ 2 * y (1, 1) + y (0, 2) * pp ^ 2) = qq ^ 2 * y (1, 1) -/ ring
  | succ k ih =>
    --> ih : ∃ X, ∀ x ∈ four, (tw (List.replicate k 1 ++ [x.1, x.2])) X = y x
    --> ⊢ ∃ X, ∀ x ∈ four, (tw (List.replicate (k + 1) 1 ++ [x.1, x.2])) X = y x
    obtain ⟨X, hX⟩ := ih
    --> X : M2;  hX : ∀ x ∈ four, (tw (List.replicate k 1 ++ [x.1, x.2])) X = y x
    use X * !![1 / pp, 0; 0, -1 / pp]
    --> ⊢ ∀ x ∈ four, (tw (List.replicate (k + 1) 1 ++ [x.1, x.2])) (X * !![1 / pp, 0; 0, -1 / pp]) = y x
    have : !![1 / pp, 0; 0, -1 / pp] * Am 1 = 1 := by
      ext i j; /-> i j : Fin 2  ⊢ (!![1 / pp, 0; 0, -1 / pp] * Am 1) i j = 1 i j -/ fin_cases i <;> fin_cases j <;> simp [Am, pp_pos.ne']
    simpa only [List.replicate_succ, List.cons_append, tw_cons, mul_assoc, this, mul_one] using hX

/-- An open chain of fixed length has a gap above its matrix product states. -/
lemma near_ground (k : ℕ) : ∃ C ≥ 0, ∀ f : W → ℝ, ∃ X, ∑ p ∈ words (k + 2), (f p + tw p X) ^ 2 ≤ C * Eo (k + 1) f := by
  let S := {f : W → ℝ // ∀ x ∈ four, f (List.replicate k 1 ++ [x.1, x.2]) = 0}
  let N : Submodule ℝ (S → ℝ) :=
    { carrier := {l | ∃ C, ∀ f : S, l f ^ 2 ≤ C * Eo (k + 1) f.1}
      zero_mem' := ⟨0, by simp⟩
      add_mem' := fun {a b} ⟨C, h⟩ ⟨D, h'⟩ => ⟨2 * C + 2 * D, fun f => by
        --> a b : S → ℝ;  x✝¹ : a ∈ {l | ∃ C, ∀ (f : S), l f ^ 2 ≤ C * Eo (k + 1) ↑f}
        --> x✝ : b ∈ {l | ∃ C, ∀ (f : S), l f ^ 2 ≤ C * Eo (k + 1) ↑f};  C : ℝ
        --> h : ∀ (f : S), a f ^ 2 ≤ C * Eo (k + 1) ↑f;  D : ℝ;  h' : ∀ (f : S), b f ^ 2 ≤ D * Eo (k + 1) ↑f
        --> f : S  ⊢ (a + b) f ^ 2 ≤ (2 * C + 2 * D) * Eo (k + 1) ↑f
        rw [Pi.add_apply]; /-> ⊢ (a f + b f) ^ 2 ≤ (2 * C + 2 * D) * Eo (k + 1) ↑f -/ linarith [h f, h' f, sq_nonneg (a f - b f)]⟩
      smul_mem' := fun c a ⟨C, h⟩ => ⟨c ^ 2 * C, fun f => by
        --> c : ℝ;  a : S → ℝ;  x✝ : a ∈ {l | ∃ C, ∀ (f : S), l f ^ 2 ≤ C * Eo (k + 1) ↑f};  C : ℝ
        --> h : ∀ (f : S), a f ^ 2 ≤ C * Eo (k + 1) ↑f;  f : S  ⊢ (c • a) f ^ 2 ≤ c ^ 2 * C * Eo (k + 1) ↑f
        rw [Pi.smul_apply, smul_eq_mul]; linarith [mul_le_mul_of_nonneg_left (h f) (sq_nonneg c)]⟩ }
  have key := kernel N k (fun w f => f.1 w) (fun p w hp => by
    --> p w : W;  hp : List.length p + List.length w = k  ⊢ Rel N fun s t f => ↑f (p ++ s :: t :: w)
    have b := fun f : S => bq_le_Eo p w f.1
    --> b : ∀ (f : S), (bq fun s t => ↑f (p ++ s :: t :: w)) ≤ Eo (List.length w + List.length p + 1) ↑f
    rw [add_comm w.length, hp] at b
    --> b : ∀ (f : S), (bq fun s t => ↑f (p ++ s :: t :: w)) ≤ Eo (k + 1) ↑f
    have d : (0 : ℝ) < 2 + deformation ^ 2 := by positivity
    have u : ∀ (g : Fin 3 → Fin 3 → ℝ) e, bq g ≤ e → g 0 0 ^ 2 ≤ 1 * e ∧ (g 0 1 + g 1 0) ^ 2 ≤ 2 * e ∧
        (g 0 2 + deformation * g 1 1 + g 2 0) ^ 2 ≤ (2 + deformation ^ 2) * e ∧ (g 1 2 + g 2 1) ^ 2 ≤ 2 * e ∧ g 2 2 ^ 2 ≤ 1 * e := by
      intro g e h
      --> g : Fin 3 → Fin 3 → ℝ;  e : ℝ;  h : bq g ≤ e
      rw [← div_le_iff₀' d]; unfold bq at h
      --> h : g 0 0 ^ 2 + (g 0 1 + g 1 0) ^ 2 / 2 + (g 0 2 + deformation * g 1 1 + g 2 0) ^ 2 / (2 + deformation ^ 2) + (g 1 2 + g 2 1) ^ 2 / 2 + g 2 2 ^ 2 ≤ e
      --> ⊢ g 0 0 ^ 2 ≤ 1 * e ∧ (g 0 1 + g 1 0) ^ 2 ≤ 2 * e ∧ … / (2 + deformation ^ 2) ≤ e ∧ …
      have := div_nonneg (sq_nonneg (g 0 2 + deformation * g 1 1 + g 2 0)) d.le
      --> this : 0 ≤ (g 0 2 + deformation * g 1 1 + g 2 0) ^ 2 / (2 + deformation ^ 2)
      refine ⟨?_, ?_, ?_, ?_, ?_⟩ <;> linarith [sq_nonneg (g 0 0), sq_nonneg (g 2 2), sq_nonneg (g 0 1 + g 1 0), sq_nonneg (g 1 2 + g 2 1)]
    have v := fun f => u _ _ (b f)
    --> v : ∀ (f : S), ↑f (p ++ 0 :: 0 :: w) ^ 2 ≤ 1 * Eo (k + 1) ↑f ∧ (↑f (p ++ 0 :: 1 :: w) + ↑f (p ++ 1 :: 0 :: w)) ^ 2 ≤ 2 * Eo (k + 1) ↑f ∧ (↑f (p ++ 0 :: 2 :: w) + deformation * ↑f (p ++ 1 :: 1 :: w) + ↑f (p ++ 2 :: 0 :: w)) ^ 2 ≤ (2 + deformation ^ 2) * Eo (k + 1) ↑f ∧ (↑f (p ++ 1 :: 2 :: w) + ↑f (p ++ 2 :: 1 :: w)) ^ 2 ≤ 2 * Eo (k + 1) ↑f ∧ ↑f (p ++ 2 :: 2 :: w) ^ 2 ≤ 1 * Eo (k + 1) ↑f
    exact ⟨⟨_, fun f => (v f).1⟩, ⟨_, fun f => (v f).2.1⟩, ⟨_, fun f => (v f).2.2.1⟩, ⟨_, fun f => (v f).2.2.2.1⟩, ⟨_, fun f => (v f).2.2.2.2⟩⟩)
    (fun x hx => ⟨0, fun f => by simp [f.2 x hx]⟩)
  --> key : ∀ (w : W), List.length w = k → ∀ (s t : Fin 3), (fun f => ↑f (s :: t :: w)) ∈ N
  have : ∀ w ∈ words (k + 2), ∃ C, ∀ f : S, f.1 w ^ 2 ≤ C * Eo (k + 1) f.1 := by
    rintro (_ | ⟨s, _ | ⟨t, w⟩⟩) hw <;> simp at hw
    --> s t : Fin 3;  w : List (Fin 3);  hw : w.length = k
    --> ⊢ ∃ C, ∀ (f : S), ↑f (s :: t :: w) ^ 2 ≤ C * Eo (k + 1) ↑f
    exact key w hw s t
  choose! C hC using this
  --> C : W → ℝ;  hC : ∀ w ∈ words (k + 2), ∀ (f : S), ↑f w ^ 2 ≤ C w * Eo (k + 1) ↑f
  refine ⟨|∑ w ∈ words (k + 2), C w|, abs_nonneg _, fun f => ?_⟩
  --> f : W → ℝ
  --> ⊢ ∃ X, ∑ p ∈ words (k + 2), (f p + (tw p) X) ^ 2 ≤ |∑ w ∈ words (k + 2), C w| * Eo (k + 1) f
  obtain ⟨X, hX⟩ := fit k fun x => -f (List.replicate k 1 ++ [x.1, x.2])
  --> X : M2
  --> hX : ∀ x ∈ four, (tw (List.replicate k 1 ++ [x.1, x.2])) X = -f (List.replicate k 1 ++ [x.1, x.2])
  refine ⟨X, le_trans ?_ (mul_le_mul_of_nonneg_right (le_abs_self _) (Eo_nonneg _ _))⟩
  --> ⊢ ∑ p ∈ words (k + 2), (f p + (tw p) X) ^ 2 ≤ (∑ w ∈ words (k + 2), C w) * Eo (k + 1) f
  rw [sum_mul, ← Eo_ground _ f X]
  --> ⊢ ∑ p ∈ words (k + 2), (f p + (tw p) X) ^ 2 ≤ ∑ i ∈ words (k + 2), C i * Eo (k + 1) fun w => f w + (tw w) X
  exact sum_le_sum fun w hw => hC w hw ⟨fun p => f p + tw p X, fun x hx => by simp [hX x hx]⟩

def lam (m : ℕ) : (W → ℝ) →ₗ[ℝ] M2 where
  toFun f := ∑ p ∈ words m, (2 * f p) • (Aw p).transpose
  map_add' := by simp [mul_add, add_smul, sum_add_distrib]
  map_smul' := by intro c f; /-> c : ℝ;  f : W → ℝ  ⊢ ∑ p ∈ words m, (2 * (c • f) p) • (Aw p)ᵀ = (RingHom.id ℝ) c • ∑ p ∈ words m, (2 * f p) • (Aw p)ᵀ -/ simp [smul_sum, smul_smul, mul_left_comm]
lemma lam_adj (m f X) : 2 * ∑ p ∈ words m, f p * tw p X = ∑ i, ent i (lam m f) * ent i X := by
  simp only [lam, LinearMap.coe_mk, AddHom.coe_mk, map_sum, sum_mul, mul_sum]
  --> ⊢ ∑ i ∈ words m, 2 * (f i * (tw i) X) = ∑ x, ∑ i ∈ words m, (ent x) ((2 * f i) • (Aw i)ᵀ) * (ent x) X
  rw [sum_comm]
  --> ⊢ ∑ i ∈ words m, 2 * (f i * (tw i) X) = ∑ y ∈ words m, ∑ x, (ent x) ((2 * f y) • (Aw y)ᵀ) * (ent x) X
  refine sum_congr rfl fun p _ => ?_
  --> p : W;  x✝ : p ∈ words m  ⊢ 2 * (f p * (tw p) X) = ∑ x, (ent x) ((2 * f p) • (Aw p)ᵀ) * (ent x) X
  simp [tw_eq, ent_eq, Fintype.sum_prod_type, Matrix.trace_fin_two, Matrix.mul_apply]; /-> ⊢ 2 * (f p * (X 0 0 * Aw p 0 0 + X 0 1 * Aw p 1 0 + (X 1 0 * Aw p 0 1 + X 1 1 * Aw p 1 1))) = 2 * f p * Aw p 0 0 * X 0 0 + 2 * f p * Aw p 1 0 * X 0 1 + (2 * f p * Aw p 0 1 * X 1 0 + 2 * f p * Aw p 1 1 * X 1 1) -/ ring
lemma lam_sq (m f X) (c : ℝ) : ∑ p ∈ words m, (c * f p - tw p X) ^ 2 =
    c ^ 2 * ∑ p ∈ words m, f p ^ 2 - c * ∑ i, ent i (lam m f) * ent i X + ∑ p ∈ words m, tw p X ^ 2 := by
  simp only [← lam_adj, mul_sum, ← sum_sub_distrib, ← sum_add_distrib]
  --> ⊢ … = ∑ x ∈ words m, (c ^ 2 * f x ^ 2 - c * (2 * (f x * (tw x) X)) + (tw x) X ^ 2)
  exact sum_congr rfl fun _ _ => by ring
lemma lam_le {η m} (h : Iso η m) (h0 : 0 < η) (f) : 1 * fro (lam m f) ≤ (2 + 4 * η) * ∑ p ∈ words m, f p ^ 2 := by
  have a := lam_sq m f (lam m f) (1 + 2 * η)
  --> a : ∑ p ∈ words m, ((1 + 2 * η) * f p - (tw p) ((lam m) f)) ^ 2 = (1 + 2 * η) ^ 2 * ∑ p ∈ words m, f p ^ 2 - (1 + 2 * η) * ∑ i, (ent i) ((lam m) f) * (ent i) ((lam m) f) + ∑ p ∈ words m, (tw p) ((lam m) f) ^ 2
  simp only [← sq] at a; rw [← fro] at a
  --> a : … = … - (1 + 2 * η) * fro ((lam m) f) + …
  have b : 0 ≤ ∑ p ∈ words m, ((1 + 2 * η) * f p - tw p (lam m f)) ^ 2 := by positivity
  have c := (h (lam m f)).2
  --> c : 1 * ∑ p ∈ words m, (tw p) ((lam m) f) ^ 2 ≤ (1 / 2 + η) * fro ((lam m) f)
  apply le_of_mul_le_mul_left (a := 1 + 2 * η) _ (by positivity)
  --> ⊢ (1 + 2 * η) * (1 * fro ((lam m) f)) ≤ (1 + 2 * η) * ((2 + 4 * η) * ∑ p ∈ words m, f p ^ 2)
  linarith
lemma lam_ge {η k} (h : Iso η (k + 2)) (h0 : 0 < η) (h1 : η < 1 / 2) : ∃ C ≥ 0, ∀ f,
    (2 - 4 * η) * (∑ p ∈ words (k + 2), f p ^ 2 - C * Eo (k + 1) f) ≤ fro (lam (k + 2) f) := by
  obtain ⟨C, hC, H⟩ := near_ground k
  --> C : ℝ;  hC : C ≥ 0
  --> H : ∀ (f : W → ℝ), ∃ X, ∑ p ∈ words (k + 2), (f p + (tw p) X) ^ 2 ≤ C * Eo (k + 1) f
  refine ⟨C, hC, fun f => ?_⟩
  --> f : W → ℝ
  obtain ⟨X, hX⟩ := H f
  --> X : M2;  hX : ∑ p ∈ words (k + 2), (f p + (tw p) X) ^ 2 ≤ C * Eo (k + 1) f
  have a := lam_sq (k + 2) f (-X) 1
  --> a : ∑ p ∈ words (k + 2), (1 * f p - (tw p) (-X)) ^ 2 = 1 ^ 2 * ∑ p ∈ words (k + 2), f p ^ 2 - 1 * ∑ i, (ent i) ((lam (k + 2)) f) * (ent i) (-X) + ∑ p ∈ words (k + 2), (tw p) (-X) ^ 2
  simp only [map_neg, one_mul, sub_neg_eq_add, neg_sq, mul_neg, sum_neg_distrib, one_pow] at a
  --> a : ∑ x ∈ words (k + 2), (f x + (tw x) X) ^ 2 = ∑ p ∈ words (k + 2), f p ^ 2 + ∑ x, (ent x) ((lam (k + 2)) f) * (ent x) X + ∑ x ∈ words (k + 2), (tw x) X ^ 2
  have c := (h X).1
  --> c : (1 / 2 - η) * fro X ≤ 1 * ∑ p ∈ words (k + 2), (tw p) X ^ 2
  have d : ∑ p ∈ words (k + 2), f p ^ 2 - C * Eo (k + 1) f ≤ -∑ i, ent i (lam (k + 2) f) * ent i X - (1 / 2 - η) * fro X := by linarith
  refine (mul_le_mul_of_nonneg_left d (by linarith)).trans ?_
  --> ⊢ (2 - 4 * η) * (-∑ i, (ent i) ((lam (k + 2)) f) * (ent i) X - (1 / 2 - η) * fro X) ≤ fro ((lam (k + 2)) f)
  simp only [fro, mul_sum, ← sum_neg_distrib, ← sum_sub_distrib]
  --> ⊢ ∑ i, (2 - 4 * η) * (-((ent i) ((lam (k + 2)) f) * (ent i) X) - (1 / 2 - η) * (ent i) X ^ 2) ≤ ∑ i, (ent i) ((lam (k + 2)) f) ^ 2
  exact sum_le_sum fun i _ => by linarith [sq_nonneg (ent i (lam (k + 2) f) + (1 - 2 * η) * ent i X)]
lemma lam_near {η m} (h : Iso η m) (f) :
    ∑ p ∈ words m, (f p - tw p (lam m f)) ^ 2 ≤ ∑ p ∈ words m, f p ^ 2 - (1 / 2 - η) * fro (lam m f) := by
  have a := lam_sq m f (lam m f) 1
  --> a : ∑ p ∈ words m, (1 * f p - (tw p) ((lam m) f)) ^ 2 = 1 ^ 2 * ∑ p ∈ words m, f p ^ 2 - 1 * ∑ i, (ent i) ((lam m) f) * (ent i) ((lam m) f) + ∑ p ∈ words m, (tw p) ((lam m) f) ^ 2
  simp only [← sq, one_mul] at a; rw [← fro] at a
  --> a : ∑ x ∈ words m, (f x - (tw x) ((lam m) f)) ^ 2 = 1 ^ 2 * ∑ p ∈ words m, f p ^ 2 - fro ((lam m) f) + …
  linarith [(h (lam m f)).2]

/-! A local excitation of the infinite chain replaces `n + 1` of the matrices by `Φ`. -/
def NN (n : ℕ) (Φ : W → M2) : ℝ := ∑ w ∈ words (n + 1), fro (Φ w)
def OV (n : ℕ) (Φ : W → M2) : ℝ := ∑ w ∈ words (n + 1), ∑ i, ent i (Aw w) * ent i (Φ w)
def EI (n : ℕ) (Φ : W → M2) : ℝ := ∑ i, Eo n fun w => ent i (Φ w)
def EB (n : ℕ) (Φ : W → M2) : ℝ := ∑ w ∈ words n,
  ((∑ i, bq fun s t => ent i (Am s * Φ (t :: w))) + ∑ i, bq fun s t => ent i (Φ (w ++ [s]) * Am t))
def BulkGap (γ : ℝ) : Prop := ∀ n Φ, OV n Φ = 0 → γ * NN n Φ ≤ EI n Φ + EB n Φ

/-! A ring cut into a stretch of `m + 1` sites and the other `n + 1`. -/
def RN (m n : ℕ) (F : W → W → ℝ) : ℝ := ∑ w ∈ words (n + 1), ∑ p ∈ words (m + 1), F p w ^ 2
def RS (m n : ℕ) (F : W → W → ℝ) : ℝ := ∑ w ∈ words (n + 1), Eo m fun p => F p w
def RI (m n : ℕ) (F : W → W → ℝ) : ℝ := ∑ p ∈ words (m + 1), Eo n fun w => F p w
def RB (m n : ℕ) (F : W → W → ℝ) : ℝ := ∑ w ∈ words n,
  ((∑ p ∈ words m, bq fun s t => F (p ++ [s]) (t :: w)) + ∑ p ∈ words m, bq fun s t => F (t :: p) (w ++ [s]))

lemma RB_near (m n : ℕ) (F G : W → W → ℝ) (θ : ℝ) (h0 : 0 ≤ θ) :
    θ * (1 - θ) * RB m n G ≤ θ * RB m n F + 2 * RN m n fun p w => F p w - G p w := by
  have a : (RN m n fun p w => F p w - G p w) = ∑ w ∈ words n, ∑ p ∈ words m, ∑ s, ∑ t, (F (p ++ [s]) (t :: w) - G (p ++ [s]) (t :: w)) ^ 2 := by
    rw [RN, sum_cons_words]; simp only [sum_snoc_words, Fin.sum_univ_three, sum_add_distrib]; ring
  have b : (RN m n fun p w => F p w - G p w) = ∑ w ∈ words n, ∑ p ∈ words m, ∑ s, ∑ t, (F (t :: p) (w ++ [s]) - G (t :: p) (w ++ [s])) ^ 2 := by
    rw [RN, sum_snoc_words]; /-> ⊢ ∑ s, ∑ w ∈ words n, ∑ p ∈ words (m + 1), (F p (w ++ [s]) - G p (w ++ [s])) ^ 2 = … -/ simp only [sum_cons_words, Fin.sum_univ_three, sum_add_distrib]
  rw [two_mul]; nth_rw 1 [a]; rw [b]
  --> ⊢ θ * (1 - θ) * RB m n G ≤ θ * RB m n F + (∑ w ∈ words n, ∑ p ∈ words m, ∑ s, ∑ t, (F (p ++ [s]) (t :: w) - G (p ++ [s]) (t :: w)) ^ 2 + ∑ w ∈ words n, ∑ p ∈ words m, ∑ s, ∑ t, (F (t :: p) (w ++ [s]) - G (t :: p) (w ++ [s])) ^ 2)
  simp only [RB, mul_sum (words _), ← sum_add_distrib (s := words _)]
  --> ⊢ ∑ x ∈ words n, ∑ i ∈ words m, θ * (1 - θ) * ((bq fun s t => G (i ++ [s]) (t :: x)) + bq fun s t => G (t :: i) (x ++ [s])) ≤ ∑ x ∈ words n, ∑ x_1 ∈ words m, (θ * ((bq fun s t => F (x_1 ++ [s]) (t :: x)) + bq fun s t => F (t :: x_1) (x ++ [s])) + (∑ s, ∑ t, (F (x_1 ++ [s]) (t :: x) - G (x_1 ++ [s]) (t :: x)) ^ 2 + ∑ s, ∑ t, (F (t :: x_1) (x ++ [s]) - G (t :: x_1) (x ++ [s])) ^ 2))
  refine sum_le_sum fun w _ => sum_le_sum fun p _ => ?_
  --> w : W;  x✝¹ : w ∈ words n;  p : W;  x✝ : p ∈ words m
  --> ⊢ θ * (1 - θ) * ((bq fun s t => G (p ++ [s]) (t :: w)) + bq fun s t => G (t :: p) (w ++ [s])) ≤ θ * ((bq fun s t => F (p ++ [s]) (t :: w)) + bq fun s t => F (t :: p) (w ++ [s])) + (∑ s, ∑ t, (F (p ++ [s]) (t :: w) - G (p ++ [s]) (t :: w)) ^ 2 + ∑ s, ∑ t, (F (t :: p) (w ++ [s]) - G (t :: p) (w ++ [s])) ^ 2)
  linarith [bq_near (fun s t => F (p ++ [s]) (t :: w)) (fun s t => G (p ++ [s]) (t :: w)) θ h0,
    bq_near (fun s t => F (t :: p) (w ++ [s])) (fun s t => G (t :: p) (w ++ [s])) θ h0]

/-- A state of a ring with a quiet stretch can be cut open there. -/
lemma cut_ring {γ γ' : ℝ} (H : BulkGap γ) (h0 : 0 ≤ γ) (h : γ' < γ) : ∃ m, ∃ ε > 0, ∀ n F, RN m n F = 1 → RS m n F ≤ ε →
    OV n (fun w => lam (m + 1) fun p => F p w) = 0 → γ' ≤ RI m n F + RB m n F := by
  obtain ⟨θ, hθ, t0, t1⟩ : ∃ θ : ℝ, γ' < (1 - θ) * (1 / 2 - θ ^ 2) * (γ * ((2 - 4 * θ ^ 2) * (1 - θ ^ 2))) - 10 * θ ∧ θ ∈ Set.Ioo 0 (1 / 2) := by
    refine (Filter.Eventually.and (f := nhdsWithin 0 (Set.Ioi 0)) (nhdsWithin_le_nhds ?_) (Ioo_mem_nhdsGT (by norm_num))).exists
    --> ⊢ {x | γ' < (1 - x) * (1 / 2 - x ^ 2) * (γ * ((2 - 4 * x ^ 2) * (1 - x ^ 2))) - 10 * x} ∈ nhds 0
    exact ContinuousAt.eventually_lt (by fun_prop) (by fun_prop) (by linarith)
  have e0 : 0 < θ ^ 2 := by positivity
  have e1 : θ ^ 2 < 1 / 2 := by nlinarith
  obtain ⟨k, hk⟩ := iso_ev e0
  --> k : ℕ;  hk : ∀ m ≥ k, Iso (θ ^ 2) m
  have I2 := hk (k + 2) (by omega)
  --> I2 : Iso (θ ^ 2) (k + 2)
  obtain ⟨C, C0, hC⟩ := lam_ge I2 e0 e1
  --> C : ℝ;  C0 : C ≥ 0
  --> hC : ∀ (f : W → ℝ), (2 - 4 * θ ^ 2) * (∑ p ∈ words (k + 2), f p ^ 2 - C * Eo (k + 1) f) ≤ fro ((lam (k + 2)) f)
  refine ⟨k + 1, θ ^ 2 / (C + 1), by positivity, fun n F hN hS hO => ?_⟩
  --> n : ℕ;  F : W → W → ℝ;  hN : RN (k + 1) n F = 1;  hS : RS (k + 1) n F ≤ θ ^ 2 / (C + 1)
  --> hO : (OV n fun w => (lam (k + 1 + 1)) fun p => F p w) = 0  ⊢ γ' ≤ RI (k + 1) n F + RB (k + 1) n F
  have g := H n _ hO
  --> g : (γ * NN n fun w => (lam (k + 1 + 1)) fun p => F p w) ≤ (EI n fun w => (lam (k + 1 + 1)) fun p => F p w) + EB n fun w => (lam (k + 1 + 1)) fun p => F p w
  set Φ := fun w => lam (k + 1 + 1) fun p => F p w
  have s : C * RS (k + 1) n F ≤ θ ^ 2 := by
    rw [le_div_iff₀ (by positivity)] at hS
    --> hS : RS (k + 1) n F * (C + 1) ≤ θ ^ 2
    have : 0 ≤ RS (k + 1) n F := sum_nonneg fun _ _ => Eo_nonneg _ _
    linarith
  have a : (2 - 4 * θ ^ 2) * (1 - θ ^ 2) ≤ NN n Φ := by
    refine le_trans (mul_le_mul_of_nonneg_left (by linarith : _ ≤ RN (k + 1) n F - C * RS (k + 1) n F) (by linarith)) ?_
    --> ⊢ (2 - 4 * θ ^ 2) * (RN (k + 1) n F - C * RS (k + 1) n F) ≤ NN n Φ
    rw [RN, RS, mul_sum, ← sum_sub_distrib, mul_sum]
    --> ⊢ ∑ i ∈ words (n + 1), (2 - 4 * θ ^ 2) * (∑ p ∈ words (k + 1 + 1), F p i ^ 2 - C * Eo (k + 1) fun p => F p i) ≤ NN n Φ
    exact sum_le_sum fun w _ => hC _
  have b : (RN (k + 1) n fun p w => F p w - tw p (Φ w)) ≤ RN (k + 1) n F - (1 / 2 - θ ^ 2) * NN n Φ := by
    rw [RN, RN, NN, mul_sum, ← sum_sub_distrib]
    --> ⊢ ∑ w ∈ words (n + 1), ∑ p ∈ words (k + 1 + 1), (F p w - (tw p) (Φ w)) ^ 2 ≤ ∑ x ∈ words (n + 1), (∑ p ∈ words (k + 1 + 1), F p x ^ 2 - (1 / 2 - θ ^ 2) * fro (Φ x))
    exact sum_le_sum fun w _ => lam_near I2 _
  have b' : (RN (k + 1) n fun p w => F p w - tw p (Φ w)) ≤ 5 * θ ^ 2 := by
    have := mul_le_mul_of_nonneg_left a (sub_pos.2 e1).le
    --> this : (1 / 2 - θ ^ 2) * ((2 - 4 * θ ^ 2) * (1 - θ ^ 2)) ≤ (1 / 2 - θ ^ 2) * NN n Φ
    linarith [mul_pos (mul_pos e0 e0) (sub_pos.2 e1), mul_pos e0 e0]
  have c : 1 * EI n Φ ≤ (2 + 4 * θ ^ 2) * RI (k + 1) n F :=
    Eo_compare (fun i => ent i ∘ₗ lam (k + 2)) (fun p => LinearMap.proj p) (lam_le I2 e0) n fun w p => F p w
  have d : (1 / 2 - θ ^ 2) * EB n Φ ≤ 1 * RB (k + 1) n fun p w => tw p (Φ w) := by
    rw [EB, RB, mul_sum, mul_sum]
    --> ⊢ ∑ i ∈ words n, (1 / 2 - θ ^ 2) * ((∑ i_1, bq fun s t => (ent i_1) (Am s * Φ (t :: i))) + ∑ i_1, bq fun s t => (ent i_1) (Φ (i ++ [s]) * Am t)) ≤ ∑ i ∈ words n, 1 * ((∑ p ∈ words (k + 1), bq fun s t => (tw (p ++ [s])) (Φ (t :: i))) + ∑ p ∈ words (k + 1), bq fun s t => (tw (t :: p)) (Φ (i ++ [s])))
    refine sum_le_sum fun w _ => ?_
    --> w : W;  x✝ : w ∈ words n
    --> ⊢ (1 / 2 - θ ^ 2) * ((∑ i, bq fun s t => (ent i) (Am s * Φ (t :: w))) + ∑ i, bq fun s t => (ent i) (Φ (w ++ [s]) * Am t)) ≤ 1 * ((∑ p ∈ words (k + 1), bq fun s t => (tw (p ++ [s])) (Φ (t :: w))) + ∑ p ∈ words (k + 1), bq fun s t => (tw (t :: p)) (Φ (w ++ [s])))
    simp only [tw_snoc, tw_cons, mul_add]
    --> ⊢ (((1 / 2 - θ ^ 2) * ∑ i, …) + (1 / 2 - θ ^ 2) * …) ≤ (1 * ∑ x ∈ words (k + 1), bq fun s t => (tw x) (Am s * Φ (t :: w))) + 1 * ∑ x ∈ words (k + 1), bq fun s t => (tw x) (Φ (w ++ [s]) * Am t)
    apply add_le_add <;> exact bq_compare ent tw (fun X => (hk (k + 1) (by omega) X).1) _
  have e := RB_near (k + 1) n F (fun p w => tw p (Φ w)) θ t0.le
  --> e : (θ * (1 - θ) * RB (k + 1) n fun p w => (tw p) (Φ w)) ≤ θ * RB (k + 1) n F + 2 * RN (k + 1) n fun p w => F p w - (tw p) (Φ w)
  have e' : (1 - θ) * (RB (k + 1) n fun p w => tw p (Φ w)) ≤ RB (k + 1) n F + 10 * θ :=
    le_of_mul_le_mul_left (by linarith) t0
  have r : 0 ≤ RI (k + 1) n F := sum_nonneg fun _ _ => Eo_nonneg _ _
  have c' : (1 / 2 - θ ^ 2) * EI n Φ ≤ RI (k + 1) n F := by
    linarith [mul_le_mul_of_nonneg_left c (sub_pos.2 e1).le, mul_nonneg (mul_pos e0 e0).le r]
  have g' := mul_le_mul_of_nonneg_left ((mul_le_mul_of_nonneg_left a h0).trans g) (sub_pos.2 e1).le
  --> g' : (1 / 2 - θ ^ 2) * (γ * ((2 - 4 * θ ^ 2) * (1 - θ ^ 2))) ≤ (1 / 2 - θ ^ 2) * (EI n Φ + EB n Φ)
  rw [mul_add] at g'
  --> g' : (1 / 2 - θ ^ 2) * (γ * ((2 - 4 * θ ^ 2) * (1 - θ ^ 2))) ≤ (1 / 2 - θ ^ 2) * EI n Φ + (1 / 2 - θ ^ 2) * EB n Φ
  linarith [mul_le_mul_of_nonneg_left (g'.trans (add_le_add c' d)) (by linarith : 0 ≤ 1 - θ), mul_nonneg t0.le r]

/-- A local excitation can be closed into a ring. -/
lemma close_ring {η m} (h : Iso η m) (h' : Iso η (m + 1)) (n Φ) :
    RS m n (fun p w => tw p (Φ w)) + RI m n (fun p w => tw p (Φ w)) + RB m n (fun p w => tw p (Φ w)) ≤ (1 / 2 + η) * (EI n Φ + EB n Φ)
    ∧ (1 / 2 - η) * NN n Φ ≤ RN m n fun p w => tw p (Φ w) := by
  constructor
  --> ⊢ (((RS m n fun p w => (tw p) (Φ w)) + RI m n fun p w => (tw p) (Φ w)) + RB m n fun p w => (tw p) (Φ w)) ≤ (1 / 2 + η) * (EI n Φ + EB n Φ)
  · have a : RS m n (fun p w => tw p (Φ w)) = 0 := sum_eq_zero fun w _ => by
      --> w : W;  x✝ : w ∈ words (n + 1)  ⊢ (Eo m fun p => (fun p w => (tw p) (Φ w)) p w) = 0
      simpa [Eo_zero] using Eo_ground m (fun _ => 0) (Φ w)
    have b : 1 * RI m n (fun p w => tw p (Φ w)) ≤ (1 / 2 + η) * EI n Φ := Eo_compare tw ent (fun X => (h' X).2) n Φ
    have d : 1 * RB m n (fun p w => tw p (Φ w)) ≤ (1 / 2 + η) * EB n Φ := by
      rw [EB, RB, mul_sum, mul_sum]
      --> ⊢ ∑ i ∈ words n, 1 * ((∑ p ∈ words m, bq fun s t => (tw (p ++ [s])) (Φ (t :: i))) + ∑ p ∈ words m, bq fun s t => (tw (t :: p)) (Φ (i ++ [s]))) ≤ ∑ i ∈ words n, (1 / 2 + η) * ((∑ i_1, bq fun s t => (ent i_1) (Am s * Φ (t :: i))) + ∑ i_1, bq fun s t => (ent i_1) (Φ (i ++ [s]) * Am t))
      refine sum_le_sum fun w _ => ?_
      --> w : W;  x✝ : w ∈ words n
      --> ⊢ 1 * ((∑ p ∈ words m, bq fun s t => (tw (p ++ [s])) (Φ (t :: w))) + ∑ p ∈ words m, bq fun s t => (tw (t :: p)) (Φ (w ++ [s]))) ≤ (1 / 2 + η) * ((∑ i, bq fun s t => (ent i) (Am s * Φ (t :: w))) + ∑ i, bq fun s t => (ent i) (Φ (w ++ [s]) * Am t))
      simp only [tw_snoc, tw_cons, mul_add]
      --> ⊢ ((1 * ∑ x ∈ words m, bq fun s t => (tw x) (Am s * Φ (t :: w))) + 1 * ∑ x ∈ words m, bq fun s t => (tw x) (Φ (w ++ [s]) * Am t)) ≤ ((1 / 2 + η) * ∑ i, …) + (1 / 2 + η) * …
      apply add_le_add <;> exact bq_compare tw ent (fun X => (h X).2) _
    linarith
  --> ⊢ (1 / 2 - η) * NN n Φ ≤ RN m n fun p w => (tw p) (Φ w)
  · rw [NN, mul_sum]
    --> ⊢ ∑ i ∈ words (n + 1), (1 / 2 - η) * fro (Φ i) ≤ RN m n fun p w => (tw p) (Φ w)
    exact sum_le_sum fun w _ => by simpa using (h' (Φ w)).1

lemma energy_shift (n Φ) (c : ℝ) :
    EI n (fun w => Φ w + c • Aw w) + EB n (fun w => Φ w + c • Aw w) = EI n Φ + EB n Φ := by
  unfold EI EB
  --> ⊢ (∑ i, Eo n fun w => (ent i) ((fun w => Φ w + c • Aw w) w)) + ∑ w ∈ words n, ((∑ i, bq fun s t => (ent i) (Am s * (fun w => Φ w + c • Aw w) (t :: w))) + ∑ i, bq fun s t => (ent i) ((fun w => Φ w + c • Aw w) (w ++ [s]) * Am t)) = (∑ i, Eo n fun w => (ent i) (Φ w)) + ∑ w ∈ words n, ((∑ i, bq fun s t => (ent i) (Am s * Φ (t :: w))) + ∑ i, bq fun s t => (ent i) (Φ (w ++ [s]) * Am t))
  congr! 2 with i _ w
  --> i : Fin 2 × Fin 2;  a✝ : i ∈ univ
  --> ⊢ (Eo n fun w => (ent i) ((fun w => Φ w + c • Aw w) w)) = Eo n fun w => (ent i) (Φ w)
  · rw [← Eo_ground n (fun w => ent i (Φ w)) (Matrix.single i.2 i.1 c)]
    --> ⊢ … = Eo n fun w => (ent i) (Φ w) + (tw w) (Matrix.single i.2 i.1 c)
    simp [ent_eq, tw_eq, Matrix.trace_single_mul]
  --> w : W;  a✝ : w ∈ words n
  --> ⊢ ((∑ i, bq fun s t => (ent i) (Am s * (fun w => Φ w + c • Aw w) (t :: w))) + ∑ i, bq fun s t => (ent i) ((fun w => Φ w + c • Aw w) (w ++ [s]) * Am t)) = (∑ i, bq fun s t => (ent i) (Am s * Φ (t :: w))) + ∑ i, bq fun s t => (ent i) (Φ (w ++ [s]) * Am t)
  · congr! 2 with i _ i
    --> i : Fin 2 × Fin 2;  a✝ : i ∈ univ
    --> ⊢ (bq fun s t => (ent i) (Am s * (fun w => Φ w + c • Aw w) (t :: w))) = bq fun s t => (ent i) (Am s * Φ (t :: w))
    · rw [← bq_ground (c • ent i) 1 (Aw w) fun s t => ent i (Am s * Φ (t :: w))]
      --> ⊢ … = bq fun s t => (ent i) (Am s * Φ (t :: w)) + (c • ent i) (1 * (Am s * Am t) * Aw w)
      simp [mul_add, Aw, mul_assoc]
    --> i : Fin 2 × Fin 2;  a✝ : i ∈ univ
    --> ⊢ (bq fun s t => (ent i) ((fun w => Φ w + c • Aw w) (w ++ [s]) * Am t)) = bq fun s t => (ent i) (Φ (w ++ [s]) * Am t)
    · rw [← bq_ground (c • ent i) (Aw w) 1 fun s t => ent i (Φ (w ++ [s]) * Am t)]
      --> ⊢ … = bq fun s t => (ent i) (Φ (w ++ [s]) * Am t) + (c • ent i) (Aw w * (Am s * Am t) * 1)
      simp [add_mul, Aw, Aw_append, mul_assoc]

lemma NN_Aw (n) : NN n Aw = 2 := by
  unfold NN; generalize n + 1 = k
  --> k : ℕ  ⊢ ∑ w ∈ words k, fro (Aw w) = 2
  induction k with
  --> ⊢ ∑ w ∈ words 0, fro (Aw w) = 2
  | zero => simp [sum_zero_words, Aw, fro_eq]; /-> ⊢ 1 + 1 = 2 -/ norm_num
  | succ k ih =>
    --> ih : ∑ w ∈ words k, fro (Aw w) = 2  ⊢ ∑ w ∈ words (k + 1), fro (Aw w) = 2
    rw [sum_cons_words, sum_comm, ← ih]
    --> ⊢ ∑ y ∈ words k, ∑ x, fro (Aw (x :: y)) = ∑ w ∈ words k, fro (Aw w)
    refine sum_congr rfl fun w _ => ?_
    --> w : W;  x✝ : w ∈ words k  ⊢ ∑ x, fro (Aw (x :: w)) = fro (Aw w)
    simp only [Aw, fro_eq, Matrix.mul_apply]
    --> ⊢ ∑ x, ((∑ j, Am x 0 j * Aw w j 0) ^ 2 + (∑ j, Am x 0 j * Aw w j 1) ^ 2 + (∑ j, Am x 1 j * Aw w j 0) ^ 2 + (∑ j, Am x 1 j * Aw w j 1) ^ 2) = Aw w 0 0 ^ 2 + Aw w 0 1 ^ 2 + Aw w 1 0 ^ 2 + Aw w 1 1 ^ 2
    simp [Fin.sum_univ_three, Am, mul_pow, qq_one]; /-> ⊢ (1 - pp ^ 2) * Aw w 1 0 ^ 2 + (1 - pp ^ 2) * Aw w 1 1 ^ 2 + (pp ^ 2 * Aw w 0 0 ^ 2 + pp ^ 2 * Aw w 0 1 ^ 2 + pp ^ 2 * Aw w 1 0 ^ 2 + pp ^ 2 * Aw w 1 1 ^ 2) + ((1 - pp ^ 2) * Aw w 0 0 ^ 2 + (1 - pp ^ 2) * Aw w 0 1 ^ 2) = … -/ ring
end AK
end

/-! ## The gap of large rings is the gap of the infinite chain -/
noncomputable section
namespace AK
open Finset Function

def bset (L i j : ℕ) (f : W → ℝ) : ℝ := (∑ w ∈ words L, bq fun s t => f ((w.set i s).set j t)) / 9

lemma bset_open (n : ℕ) (f : W → ℝ) : ∑ i ∈ range n, bset (n + 1) i (i + 1) f = Eo n f := by
  induction n generalizing f with
  --> ⊢ ∑ i ∈ range 0, bset (0 + 1) i (i + 1) f = Eo 0 f
  | zero => rfl
  | succ n ih =>
    --> ih : ∀ (f : W → ℝ), ∑ i ∈ range n, bset (n + 1) i (i + 1) f = Eo n f
    --> ⊢ ∑ i ∈ range (n + 1), bset (n + 1 + 1) i (i + 1) f = Eo (n + 1) f
    rw [sum_range_succ', Eo, add_comm]; congr 1
    --> ⊢ bset (n + 1 + 1) 0 (0 + 1) f = ∑ w ∈ words n, bq fun s t => f (s :: t :: w)
    · simp [bset, sum_cons_words]; /-> ⊢ 3 * (3 * ∑ w ∈ words n, bq fun s t => f (s :: t :: w)) / 9 = ∑ w ∈ words n, bq fun s t => f (s :: t :: w) -/ ring
    --> ⊢ ∑ k ∈ range n, bset (n + 1 + 1) (k + 1) (k + 1 + 1) f = ∑ s, Eo n fun w => f (s :: w)
    · simp only [← ih]; rw [sum_comm]
      --> ⊢ … = ∑ y ∈ range n, ∑ x, bset (n + 1) y (y + 1) fun w => f (x :: w)
      refine sum_congr rfl fun i _ => ?_
      --> i : ℕ;  x✝ : i ∈ range n
      --> ⊢ bset (n + 1 + 1) (i + 1) (i + 1 + 1) f = ∑ x, bset (n + 1) i (i + 1) fun w => f (x :: w)
      rw [bset, sum_cons_words, sum_div]; /-> ⊢ ∑ i_1, (∑ w ∈ words (n + 1), bq fun s t => f (((i_1 :: w).set (i + 1) s).set (i + 1 + 1) t)) / 9 = … -/ simp [bset]

lemma bset_ring (m n : ℕ) (f : W → ℝ) (F : W → W → ℝ)
    (h : ∀ p w : W, p.length = m + 1 → w.length = n + 1 → f (p ++ w) = F p w) {L} (hL : L = n + 1 + (m + 1)) :
    ∑ i ∈ range m, bset L i (i + 1) f = RS m n F ∧
    ∑ i ∈ range (m + 1 + n), bset L i (i + 1) f + bset L (m + 1 + n) 0 f = RS m n F + RI m n F + RB m n F := by
  subst hL
  --> ⊢ ∑ i ∈ range m, bset (n + 1 + (m + 1)) i (i + 1) f = RS m n F ∧ ∑ i ∈ range (m + 1 + n), bset (n + 1 + (m + 1)) i (i + 1) f + bset (n + 1 + (m + 1)) (m + 1 + n) 0 f = RS m n F + RI m n F + RB m n F
  have a : ∑ i ∈ range m, bset (n + 1 + (m + 1)) i (i + 1) f = RS m n F := by
    simp only [RS, ← bset_open]; rw [sum_comm]
    --> ⊢ … = ∑ y ∈ range m, ∑ x ∈ words (n + 1), bset (m + 1) y (y + 1) fun p => F p x
    refine sum_congr rfl fun i hi => ?_
    --> i : ℕ;  hi : i ∈ range m
    --> ⊢ bset (n + 1 + (m + 1)) i (i + 1) f = ∑ x ∈ words (n + 1), bset (m + 1) i (i + 1) fun p => F p x
    rw [bset, sum_append_words, sum_comm, sum_div]; unfold bset
    --> ⊢ ∑ i_1 ∈ words (n + 1), (∑ x ∈ words (m + 1), bq fun s t => f ((List.set (x ++ i_1) i s).set (i + 1) t)) / 9 = ∑ x ∈ words (n + 1), (∑ w ∈ words (m + 1), bq fun s t => (fun p => F p x) ((List.set w i s).set (i + 1) t)) / 9
    congr! 6 with w hw p hp s t
    --> w : W;  hw : w ∈ words (n + 1);  p : W;  hp : p ∈ words (m + 1);  s t : Fin 3
    --> ⊢ f ((List.set (p ++ w) i s).set (i + 1) t) = (fun p => F p w) ((List.set p i s).set (i + 1) t)
    simp only [mem_words, mem_range] at hw hp hi
    --> hw : List.length w = n + 1;  hp : List.length p = m + 1;  hi : i < m
    rw [List.set_append_left _ _ (by omega), List.set_append_left _ _ (by simp; omega), h] <;> simpa
  have b : ∑ i ∈ range n, bset (n + 1 + (m + 1)) (m + 1 + i) (m + 1 + i + 1) f = RI m n F := by
    simp only [RI, ← bset_open]; rw [sum_comm]
    --> ⊢ … = ∑ y ∈ range n, ∑ x ∈ words (m + 1), bset (n + 1) y (y + 1) fun w => F x w
    refine sum_congr rfl fun i hi => ?_
    --> i : ℕ;  hi : i ∈ range n  ⊢ … = ∑ x ∈ words (m + 1), bset (n + 1) i (i + 1) fun w => F x w
    rw [bset, sum_append_words, sum_div]; unfold bset
    --> ⊢ ∑ i_1 ∈ words (m + 1), (∑ w ∈ words (n + 1), bq fun s t => f ((List.set (i_1 ++ w) (m + 1 + i) s).set (m + 1 + i + 1) t)) / 9 = ∑ x ∈ words (m + 1), (∑ w ∈ words (n + 1), bq fun s t => (fun w => F x w) ((List.set w i s).set (i + 1) t)) / 9
    congr! 6 with p hp w hw s t
    --> p : W;  hp : p ∈ words (m + 1);  w : W;  hw : w ∈ words (n + 1);  s t : Fin 3
    --> ⊢ f ((List.set (p ++ w) (m + 1 + i) s).set (m + 1 + i + 1) t) = (fun w => F p w) ((List.set w i s).set (i + 1) t)
    simp only [mem_words, mem_range] at hw hp hi
    --> hw : List.length w = n + 1;  hp : List.length p = m + 1;  hi : i < n
    rw [List.set_append_right _ _ (by omega), List.set_append_right _ _ (by omega), h _ _ hp (by simpa)]
    --> ⊢ F p ((List.set w (m + 1 + i - List.length p) s).set (m + 1 + i + 1 - List.length p) t) = …
    congr <;> omega
  have c : bset (n + 1 + (m + 1)) m (m + 1) f = ∑ w ∈ words n, ∑ p ∈ words m, bq fun s t => F (p ++ [s]) (t :: w) := by
    rw [bset, sum_append_words, sum_snoc_words, sum_comm (s := words n)]; simp only [sum_cons_words]
    --> ⊢ (∑ x, ∑ x_1 ∈ words m, ∑ s, ∑ w ∈ words n, bq fun s_1 t => f ((List.set (x_1 ++ [x] ++ s :: w) m s_1).set (m + 1) t)) / 9 = ∑ y ∈ words m, ∑ x ∈ words n, bq fun s t => F (y ++ [s]) (t :: x)
    trans (∑ _a : Fin 3, ∑ p ∈ words m, ∑ _b : Fin 3, ∑ w ∈ words n, bq fun s t => F (p ++ [s]) (t :: w)) / 9
    --> ⊢ … = (∑ _a, ∑ p ∈ words m, ∑ _b, ∑ w ∈ words n, bq fun s t => F (p ++ [s]) (t :: w)) / 9
    · congr! 8 with a _ p hp b _ w hw s t
      --> a : Fin 3;  a✝¹ : a ∈ univ;  p : W;  hp : p ∈ words m;  b : Fin 3;  a✝ : b ∈ univ;  w : W
      --> hw : w ∈ words n;  s t : Fin 3
      --> ⊢ f ((List.set (p ++ [a] ++ b :: w) m s).set (m + 1) t) = F (p ++ [s]) (t :: w)
      simp only [mem_words] at hw hp
      --> hw : List.length w = n;  hp : List.length p = m
      rw [← h _ _ (by simpa) (by simpa)]; subst hp; simp
    --> ⊢ (∑ _a, ∑ p ∈ words m, ∑ _b, ∑ w ∈ words n, bq fun s t => F (p ++ [s]) (t :: w)) / 9 = …
    · simp [← mul_sum]; /-> ⊢ 3 * (3 * ∑ i ∈ words m, ∑ w ∈ words n, bq fun s t => F (i ++ [s]) (t :: w)) / 9 = ∑ i ∈ words m, ∑ w ∈ words n, bq fun s t => F (i ++ [s]) (t :: w) -/ ring
  have d : bset (n + 1 + (m + 1)) (m + 1 + n) 0 f = ∑ w ∈ words n, ∑ p ∈ words m, bq fun s t => F (t :: p) (w ++ [s]) := by
    rw [bset, sum_append_words, sum_cons_words, sum_comm (s := words n)]; simp only [sum_snoc_words]
    --> ⊢ (∑ x, ∑ x_1 ∈ words m, ∑ s, ∑ w ∈ words n, bq fun s_1 t => f ((List.set (x :: x_1 ++ (w ++ [s])) (m + 1 + n) s_1).set 0 t)) / 9 = ∑ y ∈ words m, ∑ x ∈ words n, bq fun s t => F (t :: y) (x ++ [s])
    trans (∑ _a : Fin 3, ∑ p ∈ words m, ∑ _b : Fin 3, ∑ w ∈ words n, bq fun s t => F (t :: p) (w ++ [s])) / 9
    --> ⊢ … = (∑ _a, ∑ p ∈ words m, ∑ _b, ∑ w ∈ words n, bq fun s t => F (t :: p) (w ++ [s])) / 9
    · congr! 8 with a _ p hp b _ w hw s t
      --> a : Fin 3;  a✝¹ : a ∈ univ;  p : W;  hp : p ∈ words m;  b : Fin 3;  a✝ : b ∈ univ;  w : W
      --> hw : w ∈ words n;  s t : Fin 3
      --> ⊢ f ((List.set (a :: p ++ (w ++ [b])) (m + 1 + n) s).set 0 t) = F (t :: p) (w ++ [s])
      simp only [mem_words] at hw hp
      --> hw : List.length w = n;  hp : List.length p = m
      rw [← h _ _ (by simpa) (by simpa), List.set_append_right _ _ (by simp; omega)]; subst hp hw; simp
    --> ⊢ (∑ _a, ∑ p ∈ words m, ∑ _b, ∑ w ∈ words n, bq fun s t => F (t :: p) (w ++ [s])) / 9 = …
    · simp [← mul_sum]; /-> ⊢ 3 * (3 * ∑ i ∈ words m, ∑ w ∈ words n, bq fun s t => F (t :: i) (w ++ [s])) / 9 = ∑ i ∈ words m, ∑ w ∈ words n, bq fun s t => F (t :: i) (w ++ [s]) -/ ring
  refine ⟨a, ?_⟩
  --> ⊢ ∑ i ∈ range (m + 1 + n), bset (n + 1 + (m + 1)) i (i + 1) f + bset (n + 1 + (m + 1)) (m + 1 + n) 0 f = RS m n F + RI m n F + RB m n F
  rw [sum_range_add, sum_range_succ, a, b, c, d, RB, sum_add_distrib]; /-> ⊢ ((RS m n F + ∑ w ∈ words n, ∑ p ∈ words m, bq fun s t => F (p ++ [s]) (t :: w)) + RI m n F + ∑ w ∈ words n, ∑ p ∈ words m, bq fun s t => F (t :: p) (w ++ [s])) = RS m n F + RI m n F + ((∑ x ∈ words n, ∑ p ∈ words m, bq fun s t => F (p ++ [s]) (t :: x)) + ∑ x ∈ words n, ∑ p ∈ words m, bq fun s t => F (t :: p) (x ++ [s])) -/ ring

variable {L : ℕ} [NeZero L]
def cfg (x : ZMod L) (w : W) : ZMod L → Fin 3 := fun z => w.getD (z - x).val 0
def wrd (x : ZMod L) (σ : ZMod L → Fin 3) : W := (List.range L).map fun i : ℕ => σ (x + i)
lemma wrd_cfg (x : ZMod L) (w : W) (h : w.length = L) : wrd x (cfg x w) = w := by
  refine List.ext_getElem (by simp [wrd, h]) fun i _ hi => ?_
  --> i : ℕ;  x✝ : i < List.length (wrd x (cfg x w));  hi : i < List.length w
  --> ⊢ (wrd x (cfg x w))[i] = w[i]
  simp [wrd, cfg, Nat.mod_eq_of_lt (h ▸ hi), hi]
lemma sum_cfg (x : ZMod L) (g : (ZMod L → Fin 3) → ℝ) : ∑ σ, g σ = ∑ w ∈ words L, g (cfg x w) := by
  symm
  --> ⊢ ∑ w ∈ words L, g (cfg x w) = ∑ σ, g σ
  refine sum_nbij' (cfg x) (wrd x) (by simp) (by simp [wrd]) (fun w h => wrd_cfg x w (by simpa using h)) (fun σ _ => ?_) (by simp)
  --> σ : ZMod L → Fin 3;  x✝ : σ ∈ univ  ⊢ cfg x (wrd x σ) = σ
  ext1 z; /-> z : ZMod L  ⊢ cfg x (wrd x σ) z = σ z -/ simp [cfg, wrd, ZMod.val_lt]
lemma update_cfg (x : ZMod L) (w : W) (h : w.length = L) (i : ℕ) (hi : i < L) (s) :
    update (cfg x w) (x + i) s = cfg x (w.set i s) := by
  ext1 z
  --> z : ZMod L  ⊢ update (cfg x w) (x + ↑i) s z = cfg x (List.set w i s) z
  by_cases e : z = x + i
  --> e : z = x + ↑i
  · simp [e, cfg, Nat.mod_eq_of_lt hi, h, hi]
  --> e : ¬z = x + ↑i
  · have : i ≠ (z - x).val := by rintro rfl; /-> hi : (z - x).val < L;  e : ¬z = x + ↑(z - x).val  ⊢ False -/ simp at e
    simp [e, cfg, this]

def bond (ψ : (ZMod L → Fin 3) → ℝ) (x y : ZMod L) : ℝ := (∑ σ, bq fun s t => ψ (update (update σ x s) y t)) / 9
lemma bond_nonneg (ψ) (x y : ZMod L) : 0 ≤ bond ψ x y := div_nonneg (sum_nonneg fun _ _ => bq_nonneg _) (by norm_num)
lemma bond_cfg (ψ : (ZMod L → Fin 3) → ℝ) (x : ZMod L) (i j : ℕ) (hi : i < L) (hj : j < L) :
    bond ψ (x + i) (x + j) = bset L i j fun w => ψ (cfg x w) := by
  rw [bond, sum_cfg x, bset]
  --> ⊢ (∑ w ∈ words L, bq fun s t => ψ (update (update (cfg x w) (x + ↑i) s) (x + ↑j) t)) / 9 = (∑ w ∈ words L, bq fun s t => ψ (cfg x ((List.set w i s).set j t))) / 9
  congr! 6 with w hw s t
  --> w : W;  hw : w ∈ words L;  s t : Fin 3
  --> ⊢ update (update (cfg x w) (x + ↑i) s) (x + ↑j) t = cfg x ((List.set w i s).set j t)
  rw [update_cfg _ _ (by simpa using hw) _ hi, update_cfg _ _ (by simpa using hw) _ hj]

lemma sum_update (x : ZMod L) (g : (ZMod L → Fin 3) → ℝ) : ∑ σ, ∑ s, g (update σ x s) = 3 * ∑ σ, g σ := by
  have : Involutive fun p : (ZMod L → Fin 3) × Fin 3 => (update p.1 x p.2, p.1 x) := fun p => by simp
  have := this.bijective.sum_comp fun p => g p.1
  --> this : ∑ i, g (update i.1 x i.2, i.1 x).1 = ∑ i, g i.1
  simpa [Fintype.sum_prod_type, mul_sum] using this

lemma mean_projector (v : Matrix (Fin 3) (Fin 3) ℝ) {x y : ZMod L} (h : x ≠ y) (ψ) :
    mean (projector v x y) ψ = (∑ σ, (∑ s, ∑ t, v s t * ψ (update (update σ x s) y t)) ^ 2 / ∑ i, ∑ j, v i j ^ 2) / 9 := by
  have a : ∀ σ, (projector v x y *ᵥ ψ) σ = v (σ x) (σ y) / (∑ i, ∑ j, v i j ^ 2) * ∑ s, ∑ t, v s t * ψ (update (update σ x s) y t) := by
    intro σ
    --> σ : ZMod L → Fin 3
    simp only [Matrix.mulVec, dotProduct, projector, Matrix.of_apply, ite_mul, zero_mul]
    --> ⊢ (∑ i, if ∀ (z : ZMod L), z ≠ x → z ≠ y → σ z = i z then (v (σ x) (σ y) * v (i x) (i y) / ∑ i, ∑ j, v i j ^ 2) * ψ i else 0) = …
    generalize ∑ i, ∑ j, v i j ^ 2 = c
    --> c : ℝ  ⊢ (∑ i, if … then v (σ x) (σ y) * v (i x) (i y) / c * ψ i else 0) = v (σ x) (σ y) / c * …
    rw [← sum_filter, ← Fintype.sum_prod_type', mul_sum]
    --> ⊢ ∑ a with ∀ (z : ZMod L), z ≠ x → z ≠ y → σ z = a z, v (σ x) (σ y) * v (a x) (a y) / c * ψ a = ∑ i, v (σ x) (σ y) / c * (v i.1 i.2 * ψ (update (update σ x i.1) y i.2))
    symm
    --> ⊢ … = ∑ a with ∀ (z : ZMod L), z ≠ x → z ≠ y → σ z = a z, v (σ x) (σ y) * v (a x) (a y) / c * ψ a
    refine sum_nbij' (fun p => update (update σ x p.1) y p.2) (fun τ => (τ x, τ y)) ?_ (by simp) (by simp [h]) ?_ ?_
    --> ⊢ ∀ a ∈ univ, update (update σ x a.1) y a.2 ∈ {a | ∀ (z : ZMod L), z ≠ x → z ≠ y → σ z = a z}
    · simp +contextual
    --> ⊢ ∀ a ∈ {a | ∀ (z : ZMod L), z ≠ x → z ≠ y → σ z = a z}, update (update σ x (a x, a y).1) y (a x, a y).2 = a
    · intro τ hτ; ext1 z
      --> τ : ZMod L → Fin 3;  hτ : τ ∈ {a | ∀ (z : ZMod L), z ≠ x → z ≠ y → σ z = a z};  z : ZMod L
      --> ⊢ update (update σ x (τ x, τ y).1) y (τ x, τ y).2 z = τ z
      simp only [mem_filter, mem_univ, true_and] at hτ
      --> hτ : ∀ (z : ZMod L), z ≠ x → z ≠ y → σ z = τ z
      by_cases z = y <;> by_cases z = x <;> simp_all
    --> ⊢ ∀ a ∈ univ, v (σ x) (σ y) / c * (v a.1 a.2 * ψ (update (update σ x a.1) y a.2)) = v (σ x) (σ y) * v (update (update σ x a.1) y a.2 x) (update (update σ x a.1) y a.2 y) / c * ψ (update (update σ x a.1) y a.2)
    · intro p _; simp [h]; /-> p : Fin 3 × Fin 3;  a✝ : p ∈ univ  ⊢ v (σ x) (σ y) / c * (v p.1 p.2 * ψ (update (update σ x p.1) y p.2)) = v (σ x) (σ y) * v p.1 p.2 / c * ψ (update (update σ x p.1) y p.2) -/ ring
  have b : ∀ (σ : ZMod L → Fin 3) a b s t, update (update (update (update σ x a) y b) x s) y t = update (update σ x s) y t := by
    intro σ a b s t; rw [update_comm h.symm]; /-> σ : ZMod L → Fin 3;  a b s t : Fin 3  ⊢ update (update (update (update σ x a) x s) y b) y t = update (update σ x s) y t -/ simp
  rw [eq_div_iff (by norm_num), mul_comm, show (9 : ℝ) = 3 * 3 by norm_num, mul_assoc, mean, dotProduct, ← sum_update y, ← sum_update x]
  --> ⊢ ∑ σ, ∑ s, ∑ s_1, ψ (update (update σ x s) y s_1) * (projector v x y *ᵥ ψ) (update (update σ x s) y s_1) = ∑ σ, …
  refine sum_congr rfl fun σ _ => ?_
  --> σ : ZMod L → Fin 3;  x✝ : σ ∈ univ
  --> ⊢ ∑ s, ∑ s_1, ψ (update (update σ x s) y s_1) * (projector v x y *ᵥ ψ) (update (update σ x s) y s_1) = (∑ s, ∑ t, v s t * ψ (update (update σ x s) y t)) ^ 2 / ∑ i, ∑ j, v i j ^ 2
  simp only [a, b, update_self, update_of_ne h]
  --> ⊢ ∑ x_1, ∑ x_2, ψ (update (update σ x x_1) y x_2) * ((v x_1 x_2 / ∑ i, ∑ j, v i j ^ 2) * ∑ x_3, ∑ x_4, v x_3 x_4 * ψ (update (update σ x x_3) y x_4)) = (∑ x_1, ∑ x_2, v x_1 x_2 * ψ (update (update σ x x_1) y x_2)) ^ 2 / ∑ i, ∑ j, v i j ^ 2
  generalize ∑ i, ∑ j, v i j ^ 2 = c
  --> c : ℝ  ⊢ ∑ x_1, ∑ x_2, ψ (update (update σ x x_1) y x_2) * (v x_1 x_2 / c * …) = … / c
  simp only [Fin.sum_univ_three]; ring

lemma mean_eq (hL : 2 ≤ L) (ψ) : mean (hamiltonian L) ψ = ∑ x, bond ψ x (x + 1) := by
  have : Fact (1 < L) := ⟨hL⟩
  have : mean (hamiltonian L) ψ = ∑ x : ZMod L, ∑ k, mean (projector (pairState k) x (x + 1)) ψ := by
    simp only [mean, hamiltonian, Matrix.sum_mulVec, dotProduct_sum]
  rw [this]
  --> ⊢ ∑ x, ∑ k, mean (projector (pairState k) x (x + 1)) ψ = ∑ x, bond ψ x (x + 1)
  refine sum_congr rfl fun x _ => ?_
  --> x : ZMod L;  x✝ : x ∈ univ  ⊢ ∑ k, mean (projector (pairState k) x (x + 1)) ψ = bond ψ x (x + 1)
  simp only [mean_projector _ (by simp : x ≠ x + 1)]
  --> ⊢ ∑ x_1, (∑ σ, (∑ s, ∑ t, pairState x_1 s t * ψ (update (update σ x s) (x + 1) t)) ^ 2 / ∑ i, ∑ j, pairState x_1 i j ^ 2) / 9 = bond ψ x (x + 1)
  rw [← sum_div, sum_comm, bond]
  --> ⊢ (∑ y, ∑ x_1, (∑ s, ∑ t, pairState x_1 s t * ψ (update (update y x s) (x + 1) t)) ^ 2 / ∑ i, ∑ j, pairState x_1 i j ^ 2) / 9 = (∑ σ, bq fun s t => ψ (update (update σ x s) (x + 1) t)) / 9
  congr! 2 with σ
  --> σ : ZMod L → Fin 3;  a✝ : σ ∈ univ
  --> ⊢ ∑ x_1, (∑ s, ∑ t, pairState x_1 s t * ψ (update (update σ x s) (x + 1) t)) ^ 2 / ∑ i, ∑ j, pairState x_1 i j ^ 2 = …
  simp [Fin.sum_univ_five, Fin.sum_univ_three, pairState, bq]; ring

lemma ring_split {m n : ℕ} (hL : L = n + 1 + (m + 1)) (x : ZMod L) (ψ : (ZMod L → Fin 3) → ℝ) (F : W → W → ℝ)
    (h : ∀ p w : W, p.length = m + 1 → w.length = n + 1 → ψ (cfg x (p ++ w)) = F p w) :
    ∑ σ, ψ σ ^ 2 = RN m n F ∧ ∑ i ∈ range m, bond ψ (x + i) (x + i + 1) = RS m n F ∧
    mean (hamiltonian L) ψ = RS m n F + RI m n F + RB m n F := by
  obtain ⟨a, b⟩ := bset_ring m n (fun w => ψ (cfg x w)) F h hL
  --> a : (∑ i ∈ range m, bset L i (i + 1) fun w => ψ (cfg x w)) = RS m n F
  --> b : ((∑ i ∈ range (m + 1 + n), bset L i (i + 1) fun w => ψ (cfg x w)) + bset L (m + 1 + n) 0 fun w => ψ (cfg x w)) = RS m n F + RI m n F + RB m n F
  have c : ∀ k < L, ∑ i ∈ range k, bond ψ (x + i) (x + i + 1) = ∑ i ∈ range k, bset L i (i + 1) fun w => ψ (cfg x w) := by
    refine fun k hk => sum_congr rfl fun i hi => ?_
    --> k : ℕ;  hk : k < L;  i : ℕ;  hi : i ∈ range k
    --> ⊢ bond ψ (x + ↑i) (x + ↑i + 1) = bset L i (i + 1) fun w => ψ (cfg x w)
    rw [mem_range] at hi
    --> hi : i < k
    rw [← bond_cfg _ _ _ _ (by omega) (by omega)]; /-> ⊢ bond ψ (x + ↑i) (x + ↑i + 1) = bond ψ (x + ↑i) (x + ↑(i + 1)) -/ simp [add_assoc]
  refine ⟨?_, by rw [c _ (by omega), a], ?_⟩
  --> ⊢ ∑ σ, ψ σ ^ 2 = RN m n F
  · rw [sum_cfg x, show words L = words (n + 1 + (m + 1)) by rw [hL], sum_append_words, sum_comm]
    --> ⊢ ∑ y ∈ words (n + 1), ∑ x_1 ∈ words (m + 1), ψ (cfg x (x_1 ++ y)) ^ 2 = RN m n F
    exact sum_congr rfl fun w hw => sum_congr rfl fun p hp => by rw [h _ _ (mem_words.1 hp) (mem_words.1 hw)]
  --> ⊢ mean (hamiltonian L) ψ = RS m n F + RI m n F + RB m n F
  · have : ∑ y, bond ψ y (y + 1) = ∑ i ∈ range L, bond ψ (x + i) (x + i + 1) := by
      symm
      --> ⊢ ∑ i ∈ range L, bond ψ (x + ↑i) (x + ↑i + 1) = ∑ y, bond ψ y (y + 1)
      refine sum_nbij' (fun i => x + i) (fun y => (y - x).val) (by simp) (by simp [ZMod.val_lt]) ?_ (by simp) (by simp)
      --> ⊢ ∀ a ∈ range L, (x + ↑a - x).val = a
      intro i hi; /-> i : ℕ;  hi : i ∈ range L  ⊢ (x + ↑i - x).val = i -/ simpa using Nat.mod_eq_of_lt (mem_range.1 hi)
    have e : L = m + 1 + n + 1 := by omega
    rw [mean_eq (by omega), this, show range L = range (m + 1 + n + 1) by rw [e], sum_range_succ, c _ (by omega), ← b,
      ← bond_cfg _ _ _ _ (by omega) (by omega), add_assoc x, ← Nat.cast_add_one, ← e]
    --> ⊢ (∑ i ∈ range (m + 1 + n), bset L i (i + 1) fun w => ψ (cfg x w)) + bond ψ (x + ↑(m + 1 + n)) (x + ↑L) = (∑ i ∈ range (m + 1 + n), bset L i (i + 1) fun w => ψ (cfg x w)) + bond ψ (x + ↑(m + 1 + n)) (x + ↑0)
    simp

lemma mean_nonneg (hL : 2 ≤ L) (ψ) : 0 ≤ mean (hamiltonian L) ψ := by
  rw [mean_eq hL]; /-> ⊢ 0 ≤ ∑ x, bond ψ x (x + 1) -/ exact sum_nonneg fun _ _ => bond_nonneg _ _ _

lemma normalise {B : Type} [Fintype B] (H : Matrix B B ℝ) (ψ : B → ℝ) (h : 0 < ∑ s, ψ s ^ 2) :
    ∃ c : ℝ, IsState (c • ψ) ∧ mean H (c • ψ) = mean H ψ / ∑ s, ψ s ^ 2 := by
  have e : (√(∑ s, ψ s ^ 2))⁻¹ ^ 2 = (∑ s, ψ s ^ 2)⁻¹ := by rw [inv_pow, Real.sq_sqrt h.le]
  refine ⟨(√(∑ s, ψ s ^ 2))⁻¹, ?_, ?_⟩
  --> ⊢ IsState ((√(∑ s, ψ s ^ 2))⁻¹ • ψ)
  · simp only [IsState, Pi.smul_apply, smul_eq_mul, mul_pow, ← mul_sum, e]; /-> ⊢ (∑ s, ψ s ^ 2)⁻¹ * ∑ i, ψ i ^ 2 = 1 -/ field_simp
  --> ⊢ mean H ((√(∑ s, ψ s ^ 2))⁻¹ • ψ) = mean H ψ / ∑ s, ψ s ^ 2
  · simp only [mean, Matrix.mulVec_smul, smul_dotProduct, dotProduct_smul, smul_eq_mul, div_eq_mul_inv, ← e]; /-> ⊢ (√(∑ s, ψ s ^ 2))⁻¹ * ((√(∑ s, ψ s ^ 2))⁻¹ * ψ ⬝ᵥ H *ᵥ ψ) = ψ ⬝ᵥ H *ᵥ ψ * (√(∑ s, ψ s ^ 2))⁻¹ ^ 2 -/ ring

def closed (L m : ℕ) (Φ : W → M2) (σ : ZMod L → Fin 3) : ℝ := tw ((wrd 0 σ).take (m + 1)) (Φ ((wrd 0 σ).drop (m + 1)))
lemma closed_spec {η m n} (hL : L = n + 1 + (m + 1)) (h : ∀ k ≥ m, Iso η k) (Φ) :
    mean (hamiltonian L) (closed L m Φ) ≤ (1 / 2 + η) * (EI n Φ + EB n Φ) ∧ (1 / 2 - η) * NN n Φ ≤ ∑ σ, closed L m Φ σ ^ 2 := by
  obtain ⟨a, -, b⟩ := ring_split hL 0 (closed L m Φ) (fun p w => tw p (Φ w)) fun p w hp hw => by
    --> p w : W;  hp : List.length p = m + 1;  hw : List.length w = n + 1
    --> ⊢ closed L m Φ (cfg 0 (p ++ w)) = (tw p) (Φ w)
    rw [closed, wrd_cfg _ _ (by simp; omega), ← hp]; /-> ⊢ (tw (List.take (List.length p) (p ++ w))) (Φ (List.drop (List.length p) (p ++ w))) = (tw p) (Φ w) -/ simp
  --> a : ∑ σ, closed L m Φ σ ^ 2 = RN m n fun p w => (tw p) (Φ w)
  --> b : mean (hamiltonian L) (closed L m Φ) = ((RS m n fun p w => (tw p) (Φ w)) + RI m n fun p w => (tw p) (Φ w)) + RB m n fun p w => (tw p) (Φ w)
  rw [a, b]; /-> ⊢ (((RS m n fun p w => (tw p) (Φ w)) + RI m n fun p w => (tw p) (Φ w)) + RB m n fun p w => (tw p) (Φ w)) ≤ (1 / 2 + η) * (EI n Φ + EB n Φ) ∧ (1 / 2 - η) * NN n Φ ≤ RN m n fun p w => (tw p) (Φ w) -/ exact close_ring (h _ le_rfl) (h _ (by omega)) n Φ
lemma closed_ground {η m n} (hL : L = n + 1 + (m + 1)) (h : ∀ k ≥ m, Iso η k) (h1 : η < 1 / 2) :
    0 < ∑ σ, closed L m Aw σ ^ 2 ∧ ∃ c : ℝ, IsGroundState (hamiltonian L) (c • closed L m Aw) ∧ mean (hamiltonian L) (c • closed L m Aw) = 0 := by
  obtain ⟨a, b⟩ := closed_spec hL h Aw
  --> a : mean (hamiltonian L) (closed L m Aw) ≤ (1 / 2 + η) * (EI n Aw + EB n Aw)
  --> b : (1 / 2 - η) * NN n Aw ≤ ∑ σ, closed L m Aw σ ^ 2
  have : EI n Aw + EB n Aw = 0 := by
    have := energy_shift n (fun _ => 0) 1
    --> this : ((EI n fun w => 0 + 1 • Aw w) + EB n fun w => 0 + 1 • Aw w) = (EI n fun x => 0) + EB n fun x => 0
    simp only [one_smul, zero_add] at this
    --> this : ((EI n fun w => Aw w) + EB n fun w => Aw w) = (EI n fun x => 0) + EB n fun x => 0
    rw [this]; /-> ⊢ ((EI n fun x => 0) + EB n fun x => 0) = 0 -/ simp [EI, EB, Eo_zero, bq]
  rw [this, mul_zero] at a; rw [NN_Aw] at b
  --> a : mean (hamiltonian L) (closed L m Aw) ≤ 0;  b : (1 / 2 - η) * 2 ≤ ∑ σ, closed L m Aw σ ^ 2
  have p : 0 < ∑ σ, closed L m Aw σ ^ 2 := by linarith
  obtain ⟨c, s, e⟩ := normalise (hamiltonian L) _ p
  --> c : ℝ;  s : IsState (c • closed L m Aw)
  --> e : mean (hamiltonian L) (c • closed L m Aw) = mean (hamiltonian L) (closed L m Aw) / ∑ s, closed L m Aw s ^ 2
  rw [le_antisymm a (mean_nonneg (by omega) _), zero_div] at e
  --> e : mean (hamiltonian L) (c • closed L m Aw) = 0
  exact ⟨p, c, ⟨s, fun φ _ => e ▸ mean_nonneg (by omega) φ⟩, e⟩

lemma bq_mix (g g' : Fin 3 → Fin 3 → ℝ) (h : bq g = 0) (a b : ℝ) : (bq fun s t => a * g s t + b * g' s t) = b ^ 2 * bq g' := by
  unfold bq at h
  --> h : g 0 0 ^ 2 + (g 0 1 + g 1 0) ^ 2 / 2 + (g 0 2 + deformation * g 1 1 + g 2 0) ^ 2 / (2 + deformation ^ 2) + (g 1 2 + g 2 1) ^ 2 / 2 + g 2 2 ^ 2 = 0
  repeat rw [add_eq_zero_iff_of_nonneg (by positivity) (by positivity)] at h
  --> h : (((g 0 0 ^ 2 = 0 ∧ (g 0 1 + g 1 0) ^ 2 / 2 = 0) ∧ … = 0) ∧ (g 1 2 + g 2 1) ^ 2 / 2 = 0) ∧ g 2 2 ^ 2 = 0
  simp only [div_eq_zero_iff, (by positivity : 2 + deformation ^ 2 ≠ 0), two_ne_zero, or_false, sq_eq_zero_iff] at h
  --> h : (((g 0 0 = 0 ∧ g 0 1 + g 1 0 = 0) ∧ g 0 2 + deformation * g 1 1 + g 2 0 = 0) ∧ g 1 2 + g 2 1 = 0) ∧ g 2 2 = 0
  obtain ⟨⟨⟨⟨h1, h2⟩, h3⟩, h4⟩, h5⟩ := h
  --> h5 : g 2 2 = 0;  h4 : g 1 2 + g 2 1 = 0;  h3 : g 0 2 + deformation * g 1 1 + g 2 0 = 0
  --> h1 : g 0 0 = 0;  h2 : g 0 1 + g 1 0 = 0
  simp only [bq, h1, h5, eq_neg_of_add_eq_zero_right h2, eq_neg_of_add_eq_zero_right h3, eq_neg_of_add_eq_zero_right h4]
  ring

theorem claim_of_bulk {γ γ' : ℝ} (H : BulkGap γ) (h0 : 0 < γ') (h : γ' < γ) : Claim γ' := by
  obtain ⟨m, ε, ε0, K⟩ := cut_ring H (h0.trans h).le h
  --> m : ℕ;  ε : ℝ;  ε0 : ε > 0
  --> K : ∀ (n : ℕ) (F : W → W → ℝ), RN m n F = 1 → RS m n F ≤ ε → (OV n fun w => (lam (m + 1)) fun p => F p w) = 0 → γ' ≤ RI m n F + RB m n F
  obtain ⟨k, hk⟩ := iso_ev (by norm_num : (0 : ℝ) < 1 / 4)
  --> k : ℕ;  hk : ∀ m ≥ k, Iso (1 / 4) m
  filter_upwards [Filter.eventually_ge_atTop (m + k + 2), tendsto_natCast_atTop_atTop.eventually_ge_atTop (m * γ' / ε)] with L h2 hε _ ψ φ hψ hφ ho
  --> L : ℕ;  h2 : m + k + 2 ≤ L;  hε : ↑m * γ' / ε ≤ ↑L;  ψ φ : (ZMod L → Fin 3) → ℝ
  --> hψ : IsGroundState (hamiltonian L) ψ;  hφ : IsState φ;  ho : ψ ⬝ᵥ φ = 0
  --> ⊢ mean (hamiltonian L) ψ + γ' ≤ mean (hamiltonian L) φ
  obtain ⟨n, hL⟩ : ∃ n, L = n + 1 + (m + 1) := ⟨L - (m + 2), by omega⟩
  have L2 : 2 ≤ L := by omega
  obtain ⟨-, c, g, e⟩ := closed_ground (L := L) (n := L - (k + 2)) (by omega) hk (by norm_num)
  --> c : ℝ;  g : IsGroundState (hamiltonian L) (c • closed L k Aw)
  --> e : mean (hamiltonian L) (c • closed L k Aw) = 0
  have z : mean (hamiltonian L) ψ = 0 := le_antisymm (e ▸ hψ.2 _ g.1) (mean_nonneg L2 _)
  rw [z, zero_add]
  --> ⊢ γ' ≤ mean (hamiltonian L) φ
  rw [mean_eq L2, sum_eq_zero_iff_of_nonneg fun _ _ => bond_nonneg _ _ _] at z
  --> z : ∀ i ∈ univ, bond ψ i (i + 1) = 0
  by_contra! hlt
  --> hlt : mean (hamiltonian L) φ < γ'  ⊢ False
  obtain ⟨x, -, hx⟩ : ∃ x ∈ (univ : Finset (ZMod L)), ∑ i ∈ range m, bond φ (x + i) (x + i + 1) ≤ ε := by
    apply exists_le_of_sum_le univ_nonempty
    --> ⊢ ∑ i, ∑ i_1 ∈ range m, bond φ (i + ↑i_1) (i + ↑i_1 + 1) ≤ ∑ i, ε
    have : ∀ i : ℕ, ∑ x : ZMod L, bond φ (x + i) (x + i + 1) = mean (hamiltonian L) φ := fun i => by
      --> i : ℕ  ⊢ ∑ x, bond φ (x + ↑i) (x + ↑i + 1) = mean (hamiltonian L) φ
      rw [mean_eq L2]; /-> ⊢ ∑ x, bond φ (x + ↑i) (x + ↑i + 1) = ∑ x, bond φ x (x + 1) -/ exact Equiv.sum_comp (Equiv.addRight (i : ZMod L)) fun x => bond φ x (x + 1)
    rw [sum_comm]; simp only [this, sum_const, card_range, card_univ, ZMod.card, nsmul_eq_mul]
    --> ⊢ ↑m * mean (hamiltonian L) φ ≤ ↑L * ε
    exact le_trans (by gcongr) ((div_le_iff₀ ε0).1 hε)
  let o := fun χ : (ZMod L → Fin 3) → ℝ => OV n fun w => lam (m + 1) fun p => χ (cfg x (p ++ w))
  obtain ⟨a, b, h1, hab⟩ : ∃ a b : ℝ, a ^ 2 + b ^ 2 = 1 ∧ a * o ψ + b * o φ = 0 := by
    by_cases q : o ψ = 0
    --> q : o ψ = 0
    · exact ⟨1, 0, by simp [q]⟩
    --> q : ¬o ψ = 0
    have p : 0 < o φ ^ 2 + o ψ ^ 2 := by positivity
    refine ⟨o φ / √(o φ ^ 2 + o ψ ^ 2), -o ψ / √(o φ ^ 2 + o ψ ^ 2), ?_, by ring⟩
    --> ⊢ (o φ / √(o φ ^ 2 + o ψ ^ 2)) ^ 2 + (-o ψ / √(o φ ^ 2 + o ψ ^ 2)) ^ 2 = 1
    rw [div_pow, div_pow, Real.sq_sqrt p.le]; /-> ⊢ o φ ^ 2 / (o φ ^ 2 + o ψ ^ 2) + (-o ψ) ^ 2 / (o φ ^ 2 + o ψ ^ 2) = 1 -/ field_simp
  let χ := fun σ => a * ψ σ + b * φ σ
  have hb : ∀ y : ZMod L, bond χ y (y + 1) ≤ bond φ y (y + 1) := fun y => by
    --> y : ZMod L  ⊢ bond χ y (y + 1) ≤ bond φ y (y + 1)
    have := z y (mem_univ y)
    --> this : bond ψ y (y + 1) = 0
    rw [bond, div_eq_zero_iff, or_iff_left (by norm_num), sum_eq_zero_iff_of_nonneg fun _ _ => bq_nonneg _] at this
    --> this : ∀ i ∈ univ, (bq fun s t => ψ (update (update i y s) (y + 1) t)) = 0
    unfold bond; gcongr with σ hσ
    --> σ : ZMod L → Fin 3;  hσ : σ ∈ univ
    --> ⊢ (bq fun s t => χ (update (update σ y s) (y + 1) t)) ≤ bq fun s t => φ (update (update σ y s) (y + 1) t)
    exact (bq_mix _ _ (this σ hσ) a b).trans_le (mul_le_of_le_one_left (bq_nonneg _) (by linarith [sq_nonneg a]))
  obtain ⟨r1, r2, r3⟩ := ring_split hL x χ (fun p w => χ (cfg x (p ++ w))) fun _ _ _ _ => rfl
  --> r1 : ∑ σ, χ σ ^ 2 = RN m n fun p w => χ (cfg x (p ++ w))
  --> r2 : ∑ i ∈ range m, bond χ (x + ↑i) (x + ↑i + 1) = RS m n fun p w => χ (cfg x (p ++ w))
  --> r3 : mean (hamiltonian L) χ = ((RS m n fun p w => χ (cfg x (p ++ w))) + RI m n fun p w => χ (cfg x (p ++ w))) + RB m n fun p w => χ (cfg x (p ++ w))
  have := K n (fun p w => χ (cfg x (p ++ w))) (by
    --> ⊢ (RN m n fun p w => χ (cfg x (p ++ w))) = 1
    have : ∑ σ, χ σ ^ 2 = a ^ 2 * ∑ σ, ψ σ ^ 2 + b ^ 2 * ∑ σ, φ σ ^ 2 + 2 * a * b * (ψ ⬝ᵥ φ) := by
      simp only [dotProduct, mul_sum, ← sum_add_distrib]; /-> ⊢ ∑ σ, χ σ ^ 2 = ∑ x, (a ^ 2 * ψ x ^ 2 + b ^ 2 * φ x ^ 2 + 2 * a * b * (ψ x * φ x)) -/ exact sum_congr rfl fun _ _ => by ring
    rw [← r1, this, hψ.1, hφ, ho]; linarith) (by rw [← r2]; exact le_trans (sum_le_sum fun i _ => hb _) hx) (by
    --> ⊢ (OV n fun w => (lam (m + 1)) fun p => χ (cfg x (p ++ w))) = 0
    have : ∀ w, (fun p => χ (cfg x (p ++ w))) = a • (fun p => ψ (cfg x (p ++ w))) + b • fun p => φ (cfg x (p ++ w)) := fun _ => rfl
    simp only [← hab, o, OV, this, map_add, map_smul, smul_eq_mul, mul_sum, ← sum_add_distrib]
    --> ⊢ ∑ x_1 ∈ words (n + 1), ∑ x_2, (ent x_2) (Aw x_1) * (a * (ent x_2) ((lam (m + 1)) fun p => ψ (cfg x (p ++ x_1))) + b * (ent x_2) ((lam (m + 1)) fun p => φ (cfg x (p ++ x_1)))) = ∑ x_1 ∈ words (n + 1), ∑ x_2, (a * ((ent x_2) (Aw x_1) * (ent x_2) ((lam (m + 1)) fun p => ψ (cfg x (p ++ x_1)))) + b * ((ent x_2) (Aw x_1) * (ent x_2) ((lam (m + 1)) fun p => φ (cfg x (p ++ x_1)))))
    exact sum_congr rfl fun _ _ => sum_congr rfl fun _ _ => by ring)
  --> this : γ' ≤ (RI m n fun p w => χ (cfg x (p ++ w))) + RB m n fun p w => χ (cfg x (p ++ w))
  have r4 : mean (hamiltonian L) χ ≤ mean (hamiltonian L) φ := by
    rw [mean_eq L2, mean_eq L2]; /-> ⊢ ∑ x, bond χ x (x + 1) ≤ ∑ x, bond φ x (x + 1) -/ exact sum_le_sum fun y _ => hb y
  have r5 : 0 ≤ ∑ i ∈ range m, bond χ (x + i) (x + i + 1) := sum_nonneg fun _ _ => bond_nonneg _ _ _
  linarith

theorem bulk_of_claim {γ : ℝ} (H : Claim γ) (h0 : 0 ≤ γ) : BulkGap γ := by
  intro n Φ ho
  --> n : ℕ;  Φ : W → M2;  ho : OV n Φ = 0  ⊢ γ * NN n Φ ≤ EI n Φ + EB n Φ
  by_contra! hlt
  --> hlt : EI n Φ + EB n Φ < γ * NN n Φ  ⊢ False
  have N0 : 0 < NN n Φ := pos_of_mul_pos_right (lt_of_le_of_lt (add_nonneg (sum_nonneg fun _ _ => Eo_nonneg _ _)
    (sum_nonneg fun _ _ => add_nonneg (sum_nonneg fun _ _ => bq_nonneg _) (sum_nonneg fun _ _ => bq_nonneg _))) hlt) h0
  obtain ⟨η, hη, t0, t1⟩ : ∃ η : ℝ, (1 / 2 + η) * (EI n Φ + EB n Φ) < γ * ((1 / 2 - η) * NN n Φ) ∧ η ∈ Set.Ioo 0 (1 / 2) := by
    refine (Filter.Eventually.and (f := nhdsWithin 0 (Set.Ioi 0)) (nhdsWithin_le_nhds ?_) (Ioo_mem_nhdsGT (by norm_num))).exists
    --> ⊢ {x | (1 / 2 + x) * (EI n Φ + EB n Φ) < γ * ((1 / 2 - x) * NN n Φ)} ∈ nhds 0
    exact ContinuousAt.eventually_lt (by fun_prop) (by fun_prop) (by linarith)
  obtain ⟨k, hk⟩ := iso_ev t0
  --> k : ℕ;  hk : ∀ m ≥ k, Iso η m
  obtain ⟨l, hl⟩ := Filter.eventually_atTop.1 H
  --> l : ℕ;  hl : ∀ (b : ℕ), l ≤ b → ∀ [inst : NeZero b], GapAtLeast (hamiltonian b) γ
  obtain ⟨L, hL⟩ : ∃ L, L = n + 1 + (k + l + 1) := ⟨_, rfl⟩
  have : NeZero L := ⟨by omega⟩
  have I : ∀ j ≥ k + l, Iso η j := fun j _ => hk j (by omega)
  obtain ⟨p, c, g, e⟩ := closed_ground hL I t1
  --> p : 0 < ∑ σ, closed L (k + l) Aw σ ^ 2;  c : ℝ
  --> g : IsGroundState (hamiltonian L) (c • closed L (k + l) Aw)
  --> e : mean (hamiltonian L) (c • closed L (k + l) Aw) = 0
  obtain ⟨t, ht⟩ : ∃ t : ℝ, closed L (k + l) Aw ⬝ᵥ closed L (k + l) (fun w => Φ w + t • Aw w) = 0 := by
    use -(closed L (k + l) Aw ⬝ᵥ closed L (k + l) Φ) / ∑ σ, closed L (k + l) Aw σ ^ 2
    --> ⊢ (closed L (k + l) Aw ⬝ᵥ closed L (k + l) fun w => Φ w + (-(closed L (k + l) Aw ⬝ᵥ closed L (k + l) Φ) / ∑ σ, closed L (k + l) Aw σ ^ 2) • Aw w) = 0
    have : ∀ t : ℝ, closed L (k + l) (fun w => Φ w + t • Aw w) = closed L (k + l) Φ + t • closed L (k + l) Aw := by
      intro t; ext σ; /-> t : ℝ;  σ : ZMod L → Fin 3  ⊢ closed L (k + l) (fun w => Φ w + t • Aw w) σ = (closed L (k + l) Φ + t • closed L (k + l) Aw) σ -/ simp [closed]
    rw [this, dotProduct_add, dotProduct_smul, show closed L (k + l) Aw ⬝ᵥ closed L (k + l) Aw = ∑ σ, closed L (k + l) Aw σ ^ 2 by simp [dotProduct, sq]]
    --> ⊢ closed L (k + l) Aw ⬝ᵥ closed L (k + l) Φ + … • ∑ σ, closed L (k + l) Aw σ ^ 2 = 0
    simp [p.ne']
  obtain ⟨a, b⟩ := closed_spec hL I fun w => Φ w + t • Aw w
  --> a : mean (hamiltonian L) (closed L (k + l) fun w => Φ w + t • Aw w) ≤ (1 / 2 + η) * ((EI n fun w => Φ w + t • Aw w) + EB n fun w => Φ w + t • Aw w)
  --> b : ((1 / 2 - η) * NN n fun w => Φ w + t • Aw w) ≤ ∑ σ, closed L (k + l) (fun w => Φ w + t • Aw w) σ ^ 2
  rw [energy_shift] at a
  --> a : mean (hamiltonian L) (closed L (k + l) fun w => Φ w + t • Aw w) ≤ (1 / 2 + η) * (EI n Φ + EB n Φ)
  have N1 : NN n Φ + 2 * t * OV n Φ ≤ NN n fun w => Φ w + t • Aw w := by
    simp only [NN, OV, fro, mul_sum, ← sum_add_distrib, map_add, map_smul, smul_eq_mul]
    --> ⊢ ∑ x ∈ words (n + 1), ∑ x_1, ((ent x_1) (Φ x) ^ 2 + 2 * t * ((ent x_1) (Aw x) * (ent x_1) (Φ x))) ≤ ∑ w ∈ words (n + 1), ∑ x, ((ent x) (Φ w) + t * (ent x) (Aw w)) ^ 2
    exact sum_le_sum fun w _ => sum_le_sum fun i _ => by linarith [sq_nonneg (t * ent i (Aw w))]
  rw [ho, mul_zero, add_zero] at N1
  --> N1 : NN n Φ ≤ NN n fun w => Φ w + t • Aw w
  have b' := (mul_le_mul_of_nonneg_left N1 (sub_pos.2 t1).le).trans b
  --> b' : (1 / 2 - η) * NN n Φ ≤ ∑ σ, closed L (k + l) (fun w => Φ w + t • Aw w) σ ^ 2
  have p' := (mul_pos (sub_pos.2 t1) N0).trans_le b'
  --> p' : 0 < ∑ σ, closed L (k + l) (fun w => Φ w + t • Aw w) σ ^ 2
  obtain ⟨d, s, e'⟩ := normalise (hamiltonian L) _ p'
  --> d : ℝ;  s : IsState (d • closed L (k + l) fun w => Φ w + t • Aw w)
  --> e' : mean (hamiltonian L) (d • closed L (k + l) fun w => Φ w + t • Aw w) = mean (hamiltonian L) (closed L (k + l) fun w => Φ w + t • Aw w) / ∑ s, closed L (k + l) (fun w => Φ w + t • Aw w) s ^ 2
  have := hl L (by omega) _ _ g s (by simp [ht])
  --> this : mean (hamiltonian L) (c • closed L (k + l) Aw) + γ ≤ mean (hamiltonian L) (d • closed L (k + l) fun w => Φ w + t • Aw w)
  rw [e, e', zero_add, le_div_iff₀ p'] at this
  --> this : γ * ∑ σ, closed L (k + l) (fun w => Φ w + t • Aw w) σ ^ 2 ≤ mean (hamiltonian L) (closed L (k + l) fun w => Φ w + t • Aw w)
  linarith [mul_le_mul_of_nonneg_left b' h0]
end AK
end

/-! ## The states of a half chain that end in a vacuum -/
noncomputable section
namespace AK
open Finset
open scoped RealInnerProductSpace

/-- The states of one site and a vacuum that are orthogonal to the vacua. -/
def Ar : Fin 3 → Fin 4 → Fin 2 → ℝ :=
  ![![![1, 0], ![0, -pp], ![0, 0], ![0, 0]], ![![0, 0], ![qq, 0], ![0, qq], ![0, 0]], ![![0, 0], ![0, 0], ![-pp, 0], ![0, 1]]]

/-- A space that is one site followed by a copy of itself. -/
class Chain (V : Type) [NormedAddCommGroup V] [InnerProductSpace ℝ V] where
  sl : Fin 3 → V →ₗ[ℝ] V
  gl : (Fin 3 → V) →ₗ[ℝ] V
  Ω : Fin 2 → V
  sl_gl : ∀ f s, sl s (gl f) = f s
  inner_sl : ∀ f g : V, ⟪f, g⟫ = ∑ s, ⟪sl s f, sl s g⟫
  inner_Ω : ∀ a b, ⟪Ω a, Ω b⟫ = if a = b then 1 else 0
  sl_Ω : ∀ s a, sl s (Ω a) = ∑ b, Am s a b • Ω b
  ind : ∀ N : Submodule ℝ V, (∀ a, Ω a ∈ N) → (∀ f, (∀ s, sl s f ∈ N) → f ∈ N) → ∀ f, f ∈ N

namespace Model
abbrev Bas := Fin 2 ⊕ W × Fin 4
abbrev V0 := Bas →₀ ℝ
def e (i : Bas) : V0 := Finsupp.single i 1
def lin {M : Type} [AddCommGroup M] [Module ℝ M] (f : Bas → M) : V0 →ₗ[ℝ] M := Finsupp.linearCombination ℝ f
@[simp] lemma lin_e {M : Type} [AddCommGroup M] [Module ℝ M] (f : Bas → M) (i) : lin f (e i) = f i := by simp [lin, e]
lemma by_basis {P : V0 → Prop} (h0 : P 0) (h1 : ∀ (c : ℝ) f g, P f → P g → P (c • f + g)) (h : ∀ i, P (e i)) (f) : P f := by
  induction f using Finsupp.induction with
  --> ⊢ P 0
  | zero => exact h0
  --> i : Bas;  c : ℝ;  f : Bas →₀ ℝ;  a✝¹ : i ∉ f.support;  a✝ : c ≠ 0;  ih : P f
  --> ⊢ P ((fun₀ | i => c) + f)
  | single_add i c f _ _ ih => simpa [e] using h1 c _ _ (h i) ih
def ip : V0 →ₗ[ℝ] V0 →ₗ[ℝ] ℝ := lin fun i => Finsupp.lapply i
@[simp] lemma ip_e (i j) : ip (e i) (e j) = if j = i then 1 else 0 := by rw [ip, lin_e]; /-> ⊢ (Finsupp.lapply i) (e j) = if j = i then 1 else 0 -/ simp [e, Finsupp.single_apply]
lemma ip_self (f) : ip f f = ∑ i ∈ f.support, f i ^ 2 := by simp [ip, lin, Finsupp.linearCombination_apply, Finsupp.sum, sq]
def sl (s : Fin 3) : V0 →ₗ[ℝ] V0 := lin fun
  | .inl a => ∑ b, Am s a b • e (.inl b)
  | .inr ([], k) => ∑ b, Ar s k b • e (.inl b)
  | .inr (t :: w, k) => (if t = s then 1 else 0 : ℝ) • e (.inr (w, k))
def put (s : Fin 3) : V0 →ₗ[ℝ] V0 := lin fun
  | .inl b => ∑ a, Am s a b • e (.inl a) + ∑ k, Ar s k b • e (.inr ([], k))
  | .inr (w, k) => e (.inr (s :: w, k))
lemma sl_put (s t f) : sl s (put t f) = (if t = s then 1 else 0 : ℝ) • f := by
  induction f using by_basis with
  --> ⊢ (sl s) ((put t) 0) = (if t = s then 1 else 0) • 0
  | h0 => simp
  --> c : ℝ;  g : V0;  a : (sl s) ((put t) f) = (if t = s then 1 else 0) • f
  --> b : (sl s) ((put t) g) = (if t = s then 1 else 0) • g
  --> ⊢ (sl s) ((put t) (c • f + g)) = (if t = s then 1 else 0) • (c • f + g)
  | h1 c f g a b => simp only [map_add, map_smul, a, b]; /-> ⊢ c • (if t = s then 1 else 0) • f + (if t = s then 1 else 0) • g = (if t = s then 1 else 0) • (c • f + g) -/ module
  | h i =>
    --> i : Bas  ⊢ (sl s) ((put t) (e i)) = (if t = s then 1 else 0) • e i
    rcases i with b | ⟨w, k⟩
    --> b : Fin 2  ⊢ (sl s) ((put t) (e (Sum.inl b))) = (if t = s then 1 else 0) • e (Sum.inl b)
    · have := qq_one
      --> this : qq ^ 2 = 1 - pp ^ 2
      simp only [put, sl, lin_e, map_add, map_sum, map_smul]
      --> ⊢ ∑ x, Am t x b • ∑ b, Am s x b • e (Sum.inl b) + ∑ x, Ar t x b • ∑ b, Ar s x b • e (Sum.inl b) = …
      fin_cases s <;> fin_cases t <;> fin_cases b <;> simp [Am, Ar, Fin.sum_univ_four] <;> match_scalars <;> linarith
    --> w : W;  k : Fin 4
    --> ⊢ (sl s) ((put t) (e (Sum.inr (w, k)))) = (if t = s then 1 else 0) • e (Sum.inr (w, k))
    · simp [put, sl]
lemma ip_sl (f g) : ip f g = ∑ s, ip (sl s f) (sl s g) := by
  induction f using by_basis with
  --> ⊢ (ip 0) g = ∑ s, (ip ((sl s) 0)) ((sl s) g)
  | h0 => simp
  --> c : ℝ;  a : (ip f) g✝ = ∑ s, (ip ((sl s) f)) ((sl s) g✝)
  --> b : (ip g) g✝ = ∑ s, (ip ((sl s) g)) ((sl s) g✝)
  --> ⊢ (ip (c • f + g)) g✝ = ∑ s, (ip ((sl s) (c • f + g))) ((sl s) g✝)
  | h1 c f g a b => simp [a, b, sum_add_distrib, mul_sum]
  | h i =>
  --> i : Bas  ⊢ (ip (e i)) g = ∑ s, (ip ((sl s) (e i))) ((sl s) g)
  induction g using by_basis with
  --> ⊢ (ip (e i)) 0 = ∑ s, (ip ((sl s) (e i))) ((sl s) 0)
  | h0 => simp
  --> c : ℝ;  a : (ip (e i)) f = ∑ s, (ip ((sl s) (e i))) ((sl s) f)
  --> b : (ip (e i)) g = ∑ s, (ip ((sl s) (e i))) ((sl s) g)
  --> ⊢ (ip (e i)) (c • f + g) = ∑ s, (ip ((sl s) (e i))) ((sl s) (c • f + g))
  | h1 c f g a b => simp [a, b, sum_add_distrib, mul_sum]
  | h j =>
    --> j : Bas  ⊢ (ip (e i)) (e j) = ∑ s, (ip ((sl s) (e i))) ((sl s) (e j))
    have := qq_one
    --> this : qq ^ 2 = 1 - pp ^ 2
    rcases i with a | ⟨_ | ⟨t, w⟩, a⟩ <;> rcases j with b | ⟨_ | ⟨u, v⟩, b⟩ <;>
      simp only [sl, lin_e, map_sum, map_smul, LinearMap.sum_apply, LinearMap.smul_apply, ip_e] <;> simp [ite_and] <;>
      fin_cases a <;> fin_cases b <;> simp [Am, Ar, Fin.sum_univ_three] <;> first | linarith | (split_ifs <;> rfl)
@[reducible] def core : InnerProductSpace.Core ℝ V0 where
  inner f g := ip f g
  conj_inner_symm f g := by
    --> ⊢ (starRingEnd ℝ) ((ip g) f) = (ip f) g
    show ip g f = ip f g
    induction f using by_basis with
    --> ⊢ (ip g) 0 = (ip 0) g
    | h0 => simp
    --> c : ℝ;  a : (ip g✝) f = (ip f) g✝;  b : (ip g✝) g = (ip g) g✝
    --> ⊢ (ip g✝) (c • f + g) = (ip (c • f + g)) g✝
    | h1 c f g a b => simp [a, b]
    | h i =>
    --> i : Bas  ⊢ (ip g) (e i) = (ip (e i)) g
    induction g using by_basis with
    --> ⊢ (ip 0) (e i) = (ip (e i)) 0
    | h0 => simp
    --> c : ℝ;  a : (ip f) (e i) = (ip (e i)) f;  b : (ip g) (e i) = (ip (e i)) g
    --> ⊢ (ip (c • f + g)) (e i) = (ip (e i)) (c • f + g)
    | h1 c f g a b => simp [a, b]
    --> j : Bas  ⊢ (ip (e j)) (e i) = (ip (e i)) (e j)
    | h j => simp [eq_comm]
  re_inner_nonneg f := by show 0 ≤ ip f f; rw [ip_self]; /-> ⊢ 0 ≤ ∑ i ∈ f.support, f i ^ 2 -/ positivity
  add_left := by simp
  smul_left := by simp
  definite f h := by
    --> ⊢ f = 0
    have h : ip f f = 0 := h
    rw [ip_self, sum_eq_zero_iff_of_nonneg fun _ _ => sq_nonneg _] at h
    --> h : ∀ i ∈ f.support, f i ^ 2 = 0
    ext1 i; /-> i : Bas  ⊢ f i = 0 i -/ simpa using h i
local instance normed : NormedAddCommGroup V0 := core.toNormedAddCommGroup
local instance space : InnerProductSpace ℝ V0 := InnerProductSpace.ofCore core.toCore
theorem exists_chain : ∃ (V : Type) (_ : NormedAddCommGroup V) (_ : InnerProductSpace ℝ V), Nonempty (Chain V) := by
  refine ⟨V0, normed, space, ⟨sl, (∑ s, put s ∘ₗ LinearMap.proj s : (Fin 3 → V0) →ₗ[ℝ] V0), fun a => e (.inl a), ?_, ip_sl, ?_, ?_, ?_⟩⟩
  --> ⊢ ∀ (f : Fin 3 → V0) (s : Fin 3), (sl s) ((∑ s, put s ∘ₗ LinearMap.proj s) f) = f s
  · intro f s; /-> f : Fin 3 → V0;  s : Fin 3 -/ simp [sl_put]
  --> ⊢ ∀ (a b : Fin 2), ⟪e (Sum.inl a), e (Sum.inl b)⟫ = if a = b then 1 else 0
  · intro a b; show ip _ _ = _; /-> a b : Fin 2  ⊢ (ip (e (Sum.inl a))) (e (Sum.inl b)) = if a = b then 1 else 0 -/ simp [eq_comm]
  --> ⊢ ∀ (s : Fin 3) (a : Fin 2), (sl s) (e (Sum.inl a)) = ∑ b, Am s a b • e (Sum.inl b)
  · intro s a; /-> s : Fin 3;  a : Fin 2 -/ exact lin_e _ _
  --> ⊢ ∀ (N : Submodule ℝ V0), (∀ (a : Fin 2), e (Sum.inl a) ∈ N) → (∀ (f : V0), (∀ (s : Fin 3), (sl s) f ∈ N) → f ∈ N) → ∀ (f : V0), f ∈ N
  · intro N h0 h1 f
    --> N : Submodule ℝ V0;  h0 : ∀ (a : Fin 2), e (Sum.inl a) ∈ N
    --> h1 : ∀ (f : V0), (∀ (s : Fin 3), (sl s) f ∈ N) → f ∈ N;  f : V0
    induction f using by_basis with
    --> ⊢ 0 ∈ N
    | h0 => exact N.zero_mem
    --> c : ℝ;  g : V0;  a : f ∈ N;  b : g ∈ N  ⊢ c • f + g ∈ N
    | h1 c f g a b => exact N.add_mem (N.smul_mem c a) b
    | h i =>
      --> i : Bas  ⊢ e i ∈ N
      rcases i with a | ⟨w, k⟩
      --> a : Fin 2  ⊢ e (Sum.inl a) ∈ N
      · exact h0 a
      --> w : W;  k : Fin 4  ⊢ e (Sum.inr (w, k)) ∈ N
      induction w with
      --> ⊢ e (Sum.inr ([], k)) ∈ N
      | nil => exact h1 _ fun s => by rw [sl, lin_e]; /-> s : Fin 3  ⊢ (match Sum.inr ([], k) with | Sum.inl a => ∑ b, Am s a b • e (Sum.inl b) | Sum.inr ([], k) => ∑ b, Ar s k b • e (Sum.inl b) | Sum.inr (t :: w, k) => (if t = s then 1 else 0) • e (Sum.inr (w, k))) ∈ N -/ exact N.sum_mem fun b _ => N.smul_mem _ (h0 b)
      --> t : Fin 3;  w : List (Fin 3);  ih : e (Sum.inr (w, k)) ∈ N  ⊢ e (Sum.inr (t :: w, k)) ∈ N
      | cons t w ih => exact h1 _ fun s => by rw [sl, lin_e]; /-> s : Fin 3  ⊢ (match Sum.inr (t :: w, k) with | Sum.inl a => ∑ b, Am s a b • e (Sum.inl b) | Sum.inr ([], k) => ∑ b, Ar s k b • e (Sum.inl b) | Sum.inr (t :: w, k) => (if t = s then 1 else 0) • e (Sum.inr (w, k))) ∈ N -/ exact N.smul_mem _ ih
end Model

open Chain
variable {V : Type} [NormedAddCommGroup V] [InnerProductSpace ℝ V] [Chain V]
attribute [simp] sl_gl

lemma sl_ext {f g : V} (h : ∀ s, sl s f = sl s g) : f = g :=
  ext_inner_right ℝ fun v => by rw [inner_sl f, inner_sl g]; /-> ⊢ ∑ s, ⟪(sl s) f, (sl s) v⟫ = ∑ s, ⟪(sl s) g, (sl s) v⟫ -/ simp [h]

/-- The normalised pair states. -/
def vv (j : Fin 5) (s t : Fin 3) : ℝ := pairState j s t * ![1, (√2)⁻¹, (√(2 + deformation ^ 2))⁻¹, (√2)⁻¹, 1] j
lemma bq_eq (g) : bq g = ∑ j, (∑ s, ∑ t, vv j s t * g s t) ^ 2 := by
  simp only [vv, mul_right_comm _ _ (g _ _), ← sum_mul, mul_pow]
  --> ⊢ bq g = ∑ x, (∑ i, ∑ i_1, pairState x i i_1 * g i i_1) ^ 2 * ![1, (√2)⁻¹, (√(2 + deformation ^ 2))⁻¹, (√2)⁻¹, 1] x ^ 2
  simp [Fin.sum_univ_five, Fin.sum_univ_three, pairState, bq, Real.sq_sqrt (by positivity : 0 ≤ 2 + deformation ^ 2)]; /-> ⊢ g 0 0 ^ 2 + (g 0 1 + g 1 0) ^ 2 / 2 + (g 0 2 + deformation * g 1 1 + g 2 0) ^ 2 / (2 + deformation ^ 2) + (g 1 2 + g 2 1) ^ 2 / 2 = g 0 0 ^ 2 + (g 0 1 + g 1 0) ^ 2 * 2⁻¹ + (g 0 2 + deformation * g 1 1 + g 2 0) ^ 2 * (2 + deformation ^ 2)⁻¹ + (g 1 2 + g 2 1) ^ 2 * 2⁻¹ -/ ring
lemma vv_Am (j a c) : ∑ s, ∑ t, ∑ b, vv j s t * Am s a b * Am t b c = 0 := by
  have := bq_ground (ent (a, c)) 1 1 fun _ _ => 0
  --> this : (bq fun s t => 0 + (ent (a, c)) (1 * (Am s * Am t) * 1)) = bq fun x x_1 => 0
  rw [show (bq fun _ _ => 0) = 0 by simp [bq], bq_eq, sum_eq_zero_iff_of_nonneg fun _ _ => sq_nonneg _] at this
  --> this : ∀ i ∈ univ, (∑ s, ∑ t, vv i s t * (0 + (ent (a, c)) (1 * (Am s * Am t) * 1))) ^ 2 = 0
  simpa only [zero_add, one_mul, mul_one, ent_eq, Matrix.mul_apply, mul_sum, mul_assoc, sq_eq_zero_iff] using this j (mem_univ _)

def pr (j : Fin 5) : V →ₗ[ℝ] V := ∑ s, ∑ t, vv j s t • (sl t ∘ₗ sl s)
lemma pr_eq (j) (f : V) : pr j f = ∑ s, ∑ t, vv j s t • sl t (sl s f) := by simp [pr]
lemma pr_Ω (j a) : pr j (Ω a : V) = 0 := by
  have h0 := vv_Am j a 0; have h1 := vv_Am j a 1
  --> h0 : ∑ s, ∑ t, ∑ b, vv j s t * Am s a b * Am t b 0 = 0
  --> h1 : ∑ s, ∑ t, ∑ b, vv j s t * Am s a b * Am t b 1 = 0
  simp only [pr_eq, sl_Ω, map_add, map_smul, Fin.sum_univ_three, Fin.sum_univ_two] at *
  match_scalars <;> linarith

def h12 : V →ₗ[ℝ] V := gl ∘ₗ LinearMap.pi fun s => gl ∘ₗ LinearMap.pi fun t => ∑ j, vv j s t • pr j
lemma sl_h12 (s t) (f : V) : sl t (sl s (h12 f)) = ∑ j, vv j s t • pr j f := by simp [h12]
lemma inner_h12 (f g : V) : ⟪h12 f, g⟫ = ∑ j, ⟪pr j f, pr j g⟫ := by
  rw [inner_sl]; simp only [inner_sl (sl _ (h12 f)), sl_h12, pr_eq _ g, sum_inner, inner_sum, real_inner_smul_left, real_inner_smul_right]
  --> ⊢ ∑ x, ∑ x_1, ∑ x_2, vv x_2 x x_1 * ⟪(pr x_2) f, (sl x_1) ((sl x) g)⟫ = ∑ x, ∑ x_1, ∑ x_2, vv x x_1 x_2 * ⟪(pr x) f, (sl x_2) ((sl x_1) g)⟫
  simp only [Fin.sum_univ_three, sum_add_distrib]
def Hn : ℕ → V →ₗ[ℝ] V
  | 0 => 0
  | n + 1 => h12 + gl ∘ₗ LinearMap.pi fun s => Hn n ∘ₗ sl s
lemma sl_Hn (n s) (f : V) : sl s (Hn (n + 1) f) = sl s (h12 f) + Hn n (sl s f) := by simp [Hn]
lemma Hn_Ω (n a) : Hn n (Ω a : V) = 0 := by
  induction n generalizing a with
  --> ⊢ (Hn 0) (Ω a) = 0
  | zero => rfl
  --> ih : ∀ (a : Fin 2), (Hn n) (Ω a) = 0  ⊢ (Hn (n + 1)) (Ω a) = 0
  | succ n ih => exact sl_ext fun s => sl_ext fun t => by simp [sl_Hn, sl_h12, pr_Ω, sl_Ω, ih]
lemma Hn_stable (f : V) : ∃ g, ∀ᶠ n in Filter.atTop, Hn n f = g := by
  refine ind { carrier := {f : V | ∃ g, ∀ᶠ n in Filter.atTop, Hn n f = g}, zero_mem' := ⟨0, by simp⟩, add_mem' := ?_, smul_mem' := ?_ } ?_ ?_ f
  --> ⊢ ∀ {a b : V}, a ∈ {f | …} → b ∈ {f | ∃ g, ∀ᶠ (n : ℕ) in Filter.atTop, (Hn n) f = g} → a + b ∈ {f | ∃ g, ∀ᶠ (n : ℕ) in Filter.atTop, (Hn n) f = g}
  · rintro a b ⟨g, h⟩ ⟨g', h'⟩; use g + g'; filter_upwards [h, h'] with n x y; /-> a b g : V;  h : ∀ᶠ (n : ℕ) in Filter.atTop, (Hn n) a = g;  g' : V;  h' : ∀ᶠ (n : ℕ) in Filter.atTop, (Hn n) b = g';  n : ℕ;  x : (Hn n) a = g;  y : (Hn n) b = g'  ⊢ (Hn n) (a + b) = g + g' -/ simp [x, y]
  --> ⊢ ∀ (c : ℝ) {x : V}, x ∈ {f | …} → c • x ∈ {f | ∃ g, ∀ᶠ (n : ℕ) in Filter.atTop, (Hn n) f = g}
  · rintro c a ⟨g, h⟩; use c • g; filter_upwards [h] with n x; /-> c : ℝ;  a g : V;  h : ∀ᶠ (n : ℕ) in Filter.atTop, (Hn n) a = g;  n : ℕ;  x : (Hn n) a = g  ⊢ (Hn n) (c • a) = c • g -/ simp [x]
  --> ⊢ ∀ (a : Fin 2), Ω a ∈ { carrier := {f | …}, add_mem' := ⋯, zero_mem' := ⋯, smul_mem' := ⋯ }
  · exact fun a => ⟨0, by simp [Hn_Ω]⟩
  --> ⊢ ∀ (f : V), (∀ (s : Fin 3), (sl s) f ∈ { carrier := {f | …}, add_mem' := ⋯, zero_mem' := ⋯, smul_mem' := ⋯ }) → f ∈ { carrier := {f | ∃ g, ∀ᶠ (n : ℕ) in Filter.atTop, (Hn n) f = g}, add_mem' := ⋯, zero_mem' := ⋯, smul_mem' := ⋯ }
  · intro f h
    --> h : ∀ (s : Fin 3), (sl s) f ∈ { carrier := {f | ∃ g, ∀ᶠ (n : ℕ) in Filter.atTop, (Hn n) f = g}, add_mem' := ⋯, zero_mem' := ⋯, smul_mem' := ⋯ }
    choose g hg using h
    --> g : Fin 3 → V;  hg : ∀ (s : Fin 3), ∀ᶠ (n : ℕ) in Filter.atTop, (Hn n) ((sl s) f) = g s
    use h12 f + gl g
    --> ⊢ ∀ᶠ (n : ℕ) in Filter.atTop, (Hn n) f = h12 f + gl g
    rw [← Filter.map_add_atTop_eq_nat 1, Filter.eventually_map]
    --> ⊢ ∀ᶠ (a : ℕ) in Filter.atTop, (Hn (a + 1)) f = h12 f + gl g
    filter_upwards [Filter.eventually_all.2 hg] with n hn
    --> n : ℕ;  hn : ∀ (i : Fin 3), (Hn n) ((sl i) f) = g i  ⊢ (Hn (n + 1)) f = h12 f + gl g
    exact sl_ext fun s => by simp [sl_Hn, hn]

/-- The Hamiltonian of the half chain. -/
def HH : V →ₗ[ℝ] V where
  toFun f := (Hn_stable f).choose
  map_add' f g := by
    --> ⊢ ⋯.choose = ⋯.choose + ⋯.choose
    obtain ⟨n, a, b, c⟩ := ((Hn_stable f).choose_spec.and ((Hn_stable g).choose_spec.and (Hn_stable (f + g)).choose_spec)).exists
    --> n : ℕ;  a : (Hn n) f = ⋯.choose;  b : (Hn n) g = ⋯.choose;  c : (Hn n) (f + g) = ⋯.choose
    rw [← a, ← b, ← c, map_add]
  map_smul' c f := by
    --> ⊢ ⋯.choose = (RingHom.id ℝ) c • ⋯.choose
    obtain ⟨n, a, b⟩ := ((Hn_stable f).choose_spec.and (Hn_stable (c • f)).choose_spec).exists
    --> n : ℕ;  a : (Hn n) f = ⋯.choose;  b : (Hn n) (c • f) = ⋯.choose
    rw [← a, ← b, map_smul]; /-> ⊢ c • (Hn n) f = (RingHom.id ℝ) c • (Hn n) f -/ rfl
lemma HH_spec (f : V) : ∀ᶠ n in Filter.atTop, Hn n f = HH f := (Hn_stable f).choose_spec
lemma HH_Ω (a) : HH (Ω a : V) = 0 := by obtain ⟨n, h⟩ := (HH_spec (Ω a : V)).exists; /-> n : ℕ;  h : (Hn n) (Ω a) = HH (Ω a) -/ rw [← h, Hn_Ω]
lemma sl_HH (s) (f : V) : sl s (HH f) = sl s (h12 f) + HH (sl s f) := by
  obtain ⟨n, a, b⟩ := (((Filter.tendsto_add_atTop_nat 1).eventually (HH_spec f)).and (HH_spec (sl s f))).exists
  --> n : ℕ;  a : (Hn (n + 1)) f = HH f;  b : (Hn n) ((sl s) f) = HH ((sl s) f)
  rw [← a, ← b, sl_Hn]
lemma inner_HH (f g : V) : ⟪HH f, g⟫ = ∑ j, ⟪pr j f, pr j g⟫ + ∑ s, ⟪HH (sl s f), sl s g⟫ := by
  rw [← inner_h12, inner_sl (HH f), inner_sl (h12 f)]; /-> ⊢ ∑ s, ⟪(sl s) (HH f), (sl s) g⟫ = ∑ s, ⟪(sl s) (h12 f), (sl s) g⟫ + ∑ s, ⟪HH ((sl s) f), (sl s) g⟫ -/ simp only [sl_HH, inner_add_left, sum_add_distrib]
lemma inner_Hn (n) (f g : V) : ⟪Hn (n + 1) f, g⟫ = ∑ j, ⟪pr j f, pr j g⟫ + ∑ s, ⟪Hn n (sl s f), sl s g⟫ := by
  rw [← inner_h12, inner_sl (Hn _ f), inner_sl (h12 f)]; /-> ⊢ ∑ s, ⟪(sl s) ((Hn (n + 1)) f), (sl s) g⟫ = ∑ s, ⟪(sl s) (h12 f), (sl s) g⟫ + ∑ s, ⟪(Hn n) ((sl s) f), (sl s) g⟫ -/ simp only [sl_Hn, inner_add_left, sum_add_distrib]
lemma HH_symm (f g : V) : ⟪HH f, g⟫ = ⟪HH g, f⟫ := by
  obtain ⟨n, a, b⟩ := ((HH_spec f).and (HH_spec g)).exists
  --> n : ℕ;  a : (Hn n) f = HH f;  b : (Hn n) g = HH g
  rw [← a, ← b]; clear a b
  --> ⊢ ⟪(Hn n) f, g⟫ = ⟪(Hn n) g, f⟫
  induction n generalizing f g with
  --> ⊢ ⟪(Hn 0) f, g⟫ = ⟪(Hn 0) g, f⟫
  | zero => simp [Hn]
  --> ih : ∀ (f g : V), ⟪(Hn n) f, g⟫ = ⟪(Hn n) g, f⟫  ⊢ ⟪(Hn (n + 1)) f, g⟫ = ⟪(Hn (n + 1)) g, f⟫
  | succ n ih => simp only [inner_Hn, ih (sl _ f), real_inner_comm (pr _ f)]
lemma HH_nonneg (f : V) : 0 ≤ ⟪HH f, f⟫ := by
  obtain ⟨n, a⟩ := (HH_spec f).exists
  --> n : ℕ;  a : (Hn n) f = HH f
  rw [← a]; clear a
  --> ⊢ 0 ≤ ⟪(Hn n) f, f⟫
  induction n generalizing f with
  --> ⊢ 0 ≤ ⟪(Hn 0) f, f⟫
  | zero => simp [Hn]
  --> ih : ∀ (f : V), 0 ≤ ⟪(Hn n) f, f⟫  ⊢ 0 ≤ ⟪(Hn (n + 1)) f, f⟫
  | succ n ih => rw [inner_Hn]; /-> ⊢ 0 ≤ ∑ j, ⟪(pr j) f, (pr j) f⟫ + ∑ s, ⟪(Hn n) ((sl s) f), (sl s) f⟫ -/ exact add_nonneg (sum_nonneg fun _ _ => real_inner_self_nonneg) (sum_nonneg fun _ _ => ih _)
attribute [irreducible] HH

variable (V) in
/-- The states that are a vacuum after `n` sites. -/
def Dep : ℕ → Submodule ℝ V
  | 0 => Submodule.span ℝ (Set.range Ω)
  | n + 1 => ⨅ s, (Dep n).comap (sl s)
lemma dep_succ {n} {f : V} : f ∈ Dep V (n + 1) ↔ ∀ s, sl s f ∈ Dep V n := by simp [Dep]
lemma dep_zero {f : V} : f ∈ Dep V 0 ↔ ∃ c : Fin 2 → ℝ, ∑ b, c b • Ω b = f := Submodule.mem_span_range_iff_exists_fun ℝ
lemma dep_Ω (n a) : Ω a ∈ Dep V n := by
  induction n generalizing a with
  --> ⊢ Ω a ∈ Dep V 0
  | zero => exact Submodule.subset_span ⟨a, rfl⟩
  --> ih : ∀ (a : Fin 2), Ω a ∈ Dep V n  ⊢ Ω a ∈ Dep V (n + 1)
  | succ n ih => exact dep_succ.2 fun s => by rw [sl_Ω]; /-> s : Fin 3  ⊢ ∑ b, Am s a b • Ω b ∈ Dep V n -/ exact Submodule.sum_mem _ fun b _ => Submodule.smul_mem _ _ (ih b)
lemma dep_ev (f : V) : ∀ᶠ n in Filter.atTop, f ∈ Dep V n := by
  refine ind { carrier := {f : V | ∀ᶠ n in Filter.atTop, f ∈ Dep V n}, zero_mem' := by simp, add_mem' := ?_, smul_mem' := ?_ } ?_ ?_ f
  --> ⊢ ∀ {a b : V}, a ∈ {f | …} → b ∈ {f | ∀ᶠ (n : ℕ) in Filter.atTop, f ∈ Dep V n} → a + b ∈ {f | ∀ᶠ (n : ℕ) in Filter.atTop, f ∈ Dep V n}
  · exact fun h h' => (Filter.Eventually.and h h').mono fun n x => add_mem x.1 x.2
  --> ⊢ ∀ (c : ℝ) {x : V}, x ∈ {f | …} → c • x ∈ {f | ∀ᶠ (n : ℕ) in Filter.atTop, f ∈ Dep V n}
  · exact fun c a h => Filter.Eventually.mono h fun n x => Submodule.smul_mem _ c x
  --> ⊢ ∀ (a : Fin 2), Ω a ∈ { carrier := {f | …}, add_mem' := ⋯, zero_mem' := ⋯, smul_mem' := ⋯ }
  · exact fun a => Filter.Eventually.of_forall fun n => dep_Ω n a
  --> ⊢ ∀ (f : V), (∀ (s : Fin 3), (sl s) f ∈ { carrier := {f | …}, add_mem' := ⋯, zero_mem' := ⋯, smul_mem' := ⋯ }) → f ∈ { carrier := {f | ∀ᶠ (n : ℕ) in Filter.atTop, f ∈ Dep V n}, add_mem' := ⋯, zero_mem' := ⋯, smul_mem' := ⋯ }
  · intro f h
    --> h : ∀ (s : Fin 3), (sl s) f ∈ { carrier := {f | ∀ᶠ (n : ℕ) in Filter.atTop, f ∈ Dep V n}, add_mem' := ⋯, zero_mem' := ⋯, smul_mem' := ⋯ }
    show ∀ᶠ n in Filter.atTop, f ∈ Dep V n
    rw [← Filter.map_add_atTop_eq_nat 1, Filter.eventually_map]
    --> ⊢ ∀ᶠ (a : ℕ) in Filter.atTop, f ∈ Dep V (a + 1)
    exact (Filter.eventually_all.2 h).mono fun n => dep_succ.2
end AK
end

/-! ## Sorting the states by the position of their first defect -/
noncomputable section
namespace AK
open Finset Chain
open scoped RealInnerProductSpace
variable {V : Type} [NormedAddCommGroup V] [InnerProductSpace ℝ V] [Chain V]

/-- The states of a vacuum and one site that are orthogonal to the vacua. -/
def Al : Fin 3 → Fin 2 → Fin 4 → ℝ :=
  ![![![0, 0, pp, 0], ![0, 0, 0, 1]], ![![0, qq, 0, 0], ![0, 0, qq, 0]], ![![1, 0, 0, 0], ![0, pp, 0, 0]]]
def D0 (j : Fin 5) (a : Fin 2) (t : Fin 3) (k : Fin 4) : ℝ := ∑ s, vv j s t * Al s a k
def D1 (j : Fin 5) (a : Fin 2) (k : Fin 4) : ℝ := -∑ s, ∑ t, ∑ b, vv j s t * Am s a b * Al t b k
def P00 (t : Fin 3) (k : Fin 4) (u : Fin 3) (l : Fin 4) : ℝ := ∑ j, ∑ a, D0 j a t k * D0 j a u l
def P01 (t : Fin 3) (k l : Fin 4) : ℝ := ∑ j, ∑ a, D0 j a t k * D1 j a l
def P11 (k l : Fin 4) : ℝ := ∑ j, ∑ a, D1 j a k * D1 j a l

def ib {M : Type} [AddCommGroup M] [Module ℝ M] (l m : M →ₗ[ℝ] V) : M →ₗ[ℝ] M →ₗ[ℝ] ℝ := (innerₗ V).compl₁₂ l m
omit [Chain V] in
@[simp] lemma ib_eq {M : Type} [AddCommGroup M] [Module ℝ M] (l m : M →ₗ[ℝ] V) (x y) : ib l m x y = ⟪l x, m y⟫ := rfl
abbrev Form (V : Type) [AddCommGroup V] [Module ℝ V] := (Fin 4 → V) →ₗ[ℝ] (Fin 4 → V) →ₗ[ℝ] ℝ
def nK : Form V := ∑ k, ib (V := V) (.proj k) (.proj k)
def hK : Form V := ∑ k, ib (V := V) (HH ∘ₗ .proj k) (.proj k)
def p00 : Form V := ∑ t, ∑ k, ∑ u, ∑ l, P00 t k u l • ib (V := V) (sl t ∘ₗ .proj k) (sl u ∘ₗ .proj l)
def tK : Form V := ∑ t, ∑ k, ∑ l, P01 t k l • ib (V := V) (sl t ∘ₗ .proj k) (.proj l)
def p11 : Form V := ∑ k, ∑ l, P11 k l • ib (V := V) (.proj k) (.proj l)
def aK : Form V := p00 + p11 + hK
omit [Chain V] in
lemma nK_eq (ξ η : Fin 4 → V) : nK ξ η = ∑ k, ⟪ξ k, η k⟫ := by simp [nK]
lemma hK_eq (ξ η : Fin 4 → V) : hK ξ η = ∑ k, ⟪HH (ξ k), η k⟫ := by simp [hK]
lemma p00_eq (ξ η : Fin 4 → V) : p00 ξ η = ∑ t, ∑ k, ∑ u, ∑ l, P00 t k u l * ⟪sl t (ξ k), sl u (η l)⟫ := by simp [p00]
lemma tK_eq (ξ η : Fin 4 → V) : tK ξ η = ∑ t, ∑ k, ∑ l, P01 t k l * ⟪sl t (ξ k), η l⟫ := by simp [tK]
omit [Chain V] in
lemma p11_eq (ξ η : Fin 4 → V) : p11 ξ η = ∑ k, ∑ l, P11 k l * ⟪ξ k, η l⟫ := by simp [p11]
lemma aK_eq (ξ η : Fin 4 → V) : aK ξ η = p00 ξ η + p11 ξ η + hK ξ η := rfl

def d0 (j : Fin 5) (a : Fin 2) (ξ : Fin 4 → V) : V := ∑ t, ∑ k, D0 j a t k • sl t (ξ k)
def d1 (j : Fin 5) (a : Fin 2) (ξ : Fin 4 → V) : V := ∑ k, D1 j a k • ξ k
omit [Chain V] in
lemma gram_sum {ι κ μ : Type} [Fintype ι] [Fintype κ] [Fintype μ] (C : μ → ι → ℝ) (D : μ → κ → ℝ) (f : ι → V) (g : κ → V) :
    ∑ i, ∑ k, (∑ m, C m i * D m k) * ⟪f i, g k⟫ = ∑ m, ⟪∑ i, C m i • f i, ∑ k, D m k • g k⟫ := by
  simp only [sum_inner]; simp only [inner_sum, real_inner_smul_left, real_inner_smul_right, sum_mul]
  --> ⊢ ∑ x, ∑ x_1, ∑ i, C i x * D i x_1 * ⟪f x, g x_1⟫ = ∑ x, ∑ x_1, ∑ x_2, D x x_2 * (C x x_1 * ⟪f x_1, g x_2⟫)
  rw [sum_comm (γ := μ)]; refine sum_congr rfl fun i _ => ?_
  --> i : ι;  x✝ : i ∈ univ
  --> ⊢ ∑ x, ∑ i_1, C i_1 i * D i_1 x * ⟪f i, g x⟫ = ∑ x, ∑ x_1, D x x_1 * (C x i * ⟪f i, g x_1⟫)
  rw [sum_comm]; /-> ⊢ ∑ y, ∑ x, C y i * D y x * ⟪f i, g x⟫ = ∑ x, ∑ x_1, D x x_1 * (C x i * ⟪f i, g x_1⟫) -/ exact sum_congr rfl fun _ _ => sum_congr rfl fun _ _ => by ring
lemma p00_d (ξ η : Fin 4 → V) : p00 ξ η = ∑ j, ∑ a, ⟪d0 j a ξ, d0 j a η⟫ := by
  simpa only [Fintype.sum_prod_type, p00_eq, P00, d0] using gram_sum (ι := _ × _) (κ := _ × _) (μ := _ × _)
    (fun m i => D0 m.1 m.2 i.1 i.2) (fun m i => D0 m.1 m.2 i.1 i.2) (fun i => sl i.1 (ξ i.2)) (fun i => sl i.1 (η i.2))
lemma tK_d (ξ η : Fin 4 → V) : tK ξ η = ∑ j, ∑ a, ⟪d0 j a ξ, d1 j a η⟫ := by
  simpa only [Fintype.sum_prod_type, tK_eq, P01, d0, d1] using gram_sum (ι := _ × _) (μ := _ × _)
    (fun m i => D0 m.1 m.2 i.1 i.2) (fun m => D1 m.1 m.2) (fun i => sl i.1 (ξ i.2)) η
omit [Chain V] in
lemma p11_d (ξ η : Fin 4 → V) : p11 ξ η = ∑ j, ∑ a, ⟪d1 j a ξ, d1 j a η⟫ := by
  simpa only [Fintype.sum_prod_type, p11_eq, P11, d1] using gram_sum (μ := _ × _) (fun m => D1 m.1 m.2) (fun m => D1 m.1 m.2) ξ η
lemma aK_symm (ξ η : Fin 4 → V) : aK ξ η = aK η ξ := by
  simp only [aK_eq, p00_d, p11_d, hK_eq, HH_symm (ξ _), real_inner_comm (d0 _ _ ξ), real_inner_comm (d1 _ _ ξ)]
omit [Chain V] in
lemma nK_symm (ξ η : Fin 4 → V) : nK ξ η = nK η ξ := by simp only [nK_eq, real_inner_comm (ξ _)]
omit [Chain V] in
lemma nK_nonneg (ξ : Fin 4 → V) : 0 ≤ nK ξ ξ := by rw [nK_eq]; /-> ⊢ 0 ≤ ∑ k, ⟪ξ k, ξ k⟫ -/ exact sum_nonneg fun _ _ => real_inner_self_nonneg

def nxt (Φ : Fin 2 → V) : Fin 2 → V := fun b => -∑ s, ∑ a, Am s a b • sl s (Φ a)
def dfc : (Fin 2 → V) →ₗ[ℝ] Fin 4 → V := .pi fun k => ∑ s, ∑ a, Al s a k • (sl s ∘ₗ .proj a)
lemma dfc_eq (Φ : Fin 2 → V) (k) : dfc Φ k = ∑ s, ∑ a, Al s a k • sl s (Φ a) := by simp [dfc]
lemma sl_split (Φ : Fin 2 → V) (s a) : sl s (Φ a) = ∑ k, Al s a k • dfc Φ k - ∑ b, Am s a b • nxt Φ b := by
  have := qq_one
  --> this : qq ^ 2 = 1 - pp ^ 2
  fin_cases s <;> fin_cases a <;> simp [dfc_eq, nxt, Am, Al, Fin.sum_univ_four, Fin.sum_univ_three] <;> match_scalars <;> linarith
lemma exists_split (Ψ : Fin 2 → V) (ξ : Fin 4 → V) : ∃ Φ, nxt Φ = Ψ ∧ dfc Φ = ξ := by
  have := qq_one
  --> this : qq ^ 2 = 1 - pp ^ 2
  refine ⟨fun a => gl fun s => ∑ k, Al s a k • ξ k - ∑ b, Am s a b • Ψ b, ?_, ?_⟩ <;> ext k <;>
    simp only [dfc_eq, nxt, sl_gl] <;> fin_cases k <;> simp [Am, Al, Fin.sum_univ_four, Fin.sum_univ_three] <;> match_scalars <;> linarith
lemma form_split (β : V →ₗ[ℝ] V →ₗ[ℝ] ℝ) (Φ : Fin 2 → V) : ∑ a, ∑ s, β (sl s (Φ a)) (sl s (Φ a)) =
    ∑ b, β (nxt Φ b) (nxt Φ b) + ∑ k, β (dfc Φ k) (dfc Φ k) := by
  simp only [sl_split Φ]
  --> ⊢ ∑ x, ∑ x_1, (β (∑ k, Al x_1 x k • dfc Φ k - ∑ b, Am x_1 x b • nxt Φ b)) (∑ k, Al x_1 x k • dfc Φ k - ∑ b, Am x_1 x b • nxt Φ b) = …
  simp [Am, Al, Fin.sum_univ_four, Fin.sum_univ_three]
  ring_nf; simp only [qq_one]; ring
lemma d1_dfc (Φ : Fin 2 → V) (j a) : d1 j a (dfc Φ) = -∑ s, ∑ t, vv j s t • ∑ b, Am s a b • sl t (Φ b) := by
  have h0 := vv_Am j a 0; have h1 := vv_Am j a 1
  --> h0 : ∑ s, ∑ t, ∑ b, vv j s t * Am s a b * Am t b 0 = 0
  --> h1 : ∑ s, ∑ t, ∑ b, vv j s t * Am s a b * Am t b 1 = 0
  simp only [sl_split Φ, d1, D1]
  --> ⊢ ∑ k, (-∑ s, ∑ t, ∑ b, vv j s t * Am s a b * Al t b k) • dfc Φ k = -∑ x, ∑ x_1, vv j x x_1 • ∑ x_2, Am x a x_2 • (∑ k, Al x_1 x_2 k • dfc Φ k - ∑ b, Am x_1 x_2 b • nxt Φ b)
  simp only [Fin.sum_univ_four, Fin.sum_univ_three, Fin.sum_univ_two] at *
  match_scalars <;> linarith
lemma pr_split (Φ : Fin 2 → V) (j a) : pr j (Φ a) = d0 j a (dfc Φ) + d1 j a (dfc (nxt Φ)) := by
  simp only [d1_dfc, pr_eq, sl_split Φ, d0, D0, map_sub, map_sum, map_smul]
  --> ⊢ ∑ x, ∑ x_1, vv j x x_1 • (∑ x_2, Al x a x_2 • (sl x_1) (dfc Φ x_2) - ∑ x_2, Am x a x_2 • (sl x_1) (nxt Φ x_2)) = ∑ t, ∑ k, (∑ s, vv j s t * Al s a k) • (sl t) (dfc Φ k) + -∑ s, ∑ t, vv j s t • ∑ b, Am s a b • (sl t) (nxt Φ b)
  simp only [Fin.sum_univ_four, Fin.sum_univ_three, Fin.sum_univ_two]
  module

/-- The energy above `γ` of a state that is a vacuum on the left half. -/
def EU (γ : ℝ) : (Fin 2 → V) →ₗ[ℝ] (Fin 2 → V) →ₗ[ℝ] ℝ :=
  ∑ a, ib (V := V) (HH ∘ₗ .proj a) (.proj a) + p11.compl₁₂ dfc dfc - γ • ∑ a, ib (V := V) (.proj a) (.proj a)
lemma EU_eq (γ) (Φ : Fin 2 → V) : EU γ Φ Φ = ∑ a, ⟪HH (Φ a), Φ a⟫ + p11 (dfc Φ) (dfc Φ) - γ * ∑ a, ⟪Φ a, Φ a⟫ := by
  simp [EU, -Fin.sum_univ_two]
def ov (Φ : Fin 2 → V) : ℝ := ∑ a, ⟪Ω a, Φ a⟫
lemma ov_nxt (Φ : Fin 2 → V) : ov (nxt Φ) = -ov Φ := by
  simp only [ov, nxt, inner_sl _ (Φ _), sl_Ω, inner_neg_right, inner_sum, sum_inner, real_inner_smul_left, real_inner_smul_right]
  --> ⊢ ∑ a, -∑ x, ∑ x_1, Am x x_1 a * ⟪Ω a, (sl x) (Φ x_1)⟫ = -∑ x, ∑ x_1, ∑ x_2, Am x_1 x x_2 * ⟪Ω x_2, (sl x_1) (Φ x)⟫
  simp only [Fin.sum_univ_three, Fin.sum_univ_two]; ring
lemma EU_nxt (γ) (Φ : Fin 2 → V) : EU γ Φ Φ = EU γ (nxt Φ) (nxt Φ) +
    (aK (dfc Φ) (dfc Φ) - γ * nK (dfc Φ) (dfc Φ) + 2 * tK (dfc Φ) (dfc (nxt Φ))) := by
  have a := form_split (ib (V := V) .id .id) Φ
  --> a : ∑ a, ∑ s, ((ib LinearMap.id LinearMap.id) ((sl s) (Φ a))) ((sl s) (Φ a)) = ∑ b, ((ib LinearMap.id LinearMap.id) (nxt Φ b)) (nxt Φ b) + ∑ k, ((ib LinearMap.id LinearMap.id) (dfc Φ k)) (dfc Φ k)
  have b := form_split (ib (V := V) HH .id) Φ
  --> b : ∑ a, ∑ s, ((ib HH LinearMap.id) ((sl s) (Φ a))) ((sl s) (Φ a)) = ∑ b, ((ib HH LinearMap.id) (nxt Φ b)) (nxt Φ b) + ∑ k, ((ib HH LinearMap.id) (dfc Φ k)) (dfc Φ k)
  simp only [ib_eq, LinearMap.id_apply, ← inner_sl] at a b
  --> b : ∑ a, ∑ s, ⟪HH ((sl s) (Φ a)), (sl s) (Φ a)⟫ = ∑ b, ⟪HH (nxt Φ b), nxt Φ b⟫ + ∑ k, ⟪HH (dfc Φ k), dfc Φ k⟫
  --> a : ∑ a, ⟪Φ a, Φ a⟫ = ∑ b, ⟪nxt Φ b, nxt Φ b⟫ + ∑ k, ⟪dfc Φ k, dfc Φ k⟫
  simp only [EU_eq, inner_HH (Φ _), sum_add_distrib, a, b, aK_eq, hK_eq, nK_eq, p00_d, p11_d, tK_d]
  rw [sum_comm]
  simp only [pr_split Φ, real_inner_add_add_self, sum_add_distrib, ← mul_sum]; ring

variable (V) in
/-- The energy of two neighbouring positions of the first defect is nonnegative, up to a telescoping term. -/
def Local (γ : ℝ) : Prop :=
  ∃ P : (Fin 4 → V) → ℝ, ∀ ξ ξ', P ξ ≤ aK ξ ξ - γ * nK ξ ξ + 2 * tK ξ ξ' + P ξ'

lemma EU_of_local {γ} (h : Local V γ) (Φ : Fin 2 → V) (ho : ov Φ = 0) : 0 ≤ EU γ Φ Φ := by
  obtain ⟨P, hP⟩ := h
  --> P : (Fin 4 → V) → ℝ;  hP : ∀ (ξ ξ' : Fin 4 → V), P ξ ≤ (aK ξ) ξ - γ * (nK ξ) ξ + 2 * (tK ξ) ξ' + P ξ'
  let J := fun Φ : Fin 2 → V => EU γ Φ Φ - P (dfc Φ) + P 0
  have step : ∀ Φ, J (nxt Φ) ≤ J Φ := fun Φ => by
    --> ho : ov Φ✝ = 0  ⊢ J (nxt Φ) ≤ J Φ
    simp only [J]; /-> ⊢ ((EU γ) (nxt Φ)) (nxt Φ) - P (dfc (nxt Φ)) + P 0 ≤ ((EU γ) Φ) Φ - P (dfc Φ) + P 0 -/ linarith [EU_nxt γ Φ, hP (dfc Φ) (dfc (nxt Φ))]
  suffices 0 ≤ J Φ by have p := hP 0 (dfc Φ); simp [J] at p this; /-> this : 0 ≤ ((EU γ) Φ) Φ - P (dfc Φ) + P 0;  p : P 0 ≤ P (dfc Φ) -/ linarith
  obtain ⟨n, hn⟩ := (Filter.eventually_all.2 fun a => dep_ev (Φ a)).exists
  --> n : ℕ;  hn : ∀ (i : Fin 2), Φ i ∈ Dep V n
  induction n generalizing Φ with
  | succ n ih =>
    --> ih : ∀ (Φ : Fin 2 → V), ov Φ = 0 → (∀ (i : Fin 2), Φ i ∈ Dep V n) → 0 ≤ J Φ
    --> hn : ∀ (i : Fin 2), Φ i ∈ Dep V (n + 1)
    refine (ih _ (by simp [ov_nxt, ho]) fun b => ?_).trans (step Φ)
    --> b : Fin 2  ⊢ nxt Φ b ∈ Dep V n
    exact neg_mem (sum_mem fun s _ => sum_mem fun a _ => Submodule.smul_mem _ _ (dep_succ.1 (hn a) s))
  | zero =>
    --> hn : ∀ (i : Fin 2), Φ i ∈ Dep V 0
    obtain ⟨B, hB⟩ : ∃ B : (Fin 2 → V) →ₗ[ℝ] (Fin 2 → V) →ₗ[ℝ] ℝ, ∀ Φ, B Φ Φ ≤ J Φ :=
      ⟨EU γ - (aK - γ • nK).compl₁₂ dfc dfc, fun Φ => by have p := hP (dfc Φ) 0; simp [J] at p ⊢; /-> ho : ov Φ✝ = 0;  hn : ∀ (i : Fin 2), Φ✝ i ∈ Dep V 0;  p : P (dfc Φ) ≤ (aK (dfc Φ)) (dfc Φ) - γ * (nK (dfc Φ)) (dfc Φ) + P 0  ⊢ ((EU γ) Φ) Φ ≤ ((EU γ) Φ) Φ - P (dfc Φ) + P 0 + ((aK (dfc Φ)) (dfc Φ) - γ * (nK (dfc Φ)) (dfc Φ)) -/ linarith⟩
    let F := fun x y z : ℝ => (x • ![Ω 0, -Ω 1] + y • ![Ω 1, 0] + z • ![0, Ω 0] : Fin 2 → V)
    have hF : ∀ x y z, nxt (F x y z) = F (-(2 * pp ^ 2 - 1) * x) (pp ^ 2 * y) (pp ^ 2 * z) := by
      intro x y z; ext b
      --> x y z : ℝ;  b : Fin 2  ⊢ nxt (F x y z) b = F (-(2 * pp ^ 2 - 1) * x) (pp ^ 2 * y) (pp ^ 2 * z) b
      fin_cases b <;> simp [F, nxt, sl_Ω, Fin.sum_univ_three, Am] <;> match_scalars <;> ring_nf <;> simp only [qq_one] <;> ring
    obtain ⟨x, y, z, rfl⟩ : ∃ x y z, Φ = F x y z := by
      choose c hc using fun a => dep_zero.1 (hn a)
      --> c : Fin 2 → Fin 2 → ℝ;  hc : ∀ (a : Fin 2), ∑ b, c a b • Ω b = Φ a
      simp only [ov, ← hc, inner_sum, real_inner_smul_right, inner_Ω] at ho
      --> ho : (∑ x, ∑ x_1, c x x_1 * if x = x_1 then 1 else 0) = 0
      have : c 1 1 = -c 0 0 := by simp at ho; /-> ho : c 0 0 + c 1 1 = 0 -/ linarith
      use c 0 0, c 0 1, c 1 0; ext a; /-> a : Fin 2  ⊢ Φ a = F (c 0 0) (c 0 1) (c 1 0) a -/ fin_cases a <;> simp [F, ← hc, this, add_comm]
    --> ⊢ 0 ≤ J (F x y z)
    have le : ∀ n : ℕ, J (F ((-(2 * pp ^ 2 - 1)) ^ n * x) ((pp ^ 2) ^ n * y) ((pp ^ 2) ^ n * z)) ≤ J (F x y z) := by
      intro n; induction n with
      --> ⊢ J (F ((-(2 * pp ^ 2 - 1)) ^ 0 * x) ((pp ^ 2) ^ 0 * y) ((pp ^ 2) ^ 0 * z)) ≤ J (F x y z)
      | zero => simp
      --> ih : J (F ((-(2 * pp ^ 2 - 1)) ^ n * x) ((pp ^ 2) ^ n * y) ((pp ^ 2) ^ n * z)) ≤ J (F x y z)
      --> ⊢ J (F ((-(2 * pp ^ 2 - 1)) ^ (n + 1) * x) ((pp ^ 2) ^ (n + 1) * y) ((pp ^ 2) ^ (n + 1) * z)) ≤ J (F x y z)
      | succ n ih => simp only [pow_succ' _ n, mul_assoc, ← hF]; /-> ⊢ J (nxt (F ((-(2 * pp ^ 2 - 1)) ^ n * x) ((pp ^ 2) ^ n * y) ((pp ^ 2) ^ n * z))) ≤ J (F x y z) -/ exact (step _).trans ih
    have l1 : Filter.Tendsto (fun n : ℕ => (-(2 * pp ^ 2 - 1)) ^ n) Filter.atTop (nhds 0) := by
      simpa only [tendsto_pow_atTop_nhds_zero_iff, abs_neg] using lam1_to
    have l2 : Filter.Tendsto (fun n : ℕ => (pp ^ 2) ^ n) Filter.atTop (nhds 0) := by
      simpa only [tendsto_pow_atTop_nhds_zero_iff, abs_neg] using lam2_to
    have c : Continuous fun p : ℝ × ℝ => B (F (p.1 * x) (p.2 * y) (p.2 * z)) (F (p.1 * x) (p.2 * y) (p.2 * z)) := by
      simp only [F, map_add, map_smul, LinearMap.add_apply, LinearMap.smul_apply, smul_eq_mul]; /-> ⊢ Continuous fun p => p.1 * x * (p.1 * x * (B ![Ω 0, -Ω 1]) ![Ω 0, -Ω 1] + p.2 * y * (B ![Ω 1, 0]) ![Ω 0, -Ω 1] + p.2 * z * (B ![0, Ω 0]) ![Ω 0, -Ω 1]) + p.2 * y * (p.1 * x * (B ![Ω 0, -Ω 1]) ![Ω 1, 0] + p.2 * y * (B ![Ω 1, 0]) ![Ω 1, 0] + p.2 * z * (B ![0, Ω 0]) ![Ω 1, 0]) + p.2 * z * (p.1 * x * (B ![Ω 0, -Ω 1]) ![0, Ω 0] + p.2 * y * (B ![Ω 1, 0]) ![0, Ω 0] + p.2 * z * (B ![0, Ω 0]) ![0, Ω 0]) -/ fun_prop
    exact le_of_tendsto' ((c.tendsto' (0, 0) 0 (by simp only [F, zero_mul, zero_smul, add_zero, map_zero])).comp (l1.prodMk_nhds l2))
      fun n => (hB _).trans (le n)

lemma EU_of_trial {γ} (u : Fin 4 → V) (h : aK u u - γ * nK u u + 2 * tK u u < 0) : ∃ Φ : Fin 2 → V, ov Φ = 0 ∧ EU γ Φ Φ < 0 := by
  obtain ⟨Ψ, a, b⟩ := exists_split 0 u
  --> Ψ : Fin 2 → V;  a : nxt Ψ = 0;  b : dfc Ψ = u
  have : ∀ n : ℕ, ∃ Φ : Fin 2 → V, ov Φ = 0 ∧ dfc Φ = u ∧ EU γ Φ Φ = EU γ Ψ Ψ + n * (aK u u - γ * nK u u + 2 * tK u u) := by
    intro n; induction n with
    --> ⊢ ∃ Φ, ov Φ = 0 ∧ dfc Φ = u ∧ ((EU γ) Φ) Φ = ((EU γ) Ψ) Ψ + ↑0 * ((aK u) u - γ * (nK u) u + 2 * (tK u) u)
    | zero => exact ⟨Ψ, by rw [← neg_eq_zero, ← ov_nxt, a]; simp [ov], b, by simp⟩
    | succ n ih =>
      --> n : ℕ
      --> ih : ∃ Φ, ov Φ = 0 ∧ dfc Φ = u ∧ ((EU γ) Φ) Φ = ((EU γ) Ψ) Ψ + ↑n * ((aK u) u - γ * (nK u) u + 2 * (tK u) u)
      --> ⊢ ∃ Φ, ov Φ = 0 ∧ dfc Φ = u ∧ ((EU γ) Φ) Φ = ((EU γ) Ψ) Ψ + ↑(n + 1) * ((aK u) u - γ * (nK u) u + 2 * (tK u) u)
      obtain ⟨X, o, d, e⟩ := ih
      --> X : Fin 2 → V;  o : ov X = 0;  d : dfc X = u
      --> e : ((EU γ) X) X = ((EU γ) Ψ) Ψ + ↑n * ((aK u) u - γ * (nK u) u + 2 * (tK u) u)
      obtain ⟨Φ, a, b⟩ := exists_split X u
      --> Φ : Fin 2 → V;  a : nxt Φ = X;  b : dfc Φ = u
      exact ⟨Φ, by rw [← neg_eq_zero, ← ov_nxt, a, o], b, by rw [EU_nxt, a, b, d, e]; push_cast; /-> ⊢ ((EU γ) Ψ) Ψ + ↑n * … + ((aK u) u - γ * (nK u) u + 2 * (tK u) u) = ((EU γ) Ψ) Ψ + (↑n + 1) * ((aK u) u - γ * (nK u) u + 2 * (tK u) u) -/ ring⟩
  obtain ⟨n, hn⟩ := exists_lt_nsmul (neg_pos.2 h) (EU γ Ψ Ψ)
  --> n : ℕ;  hn : ((EU γ) Ψ) Ψ < n • -((aK u) u - γ * (nK u) u + 2 * (tK u) u)
  obtain ⟨Φ, o, -, e⟩ := this n
  --> Φ : Fin 2 → V;  o : ov Φ = 0
  --> e : ((EU γ) Φ) Φ = ((EU γ) Ψ) Ψ + ↑n * ((aK u) u - γ * (nK u) u + 2 * (tK u) u)
  exact ⟨Φ, o, by rw [nsmul_eq_mul] at hn; /-> hn : ((EU γ) Ψ) Ψ < ↑n * -((aK u) u - γ * (nK u) u + 2 * (tK u) u)  ⊢ ((EU γ) Φ) Φ < 0 -/ linarith⟩

def em : ℕ → (W → Fin 2 → ℝ) →ₗ[ℝ] V
  | 0 => Fintype.linearCombination ℝ Ω ∘ₗ .proj []
  | n + 1 => gl ∘ₗ .pi fun s => em n ∘ₗ LinearMap.funLeft ℝ _ (List.cons s)
lemma em_zero (φ) : (em 0 φ : V) = ∑ b, φ [] b • Ω b := rfl
lemma sl_em (n s φ) : sl s (em (n + 1) φ : V) = em n fun w => φ (s :: w) := sl_gl _ _
lemma inner_em (n φ χ) : ⟪(em n φ : V), em n χ⟫ = ∑ w ∈ words n, ∑ b, φ w b * χ w b := by
  induction n generalizing φ χ with
  --> ⊢ ⟪(em 0) φ, (em 0) χ⟫ = ∑ w ∈ words 0, ∑ b, φ w b * χ w b
  | zero => simp only [em_zero, inner_sum, sum_inner, real_inner_smul_left, real_inner_smul_right, inner_Ω]; /-> ⊢ ∑ x, ∑ x_1, χ [] x * (φ [] x_1 * if x_1 = x then 1 else 0) = ∑ w ∈ words 0, ∑ b, φ w b * χ w b -/ simp [sum_zero_words, mul_comm]
  --> ih : ∀ (φ χ : W → Fin 2 → ℝ), ⟪(em n) φ, (em n) χ⟫ = ∑ w ∈ words n, ∑ b, φ w b * χ w b
  --> ⊢ ⟪(em (n + 1)) φ, (em (n + 1)) χ⟫ = ∑ w ∈ words (n + 1), ∑ b, φ w b * χ w b
  | succ n ih => rw [inner_sl, sum_cons_words]; /-> ⊢ ∑ s, ⟪(sl s) ((em (n + 1)) φ), (sl s) ((em (n + 1)) χ)⟫ = ∑ s, ∑ w ∈ words n, ∑ b, φ (s :: w) b * χ (s :: w) b -/ simp only [sl_em, ih]
lemma em_mix (n) (c : Fin 2 → ℝ) (φ : Fin 2 → W → Fin 2 → ℝ) : ∑ a, c a • (em n (φ a) : V) = em n fun w b => ∑ a, c a * φ a w b := by
  simp only [← map_smul, ← map_sum]; /-> ⊢ (em n) (∑ x, c x • φ x) = (em n) fun w b => ∑ a, c a * φ a w b -/ congr 1
lemma em_Aw (n a) : (Ω a : V) = em n fun w => Aw w a := by
  induction n generalizing a with
  --> ⊢ Ω a = (em 0) fun w => Aw w a
  | zero => simp [em_zero, Aw, Matrix.one_apply]
  --> ih : ∀ (a : Fin 2), Ω a = (em n) fun w => Aw w a  ⊢ Ω a = (em (n + 1)) fun w => Aw w a
  | succ n ih => exact sl_ext fun s => by simp only [sl_em, sl_Ω]; simp only [ih, em_mix]; /-> s : Fin 3  ⊢ ((em n) fun w b => ∑ a_1, Am s a a_1 * Aw w a_1 b) = (em n) fun w => Aw (s :: w) a -/ rfl
lemma em_onto {n} {f : V} (h : f ∈ Dep V n) : ∃ φ, em n φ = f := by
  induction n generalizing f with
  --> h : f ∈ Dep V 0  ⊢ ∃ φ, (em 0) φ = f
  | zero => obtain ⟨c, h⟩ := dep_zero.1 h; /-> c : Fin 2 → ℝ;  h : ∑ b, c b • Ω b = f -/ exact ⟨fun _ => c, h⟩
  | succ n ih =>
    --> ih : ∀ {f : V}, f ∈ Dep V n → ∃ φ, (em n) φ = f;  h : f ∈ Dep V (n + 1)  ⊢ ∃ φ, (em (n + 1)) φ = f
    choose φ hφ using fun s => ih (dep_succ.1 h s)
    --> φ : Fin 3 → W → Fin 2 → ℝ;  hφ : ∀ (s : Fin 3), (em n) (φ s) = (sl s) f
    exact ⟨fun w => φ (w.headD 0) w.tail, sl_ext fun s => by rw [sl_em]; /-> s : Fin 3  ⊢ ((em n) fun w => φ ((s :: w).headD 0) (s :: w).tail) = (sl s) f -/ exact hφ s⟩
lemma em_bq (n) (g : Fin 3 → Fin 3 → W → Fin 2 → ℝ) :
    ∑ j, ⟪∑ s, ∑ t, vv j s t • (em n (g s t) : V), ∑ s, ∑ t, vv j s t • em n (g s t)⟫ = ∑ w ∈ words n, ∑ b, bq fun s t => g s t w b := by
  simp only [← map_smul, ← map_sum, inner_em, bq_eq]
  --> ⊢ ∑ x, ∑ w ∈ words n, ∑ b, (∑ x_1, ∑ x_2, vv x x_1 x_2 • g x_1 x_2) w b * (∑ x_1, ∑ x_2, vv x x_1 x_2 • g x_1 x_2) w b = ∑ x ∈ words n, ∑ x_1, ∑ j, (∑ s, ∑ t, vv j s t * g s t x x_1) ^ 2
  rw [sum_comm]; refine sum_congr rfl fun w _ => ?_
  --> w : W;  x✝ : w ∈ words n  ⊢ ∑ x, … = ∑ x, ∑ j, (∑ s, ∑ t, vv j s t * g s t w x) ^ 2
  rw [sum_comm]; /-> ⊢ ∑ y, ∑ x, … w y * … w y = … -/ simp only [Finset.sum_apply, Pi.smul_apply, smul_eq_mul, sq]
lemma em_HH (n φ) : ⟪HH (em (n + 1) φ : V), em (n + 1) φ⟫ =
    (∑ b, Eo n fun w => φ w b) + ∑ w ∈ words n, ∑ b, bq fun s t => ∑ c, φ (w ++ [s]) c * Am t c b := by
  induction n generalizing φ with
  | zero =>
    --> ⊢ ⟪HH ((em (0 + 1)) φ), (em (0 + 1)) φ⟫ = (∑ b, Eo 0 fun w => φ w b) + ∑ w ∈ words 0, …
    have a : ∀ t φ, sl t (em 0 φ : V) = em 0 fun _ b => ∑ c, φ [] c * Am t c b := by
      intro t φ; simp [em_zero, sl_Ω]; /-> t : Fin 3  ⊢ φ [] 0 • Am t 0 0 • Ω 0 + φ [] 0 • Am t 0 1 • Ω 1 + (φ [] 1 • Am t 1 0 • Ω 0 + φ [] 1 • Am t 1 1 • Ω 1) = (φ [] 0 * Am t 0 0 + φ [] 1 * Am t 1 0) • Ω 0 + (φ [] 0 * Am t 0 1 + φ [] 1 * Am t 1 1) • Ω 1 -/ module
    --> a : ∀ (t : Fin 3) (φ : W → Fin 2 → ℝ), (sl t) ((em 0) φ) = (em 0) fun x b => ∑ c, φ [] c * Am t c b
    have b : ∀ φ, HH (em 0 φ : V) = 0 := by simp [em_zero, HH_Ω]
    rw [inner_HH]; simp only [pr_eq, sl_em, a, b, em_bq]; /-> ⊢ (∑ w ∈ words 0, ∑ b, bq fun s t => ∑ c, φ [s] c * Am t c b) + ∑ x, ⟪0, (em 0) fun w => φ (x :: w)⟫ = … -/ simp [Eo, words]
  | succ n ih =>
    --> ih : ∀ (φ : W → Fin 2 → ℝ), ⟪HH ((em (n + 1)) φ), (em (n + 1)) φ⟫ = (∑ b, Eo n fun w => φ w b) + ∑ w ∈ words n, ∑ b, bq fun s t => ∑ c, φ (w ++ [s]) c * Am t c b
    --> ⊢ ⟪HH ((em (n + 1 + 1)) φ), (em (n + 1 + 1)) φ⟫ = (∑ b, Eo (n + 1) fun w => φ w b) + ∑ w ∈ words (n + 1), …
    rw [inner_HH]; simp only [pr_eq, sl_em, ih, em_bq, Eo, sum_cons_words]
    --> ⊢ (∑ w ∈ words n, ∑ b, bq fun s t => φ (s :: t :: w) b) + ∑ x, ((∑ b, Eo n fun w => φ (x :: w) b) + ∑ w ∈ words n, ∑ b, bq fun s t => ∑ c, φ (x :: (w ++ [s])) c * Am t c b) = ∑ b, ((∑ x ∈ words n, bq fun s t => φ (s :: t :: x) b) + ∑ x, Eo n fun w => φ (x :: w) b) + ∑ s, ∑ w ∈ words n, ∑ b, bq fun s_1 t => ∑ c, φ (s :: w ++ [s_1]) c * Am t c b
    simp only [Fin.sum_univ_two, sum_add_distrib, List.cons_append]; ring
lemma em_spec (γ n) (Φ : W → M2) : ov (fun a => (em (n + 1) fun w => Φ w a : V)) = OV n Φ ∧
    EU γ (fun a => (em (n + 1) fun w => Φ w a : V)) (fun a => em (n + 1) fun w => Φ w a) = EI n Φ + EB n Φ - γ * NN n Φ := by
  constructor
  --> ⊢ (ov fun a => (em (n + 1)) fun w => Φ w a) = OV n Φ
  · simp only [ov, OV, em_Aw (n + 1), inner_em, Fintype.sum_prod_type, ent_eq]; /-> ⊢ ∑ x, ∑ w ∈ words (n + 1), ∑ b, Aw w x b * Φ w x b = ∑ w ∈ words (n + 1), ∑ x, ∑ x_1, Aw w x x_1 * Φ w x x_1 -/ rw [sum_comm]
  --> ⊢ (((EU γ) fun a => (em (n + 1)) fun w => Φ w a) fun a => (em (n + 1)) fun w => Φ w a) = EI n Φ + EB n Φ - γ * NN n Φ
  · rw [EU_eq, p11_d, sum_comm]
    --> ⊢ ∑ a, ⟪HH ((em (n + 1)) fun w => Φ w a), (em (n + 1)) fun w => Φ w a⟫ + ∑ y, ∑ x, ⟪d1 x y (dfc …), d1 x y (dfc …)⟫ - γ * ∑ a, ⟪(em (n + 1)) fun w => Φ w a, (em (n + 1)) fun w => Φ w a⟫ = EI n Φ + EB n Φ - γ * NN n Φ
    simp only [d1_dfc, inner_neg_neg, sl_em, em_mix, em_bq, em_HH, inner_em, EI, EB, NN, fro, Fintype.sum_prod_type, ent_eq, Matrix.mul_apply, sq]
    simp only [Fin.sum_univ_two, sum_add_distrib]; ring

theorem bulk_of_local {γ} (h : Local V γ) : BulkGap γ := fun n Φ ho => by
  --> ⊢ γ * NN n Φ ≤ EI n Φ + EB n Φ
  obtain ⟨a, b⟩ := em_spec (V := V) γ n Φ
  --> a : (ov fun a => (em (n + 1)) fun w => Φ w a) = OV n Φ
  --> b : (((EU γ) fun a => (em (n + 1)) fun w => Φ w a) fun a => (em (n + 1)) fun w => Φ w a) = EI n Φ + EB n Φ - γ * NN n Φ
  linarith [EU_of_local h _ (a.trans ho)]
theorem not_bulk {γ} (u : Fin 4 → V) (h : aK u u - γ * nK u u + 2 * tK u u < 0) : ¬BulkGap γ := fun H => by
  --> ⊢ False
  obtain ⟨Φ, o, e⟩ := EU_of_trial u h
  --> Φ : Fin 2 → V;  o : ov Φ = 0;  e : ((EU γ) Φ) Φ < 0
  obtain ⟨n, hn⟩ := ((Filter.tendsto_add_atTop_nat 1).eventually (Filter.eventually_all.2 fun a => dep_ev (Φ a))).exists
  --> n : ℕ;  hn : ∀ (i : Fin 2), Φ i ∈ Dep V (n + 1)
  choose φ hφ using fun a => em_onto (hn a)
  --> φ : Fin 2 → W → Fin 2 → ℝ;  hφ : ∀ (a : Fin 2), (em (n + 1)) (φ a) = Φ a
  obtain rfl := funext hφ
  --> o : (ov fun x => (em (n + 1)) (φ x)) = 0
  --> e : (((EU γ) fun x => (em (n + 1)) (φ x)) fun x => (em (n + 1)) (φ x)) < 0
  --> hn : ∀ (i : Fin 2), (fun x => (em (n + 1)) (φ x)) i ∈ Dep V (n + 1)
  --> hφ : ∀ (a : Fin 2), (em (n + 1)) (φ a) = (fun x => (em (n + 1)) (φ x)) a
  obtain ⟨a, b⟩ := em_spec (V := V) γ n fun w a => φ a w
  --> a : (ov fun a => (em (n + 1)) fun w => φ a w) = OV n fun w a => φ a w
  --> b : (((EU γ) fun a => (em (n + 1)) fun w => φ a w) fun a => (em (n + 1)) fun w => φ a w) = ((EI n fun w a => φ a w) + EB n fun w a => φ a w) - γ * NN n fun w a => φ a w
  linarith [H n _ (a.symm.trans o), b.symm.trans_lt e]
end AK
end

/-! ## The two small certificates -/
noncomputable section
set_option maxRecDepth 10000
namespace AK
open Finset Chain
open scoped RealInnerProductSpace

lemma n_dm : Numerics.dm = deformation := by norm_num [Numerics.dm, Numerics.num, Numerics.den, deformation]
lemma n_pp : Numerics.pp = pp := by rw [Numerics.pp, n_dm, pp]
lemma n_qq : Numerics.qq = qq := by rw [Numerics.qq, n_dm, qq]
lemma n_A (s : Fin 3) (a b : Fin 2) : Numerics.A s a b = Am s a b := by
  fin_cases s <;> fin_cases a <;> fin_cases b <;> simp [Numerics.A, Am, n_pp, n_qq]
lemma n_Al (s : Fin 3) (a : Fin 2) (b : Fin 4) : Numerics.Al s a b = Al s a b := by
  fin_cases s <;> fin_cases a <;> fin_cases b <;> simp [Numerics.Al, Al, n_pp, n_qq]
lemma n_vv (j : Fin 5) (s t : Fin 3) : Numerics.vv j s t = vv j s t := by
  fin_cases j <;> fin_cases s <;> fin_cases t <;> simp [Numerics.vv, vv, pairState, n_dm, div_eq_mul_inv]
def hh (s t u v : Fin 3) : ℝ := ∑ j, vv j s t * vv j u v
lemma n_hh (s t u v : Fin 3) : Numerics.hh s t u v = hh s t u v := by simp only [Numerics.hh, hh, sum_range, n_vv]
lemma n_P00 (t u : Fin 3) (k l : Fin 4) : Numerics.P00 t k u l = P00 t k u l := by
  simp only [Numerics.P00, Numerics.D0, P00, D0, sum_range, n_vv, n_Al]
lemma n_P01 (t : Fin 3) (k l : Fin 4) : Numerics.P01 t k l = P01 t k l := by
  simp only [Numerics.P01, Numerics.D0, Numerics.D1, P01, D0, D1, sum_range, n_vv, n_Al, n_A]
lemma n_P11 (k l : Fin 4) : Numerics.P11 k l = P11 k l := by
  simp only [Numerics.P11, Numerics.D1, P11, D1, sum_range, n_vv, n_Al, n_A]

lemma sum_dm (a N : ℕ) (f : ℕ → ℕ → ℝ) : ∑ p ∈ range (a * N), f (p / N) (p % N) = ∑ s ∈ range a, ∑ j ∈ range N, f s j := by
  induction a with
  | zero => simp
  | succ a ih =>
    rw [add_one_mul, sum_range_add, ih, sum_range_succ]
    congr! 2 with j hj; rw [mem_range] at hj
    rw [mul_comm, Nat.mul_add_div (by omega), Nat.mul_add_mod, Nat.div_eq_of_lt hj, Nat.mod_eq_of_lt hj, add_zero]

abbrev Mat := ℕ → ℕ → ℝ
section forms
variable {E : Type} [NormedAddCommGroup E] [InnerProductSpace ℝ E] (N M : ℕ) (Q R : Mat) (z w : ℕ → E)
def Bf : ℝ := ∑ p ∈ range N, ∑ q ∈ range M, Q p q * ⟪z p, w q⟫
lemma Bf_add : Bf N M (Q + R) z w = Bf N M Q z w + Bf N M R z w := by simp [Bf, add_mul, sum_add_distrib]
lemma Bf_sub : Bf N M (Q - R) z w = Bf N M Q z w - Bf N M R z w := by simp [Bf, sub_mul]
lemma Bf_smul (c : ℝ) : Bf N M (c • Q) z w = c * Bf N M Q z w := by simp [Bf, mul_sum, mul_assoc]
lemma Bf_one : Bf N N Numerics.one z w = ∑ p ∈ range N, ⟪z p, w p⟫ :=
  sum_congr rfl fun p hp => by simp [Numerics.one, hp, -mem_range]
lemma Bf_real (x y : ℕ → ℝ) : Bf N M Q x y = ∑ p ∈ range N, (∑ q ∈ range M, Q p q * y q) * x p := by simp [Bf, sum_mul, mul_assoc]
lemma Bf_outer (r : ℕ) (v : Mat) (x y : ℕ → ℝ) : Bf N M (fun p q => ∑ a ∈ range r, v a p * v a q) x y =
    ∑ a : Fin r, (∑ p ∈ range N, v a p * x p) * ∑ q ∈ range M, v a q * y q := by
  simpa only [Bf, sum_range, smul_eq_mul, Real.inner_apply] using
    gram_sum (fun (a : Fin r) (p : Fin N) => v a p) (fun a (p : Fin M) => v a p) (fun p => x p) fun p => y p
lemma Bf_sandwich (x y : ℕ → ℝ) (h : ∀ i < N, y i = ∑ p ∈ range N, R i p * x p) :
    Bf N N (fun p q => ∑ i ∈ range N, R i p * ∑ j ∈ range N, Q i j * R j q) x x = Bf N N Q y y := by
  have := gram_sum (fun (i p : Fin N) => R i p) (fun i (q : Fin N) => ∑ j : Fin N, Q i j * R j q) (fun p => x p) fun p => x p
  --> this : ∑ i, ∑ k, (∑ m, R ↑m ↑i * ∑ j, Q ↑m ↑j * R ↑j ↑k) * ⟪x ↑i, x ↑k⟫ = ∑ m, ⟪∑ i, R ↑m ↑i • x ↑i, ∑ k, (∑ j, Q ↑m ↑j * R ↑j ↑k) • x ↑k⟫
  simp only [Bf, sum_range, this]
  --> ⊢ ∑ m, ⟪∑ i, R ↑m ↑i • x ↑i, ∑ k, (∑ j, Q ↑m ↑j * R ↑j ↑k) • x ↑k⟫ = ∑ i, ∑ i_1, Q ↑i ↑i_1 * ⟪y ↑i, y ↑i_1⟫
  refine sum_congr rfl fun i _ => ?_
  --> i : Fin N;  x✝ : i ∈ univ
  --> ⊢ ⟪∑ i_1, R ↑i ↑i_1 • x ↑i_1, ∑ k, (∑ j, Q ↑i ↑j * R ↑j ↑k) • x ↑k⟫ = ∑ i_1, Q ↑i ↑i_1 * ⟪y ↑i, y ↑i_1⟫
  simp only [h _ (Fin.is_lt _), sum_range, Real.inner_apply, smul_eq_mul, mul_left_comm (Q _ _), ← mul_sum]
  --> ⊢ (∑ x_1, R ↑i ↑x_1 * x ↑x_1) * ∑ x_1, (∑ j, Q ↑i ↑j * R ↑j ↑x_1) * x ↑x_1 = (∑ x_1, R ↑i ↑x_1 * x ↑x_1) * ∑ i_1, Q ↑i ↑i_1 * ∑ i, R ↑i_1 ↑i * x ↑i
  congr 1; simp only [sum_mul, mul_sum, mul_assoc]; /-> ⊢ ∑ x_1, ∑ x_2, Q ↑i ↑x_2 * (R ↑x_2 ↑x_1 * x ↑x_1) = ∑ x_1, ∑ i_1, Q ↑i ↑x_1 * (R ↑x_1 ↑i_1 * x ↑i_1) -/ exact sum_comm
lemma Bf_blocks {a K L : ℕ} {σ ι τ κ : ℕ → ℕ}
    (h : ∀ f : Mat, ∑ p ∈ range K, f (σ p) (ι p) = ∑ s ∈ range a, ∑ j ∈ range N, f s j)
    (k : ∀ f : Mat, ∑ p ∈ range L, f (τ p) (κ p) = ∑ s ∈ range a, ∑ j ∈ range M, f s j) (z w : ℕ → ℕ → E) :
    Bf K L (fun p q => if σ p = τ q then Q (ι p) (κ q) else 0) (fun p => z (σ p) (ι p)) (fun q => w (τ q) (κ q))
      = ∑ s : Fin a, Bf N M Q (z s) (w s) := by
  rw [Bf, h fun s j => ∑ q ∈ range L, (if s = τ q then Q j (κ q) else 0) * ⟪z s j, w (τ q) (κ q)⟫, sum_range]
  --> ⊢ ∑ i, ∑ j ∈ range N, ∑ q ∈ range L, (if ↑i = τ q then Q j (κ q) else 0) * ⟪z (↑i) j, w (τ q) (κ q)⟫ = ∑ s, Bf N M Q (z ↑s) (w ↑s)
  refine sum_congr rfl fun s _ => sum_congr rfl fun j _ => ?_
  --> s : Fin a;  x✝¹ : s ∈ univ;  j : ℕ;  x✝ : j ∈ range N
  --> ⊢ ∑ q ∈ range L, (if ↑s = τ q then Q j (κ q) else 0) * ⟪z (↑s) j, w (τ q) (κ q)⟫ = ∑ q ∈ range M, Q j q * ⟪z (↑s) j, w (↑s) q⟫
  rw [k fun t i => (if s = t then Q j i else 0) * ⟪z s j, w t i⟫]; /-> ⊢ ∑ s_1 ∈ range a, ∑ j_1 ∈ range M, (if ↑s = s_1 then Q j j_1 else 0) * ⟪z (↑s) j, w s_1 j_1⟫ = … -/ simp
def blk (A B C : Mat) : Mat := fun p q => if p < N then (if q < N then A p q else B p (q - N)) else if q < N then 0 else C (p - N) (q - N)
def cat : ℕ → E := fun p => if p < N then z p else w (p - N)
lemma Bf_blk (A B C : Mat) : Bf (N + M) (N + M) (blk N A B C) (cat N z w) (cat N z w) = Bf N N A z z + Bf N M B z w + Bf M M C w w := by
  simp only [Bf, sum_range_add, sum_add_distrib]; simp [sum_range, blk, cat, add_assoc]

lemma psd_vec {N Q} (h : Numerics.psd N Q) : 0 ≤ Bf N N Q z z := by
  let S := Submodule.span ℝ (Set.range fun i : Fin N => z i)
  have : FiniteDimensional ℝ S := FiniteDimensional.span_of_finite ℝ (Set.finite_range _)
  let b := stdOrthonormalBasis ℝ S
  have e : ∀ p q : Fin N, ⟪z p, z q⟫ = ∑ i, ⟪z p, (b i).1⟫ * ⟪(b i).1, z q⟫ := fun p q =>
    (b.sum_inner_mul_inner ⟨z p, Submodule.subset_span ⟨p, rfl⟩⟩ ⟨z q, Submodule.subset_span ⟨q, rfl⟩⟩).symm
  refine (sum_nonneg (s := univ) fun i _ => h fun p => ⟪z p, (b i).1⟫).trans_eq ?_
  --> ⊢ ∑ i, ∑ i_1 ∈ range N, ∑ j ∈ range N, ⟪z i_1, ↑(b i)⟫ * Q i_1 j * ⟪z j, ↑(b i)⟫ = Bf N N Q z z
  simp only [Bf, sum_range, e, mul_sum]
  --> ⊢ ∑ x, ∑ i, ∑ i_1, ⟪z ↑i, ↑(b x)⟫ * Q ↑i ↑i_1 * ⟪z ↑i_1, ↑(b x)⟫ = ∑ x, ∑ x_1, ∑ i, Q ↑x ↑x_1 * (⟪z ↑x, ↑(b i)⟫ * ⟪↑(b i), z ↑x_1⟫)
  rw [sum_comm]; refine sum_congr rfl fun p _ => ?_
  --> p : Fin N;  x✝ : p ∈ univ
  --> ⊢ ∑ x, ∑ i, ⟪z ↑p, ↑(b x)⟫ * Q ↑p ↑i * ⟪z ↑i, ↑(b x)⟫ = ∑ x, ∑ i, Q ↑p ↑x * (⟪z ↑p, ↑(b i)⟫ * ⟪↑(b i), z ↑x⟫)
  rw [sum_comm]; /-> ⊢ ∑ y, ∑ x, ⟪z ↑p, ↑(b x)⟫ * Q ↑p ↑y * ⟪z ↑y, ↑(b x)⟫ = ∑ x, ∑ i, Q ↑p ↑x * (⟪z ↑p, ↑(b i)⟫ * ⟪↑(b i), z ↑x⟫) -/ exact sum_congr rfl fun q _ => sum_congr rfl fun i _ => by rw [real_inner_comm (z q)]; /-> q : Fin N;  x✝¹ : q ∈ univ;  i : Fin (Module.finrank ℝ ↥S);  x✝ : i ∈ univ  ⊢ ⟪z ↑p, ↑(b i)⟫ * Q ↑p ↑q * ⟪z ↑q, ↑(b i)⟫ = Q ↑p ↑q * (⟪z ↑p, ↑(b i)⟫ * ⟪z ↑q, ↑(b i)⟫) -/ ring
end forms

variable {V : Type} [NormedAddCommGroup V] [InnerProductSpace ℝ V] [Chain V]
def up (N : ℕ) (z : ℕ → V) : ℕ → V := fun p => sl (Fin.ofNat 3 (p / N)) (z (p % N))
def gr (z : ℕ → V) : ℕ → ℝ := fun p => ⟪z (p / 2), Ω (Fin.ofNat 2 (p % 2))⟫
def ext (N M : ℕ) (Q : Mat) : Mat := fun p q => if p / N = q / M then Q (p % N) (q % M) else 0
def kr2 (Q : Mat) : Mat := fun p q => if p % 2 = q % 2 then Q (p / 2) (q / 2) else 0
def cutv (N : ℕ) (v : ℕ → ℝ) : ℕ → ℝ := fun p => ∑ a ∈ range 2, Numerics.A (p / 2 / N) a (p % 2) * v (p / 2 % N * 2 + a)
def cutL (N : ℕ) (Q : Mat) : Mat := fun p q => cutv N (fun i => Q i q) p
def cutR (N : ℕ) (Q : Mat) : Mat := fun p => cutv N (Q p)
def perp (f : V) : V := f - ∑ b, ⟪f, Ω b⟫ • Ω b
lemma inner_perp (f g : V) : ⟪perp f, perp g⟫ = ⟪f, g⟫ - ∑ b, ⟪f, Ω b⟫ * ⟪g, Ω b⟫ := by
  simp only [perp, inner_sub_left, inner_sub_right, inner_sum, sum_inner, real_inner_smul_left, real_inner_smul_right, inner_Ω]
  --> ⊢ ⟪f, g⟫ - ∑ x, ⟪f, Ω x⟫ * ⟪Ω x, g⟫ - ∑ x, (⟪g, Ω x⟫ * ⟪f, Ω x⟫ - ∑ x_1, ⟪g, Ω x⟫ * (⟪f, Ω x_1⟫ * if x_1 = x then 1 else 0)) = ⟪f, g⟫ - ∑ b, ⟪f, Ω b⟫ * ⟪g, Ω b⟫
  simp [real_inner_comm g]

lemma Bf_ext (N M Q) (z w : ℕ → V) : Bf (3 * N) (3 * M) (ext N M Q) (up N z) (up M w) = Bf N M Q z w := by
  refine (Bf_blocks N M Q (sum_dm 3 N) (sum_dm 3 M) (fun s j => sl (Fin.ofNat 3 s) (z j)) fun s j => sl (Fin.ofNat 3 s) (w j)).trans ?_
  --> ⊢ (∑ s, Bf N M Q (fun j => (sl (Fin.ofNat 3 ↑s)) (z j)) fun j => (sl (Fin.ofNat 3 ↑s)) (w j)) = Bf N M Q z w
  simp only [Bf, inner_sl (z _), Fin.ofNat_val_eq_self]; /-> ⊢ ∑ s, ∑ x ∈ range N, ∑ x_1 ∈ range M, Q x x_1 * ⟪(sl s) (z x), (sl s) (w x_1)⟫ = ∑ x ∈ range N, ∑ x_1 ∈ range M, Q x x_1 * ∑ s, ⟪(sl s) (z x), (sl s) (w x_1)⟫ -/ simp only [Fin.sum_univ_three, mul_add, sum_add_distrib]
lemma sum_up (N) (z : ℕ → V) (F : V → ℝ) : ∑ p ∈ range (3 * N), F (up N z p) = ∑ j ∈ range N, ∑ s, F (sl s (z j)) := by
  refine (sum_dm 3 N fun s j => F (sl (Fin.ofNat 3 s) (z j))).trans ?_
  --> ⊢ ∑ s ∈ range 3, ∑ j ∈ range N, F ((sl (Fin.ofNat 3 s)) (z j)) = ∑ j ∈ range N, ∑ s, F ((sl s) (z j))
  rw [sum_range, sum_comm]; /-> ⊢ ∑ y ∈ range N, ∑ x, F ((sl (Fin.ofNat 3 ↑x)) (z y)) = ∑ j ∈ range N, ∑ s, F ((sl s) (z j)) -/ simp only [Fin.ofNat_val_eq_self]
lemma one_up (N) (z : ℕ → V) : Bf (3 * N) (3 * N) Numerics.one (up N z) (up N z) = Bf N N Numerics.one z z := by
  rw [Bf_one, Bf_one, sum_up N z fun f => ⟪f, f⟫]; /-> ⊢ ∑ j ∈ range N, ∑ s, ⟪(sl s) (z j), (sl s) (z j)⟫ = ∑ p ∈ range N, ⟪z p, z p⟫ -/ simp only [← inner_sl]
lemma Bf_hm (N) (z : ℕ → V) : Bf (3 * (3 * N)) (3 * (3 * N)) (Numerics.hm N) (up (3 * N) (up N z)) (up (3 * N) (up N z))
    = ∑ i ∈ range N, ∑ j, ⟪pr j (z i), pr j (z i)⟫ := by
  have k : ∀ f : ℕ → Mat, ∑ p ∈ range (3 * (3 * N)), f (p % (3 * N) % N) (p % (3 * N) / N) (p / (3 * N)) =
      ∑ i ∈ range N, ∑ s : Fin 3, ∑ t : Fin 3, f i s t := fun f => by
    --> f : ℕ → Mat
    --> ⊢ ∑ p ∈ range (3 * (3 * N)), f (p % (3 * N) % N) (p % (3 * N) / N) (p / (3 * N)) = ∑ i ∈ range N, ∑ s, ∑ t, f i ↑s ↑t
    rw [sum_dm 3 (3 * N) fun t r => f (r % N) (r / N) t, sum_range, sum_comm, sum_dm 3 N fun s i => ∑ t : Fin 3, f i s t, sum_range, sum_comm]
  let g := fun i s t => sl (Fin.ofNat 3 t) (sl (Fin.ofNat 3 s) (z i))
  refine (k fun i s t => ∑ q ∈ range (3 * (3 * N)), (if i = q % (3 * N) % N then Numerics.hh s t (q % (3 * N) / N) (q / (3 * N)) else 0)
    * ⟪g i s t, up (3 * N) (up N z) q⟫).trans (sum_congr rfl fun i hi => ?_)
  --> i : ℕ;  hi : i ∈ range N
  --> ⊢ ∑ s, ∑ t, ∑ q ∈ range (3 * (3 * N)), (if i = q % (3 * N) % N then Numerics.hh (↑s) (↑t) (q % (3 * N) / N) (q / (3 * N)) else 0) * ⟪g i ↑s ↑t, up (3 * N) (up N z) q⟫ = ∑ j, ⟪(pr j) (z i), (pr j) (z i)⟫
  have e := gram_sum (ι := _ × _) (κ := _ × _) (fun j p => vv j p.1 p.2) (fun j p => vv j p.1 p.2) (fun p => sl p.2 (sl p.1 (z i))) fun p => sl p.2 (sl p.1 (z i))
  --> e : ∑ i_1, ∑ k, (∑ m, vv m i_1.1 i_1.2 * vv m k.1 k.2) * ⟪(sl i_1.2) ((sl i_1.1) (z i)), (sl k.2) ((sl k.1) (z i))⟫ = ∑ m, ⟪∑ i_1, vv m i_1.1 i_1.2 • (sl i_1.2) ((sl i_1.1) (z i)), ∑ k, vv m k.1 k.2 • (sl k.2) ((sl k.1) (z i))⟫
  simp only [Fintype.sum_prod_type, ← pr_eq] at e
  --> e : ∑ x, ∑ x_1, ∑ x_2, ∑ x_3, (∑ x_4, vv x_4 x x_1 * vv x_4 x_2 x_3) * ⟪(sl x_1) ((sl x) (z i)), (sl x_3) ((sl x_2) (z i))⟫ = ∑ x, ⟪(pr x) (z i), (pr x) (z i)⟫
  rw [← e]; refine sum_congr rfl fun s _ => sum_congr rfl fun t _ => ?_
  --> s : Fin 3;  x✝¹ : s ∈ univ;  t : Fin 3;  x✝ : t ∈ univ
  --> ⊢ … = ∑ x, ∑ x_1, (∑ x_2, vv x_2 s t * vv x_2 x x_1) * ⟪(sl t) ((sl s) (z i)), (sl x_1) ((sl x) (z i))⟫
  refine (k fun l u v => (if i = l then Numerics.hh s t u v else 0) * ⟪g i s t, g l u v⟫).trans ?_
  --> ⊢ ∑ i_1 ∈ range N, ∑ s_1, ∑ t_1, (if i = i_1 then Numerics.hh ↑s ↑t ↑s_1 ↑t_1 else 0) * ⟪g i ↑s ↑t, g i_1 ↑s_1 ↑t_1⟫ = …
  simp [hi, -mem_range, g, n_hh, hh]
lemma HH_up (N) (z : ℕ → V) : ∑ i ∈ range N, ⟪HH (z i), z i⟫ = Bf (3 * (3 * N)) (3 * (3 * N)) (Numerics.hm N) (up (3 * N) (up N z)) (up (3 * N) (up N z))
    + ∑ i ∈ range (3 * N), ⟪HH (up N z i), up N z i⟫ := by
  rw [Bf_hm, sum_up N z fun f => ⟪HH f, f⟫, ← sum_add_distrib]; /-> ⊢ ∑ i ∈ range N, ⟪HH (z i), z i⟫ = ∑ x ∈ range N, (∑ j, ⟪(pr j) (z x), (pr j) (z x)⟫ + ∑ s, ⟪HH ((sl s) (z x)), (sl s) (z x)⟫) -/ exact sum_congr rfl fun _ _ => inner_HH _ _
lemma bessel (N Q) (z : ℕ → V) (h : 0 ≤ Bf N N Q (fun p => perp (z p)) fun p => perp (z p)) :
    Bf (N * 2) (N * 2) (kr2 Q) (gr z) (gr z) ≤ Bf N N Q z z := by
  have k := fun f : Mat => (sum_dm N 2 fun j b => f b j).trans sum_comm
  --> k : ∀ (f : Mat), ∑ p ∈ range (N * 2), f (p % 2) (p / 2) = ∑ y ∈ range 2, ∑ x ∈ range N, f y x
  refine (Bf_blocks N N Q k k (fun b j => ⟪z j, Ω (Fin.ofNat 2 b)⟫) fun b j => ⟪z j, Ω (Fin.ofNat 2 b)⟫).trans_le ?_
  --> ⊢ (∑ s, Bf N N Q (fun j => ⟪z j, Ω (Fin.ofNat 2 ↑s)⟫) fun j => ⟪z j, Ω (Fin.ofNat 2 ↑s)⟫) ≤ Bf N N Q z z
  simp only [Fin.ofNat_val_eq_self]
  --> ⊢ (∑ x, Bf N N Q (fun j => ⟪z j, Ω x⟫) fun j => ⟪z j, Ω x⟫) ≤ Bf N N Q z z
  simp only [Bf, inner_perp, Fin.sum_univ_two, mul_sub, mul_add, sum_sub_distrib, sum_add_distrib, Real.inner_apply] at h ⊢
  --> h : 0 ≤ ∑ x ∈ range N, ∑ x_1 ∈ range N, Q x x_1 * ⟪z x, z x_1⟫ - (∑ x ∈ range N, ∑ x_1 ∈ range N, Q x x_1 * (⟪z x, Ω 0⟫ * ⟪z x_1, Ω 0⟫) + ∑ x ∈ range N, ∑ x_1 ∈ range N, Q x x_1 * (⟪z x, Ω 1⟫ * ⟪z x_1, Ω 1⟫))
  --> ⊢ ∑ x ∈ range N, ∑ x_1 ∈ range N, Q x x_1 * (⟪z x, Ω 0⟫ * ⟪z x_1, Ω 0⟫) + ∑ x ∈ range N, ∑ x_1 ∈ range N, Q x x_1 * (⟪z x, Ω 1⟫ * ⟪z x_1, Ω 1⟫) ≤ ∑ p ∈ range N, ∑ q ∈ range N, Q p q * ⟪z p, z q⟫
  linarith
lemma two_sectors {N Q G} (h : Numerics.psd N Q) (g : Numerics.psd (N * 2) (kr2 Q + G)) (z : ℕ → V) :
    0 ≤ Bf N N Q z z + Bf (N * 2) (N * 2) G (gr z) (gr z) := by
  have := psd_vec (gr z) g; rw [Bf_add] at this
  --> this : 0 ≤ Bf (N * 2) (N * 2) (kr2 Q) (gr z) (gr z) + Bf (N * 2) (N * 2) G (gr z) (gr z)
  linarith [bessel N Q z (psd_vec _ h)]
lemma sum_cutv (N v) (z : ℕ → V) : ∑ p ∈ range (3 * N * 2), cutv N v p * gr (up N z) p = ∑ p ∈ range (N * 2), v p * gr z p := by
  let f := fun s j b => (∑ a ∈ range 2, Numerics.A s a b * v (j * 2 + a)) * ⟪sl (Fin.ofNat 3 s) (z j), Ω (Fin.ofNat 2 b)⟫
  refine (sum_dm (3 * N) 2 fun r b => f (r / N) (r % N) b).trans ?_
  --> ⊢ ∑ s ∈ range (3 * N), ∑ j ∈ range 2, f (s / N) (s % N) j = ∑ p ∈ range (N * 2), v p * gr z p
  have := sum_dm N 2 fun j a => v (j * 2 + a) * ⟪z j, Ω (Fin.ofNat 2 a)⟫
  --> this : ∑ p ∈ range (N * 2), v (p / 2 * 2 + p % 2) * ⟪z (p / 2), Ω (Fin.ofNat 2 (p % 2))⟫ = ∑ s ∈ range N, ∑ j ∈ range 2, v (s * 2 + j) * ⟪z s, Ω (Fin.ofNat 2 j)⟫
  simp only [Nat.div_add_mod'] at this
  --> this : ∑ x ∈ range (N * 2), v x * ⟪z (x / 2), Ω (Fin.ofNat 2 (x % 2))⟫ = …
  rw [sum_dm 3 N fun s j => ∑ b ∈ range 2, f s j b, sum_comm]
  --> ⊢ ∑ y ∈ range N, ∑ x ∈ range 3, ∑ b ∈ range 2, f x y b = ∑ p ∈ range (N * 2), v p * gr z p
  refine (sum_congr rfl fun j _ => ?_).trans this.symm
  --> j : ℕ;  x✝ : j ∈ range N
  --> ⊢ ∑ x ∈ range 3, ∑ b ∈ range 2, f x j b = ∑ j_1 ∈ range 2, v (j * 2 + j_1) * ⟪z j, Ω (Fin.ofNat 2 j_1)⟫
  simp only [f, sum_range, Fin.ofNat_val_eq_self, n_A, inner_sl (z j), sl_Ω, inner_sum, real_inner_smul_right]
  --> ⊢ ∑ x, ∑ x_1, (∑ x_2, Am x x_2 x_1 * v (j * 2 + ↑x_2)) * ⟪(sl x) (z j), Ω x_1⟫ = ∑ x, v (j * 2 + ↑x) * ∑ x_1, ∑ x_2, Am x_1 x x_2 * ⟪(sl x_1) (z j), Ω x_2⟫
  simp only [Fin.sum_univ_three, Fin.sum_univ_two]; ring
lemma Bf_cutR (N M Q x) (z : ℕ → V) : Bf M (3 * N * 2) (cutR N Q) x (gr (up N z)) = Bf M (N * 2) Q x (gr z) := by
  simp only [Bf_real, cutR, sum_cutv]
lemma Bf_cutL (N M Q x) (z : ℕ → V) : Bf (3 * N * 2) M (cutL N Q) (gr (up N z)) x = Bf (N * 2) M Q (gr z) x := by
  rw [Bf, Bf, sum_comm, sum_comm (t := range M)]
  --> ⊢ ∑ y ∈ range M, ∑ x_1 ∈ range (3 * N * 2), cutL N Q x_1 y * ⟪gr (up N z) x_1, x y⟫ = ∑ y ∈ range M, ∑ x_1 ∈ range (N * 2), Q x_1 y * ⟪gr z x_1, x y⟫
  simp only [Real.inner_apply, ← mul_assoc, ← sum_mul, cutL, sum_cutv]

lemma up_onto (N) (w : ℕ → V) : ∃ z : ℕ → V, ∀ z', (∀ j < N, z' j = z j) → ∀ p < 3 * N, up N z' p = w p := by
  refine ⟨fun j => gl fun s => w (s * N + j), fun z' h p hp => ?_⟩
  --> z' : ℕ → V;  h : ∀ j < N, z' j = (fun j => gl fun s => w (↑s * N + j)) j;  p : ℕ;  hp : p < 3 * N
  rw [up, h _ (Nat.mod_lt _ (by omega)), sl_gl, Fin.val_ofNat, Nat.mod_eq_of_lt (Nat.div_lt_of_lt_mul (by omega) : p / N < 3), Nat.div_add_mod']
def IsVac (N : ℕ) (v : ℕ → ℝ) (z : ℕ → V) : Prop := ∀ j < N, z j = ∑ b : Fin 2, v (j * 2 + b) • Ω b
lemma IsVac.up {N v} {z : ℕ → V} (h : IsVac N v z) : IsVac (3 * N) (cutv N v) (up N z) := by
  intro p hp
  --> p : ℕ;  hp : p < 3 * N  ⊢ AK.up N z p = ∑ b, cutv N v (p * 2 + ↑b) • Ω b
  obtain ⟨s, hs⟩ : ∃ s : Fin 3, p / N = s := ⟨⟨p / N, Nat.div_lt_of_lt_mul (by omega)⟩, rfl⟩
  have a : ∀ b : Fin 2, (p * 2 + b) / 2 = p ∧ (p * 2 + b) % 2 = b := fun b => by omega
  simp only [AK.up, h _ (Nat.mod_lt p (by omega)), cutv, a, hs, sum_range, n_A, Fin.ofNat_val_eq_self, map_sum, map_smul, sl_Ω]
  --> ⊢ ∑ x, v (p % N * 2 + ↑x) • ∑ b, Am s x b • Ω b = ∑ x, (∑ x_1, Am s x_1 x * v (p % N * 2 + ↑x_1)) • Ω x
  simp only [Fin.sum_univ_two]; /-> ⊢ v (p % N * 2 + ↑0) • (Am s 0 0 • Ω 0 + Am s 0 1 • Ω 1) + v (p % N * 2 + ↑1) • (Am s 1 0 • Ω 0 + Am s 1 1 • Ω 1) = (Am s 0 0 * v (p % N * 2 + ↑0) + Am s 1 0 * v (p % N * 2 + ↑1)) • Ω 0 + (Am s 0 1 * v (p % N * 2 + ↑0) + Am s 1 1 * v (p % N * 2 + ↑1)) • Ω 1 -/ module

def c4 (f : V) : ℕ → V := up 27 (up 9 (up 3 (up 1 fun _ => f)))
def pre (Q : Mat) : Mat := fun p q => if p / 2 % 3 = q / 2 % 3 then Q (p / 2 / 3 * 2 + p % 2) (q / 2 / 3 * 2 + q % 2) else 0
open Numerics (psd g0 Qh Qt H5 OO4 OO5 O4 O5 Ph one Ye Yg vd na delta stiff energy sigma Ymax VV Fall)

lemma sum_O4 (f : V) (a : Fin 2) : ∑ p ∈ range 162, O4 a p * gr (c4 f) p = ⟪f, Ω a⟫ := by
  refine (sum_cutv 27 (Numerics.O3 a) _).trans ((sum_cutv 9 (Numerics.O2 a) _).trans ((sum_cutv 3 (Numerics.O1 a) _).trans ((sum_cutv 1 (one a) _).trans ?_)))
  --> ⊢ ∑ p ∈ range (1 * 2), one (↑a) p * gr (fun x => f) p = ⟪f, Ω a⟫
  fin_cases a <;> simp [one, gr]
lemma Bf_H5 (f : V) : Bf 243 243 H5 (up 81 (c4 f)) (up 81 (c4 f)) = ∑ j, ⟪pr j f, pr j f⟫ :=
  (Bf_ext 81 81 Numerics.H4 _ _).trans ((Bf_ext 27 27 Numerics.H3 _ _).trans ((Bf_ext 9 9 Numerics.H2 _ _).trans ((Bf_hm 1 _).trans (sum_range_one _))))
lemma H5_nonneg (w : ℕ → V) : 0 ≤ Bf 243 243 H5 w w := by
  obtain ⟨w4, h4⟩ := up_onto 81 w; obtain ⟨w3, h3⟩ := up_onto 27 w4; obtain ⟨w2, h2⟩ := up_onto 9 w3
  --> w4 : ℕ → V;  h4 : ∀ (z' : ℕ → V), (∀ j < 81, z' j = w4 j) → ∀ p < 3 * 81, up 81 z' p = w p
  --> w3 : ℕ → V;  h3 : ∀ (z' : ℕ → V), (∀ j < 27, z' j = w3 j) → ∀ p < 3 * 27, up 27 z' p = w4 p
  --> w2 : ℕ → V;  h2 : ∀ (z' : ℕ → V), (∀ j < 9, z' j = w2 j) → ∀ p < 3 * 9, up 9 z' p = w3 p
  obtain ⟨w1, h1⟩ := up_onto 3 w2; obtain ⟨w0, h0⟩ := up_onto 1 w1
  --> w1 : ℕ → V;  h1 : ∀ (z' : ℕ → V), (∀ j < 3, z' j = w1 j) → ∀ p < 3 * 3, up 3 z' p = w2 p;  w0 : ℕ → V
  --> h0 : ∀ (z' : ℕ → V), (∀ j < 1, z' j = w0 j) → ∀ p < 3 * 1, up 1 z' p = w1 p
  have h : ∀ p < 243, up 81 (c4 (w0 0)) p = w p := h4 _ (h3 _ (h2 _ (h1 _ (h0 _ (by simp)))))
  refine ((sum_nonneg fun _ _ => real_inner_self_nonneg).trans_eq (Bf_H5 (w0 0)).symm).trans_eq ?_
  --> ⊢ Bf 243 243 H5 (up 81 (c4 (w0 0))) (up 81 (c4 (w0 0))) = Bf 243 243 H5 w w
  exact sum_congr rfl fun p hp => sum_congr rfl fun q hq => by rw [h p (mem_range.1 hp), h q (mem_range.1 hq)]
lemma Bf_pre (Q) (f : V) : Bf 486 486 (pre Q) (gr (up 81 (c4 f))) (gr (up 81 (c4 f))) = ∑ s, Bf 162 162 Q (gr (c4 (sl s f))) (gr (c4 (sl s f))) := by
  have k : ∀ g : Mat, ∑ p ∈ range 486, g (p / 2 % 3) (p / 2 / 3 * 2 + p % 2) = ∑ s ∈ range 3, ∑ j ∈ range 162, g s j := fun g => by
    --> g : Mat
    --> ⊢ ∑ p ∈ range 486, g (p / 2 % 3) (p / 2 / 3 * 2 + p % 2) = ∑ s ∈ range 3, ∑ j ∈ range 162, g s j
    rw [sum_dm 243 2 fun r b => g (r % 3) (r / 3 * 2 + b), sum_dm 81 3 fun w s => ∑ b ∈ range 2, g s (w * 2 + b), sum_comm]
    --> ⊢ ∑ y ∈ range 3, ∑ x ∈ range 81, ∑ b ∈ range 2, g y (x * 2 + b) = ∑ s ∈ range 3, ∑ j ∈ range 162, g s j
    refine sum_congr rfl fun s _ => ?_
    --> s : ℕ;  x✝ : s ∈ range 3  ⊢ ∑ x ∈ range 81, ∑ b ∈ range 2, g s (x * 2 + b) = ∑ j ∈ range 162, g s j
    rw [← sum_dm]; /-> ⊢ ∑ p ∈ range (81 * 2), g s (p / 2 * 2 + p % 2) = ∑ j ∈ range 162, g s j -/ simp only [Nat.div_add_mod']
  have e : gr (up 81 (c4 f)) = fun p => gr (c4 (sl (Fin.ofNat 3 (p / 2 % 3)) f)) (p / 2 / 3 * 2 + p % 2) := by
    ext p; simp only [gr, c4, up]
    --> p : ℕ  ⊢ (long)
    rw [show (p / 2 / 3 * 2 + p % 2) / 2 = p / 2 / 3 by omega, show (p / 2 / 3 * 2 + p % 2) % 2 = p % 2 by omega]
    generalize p / 2 = r
    --> r : ℕ  ⊢ (long)
    rw [show r / 3 / 27 = r / 81 by omega, show r / 3 % 27 / 9 = r % 81 / 27 by omega, show r / 3 % 27 % 9 / 3 = r % 81 % 27 / 9 by omega,
      show r / 3 % 27 % 9 % 3 / 1 = r % 81 % 27 % 9 / 3 by omega, show r % 81 % 27 % 9 % 3 / 1 = r % 3 by omega]
  rw [e]
  --> ⊢ (Bf 486 486 (pre Q) (fun p => gr (c4 ((sl (Fin.ofNat 3 (p / 2 % 3))) f)) (p / 2 / 3 * 2 + p % 2)) fun p => gr (c4 ((sl (Fin.ofNat 3 (p / 2 % 3))) f)) (p / 2 / 3 * 2 + p % 2)) = …
  refine (Bf_blocks 162 162 Q k k (fun s => gr (c4 (sl (Fin.ofNat 3 s) f))) fun s => gr (c4 (sl (Fin.ofNat 3 s) f))).trans ?_
  --> ⊢ ∑ s, Bf 162 162 Q (gr (c4 ((sl (Fin.ofNat 3 ↑s)) f))) (gr (c4 ((sl (Fin.ofNat 3 ↑s)) f))) = …
  simp only [Fin.ofNat_val_eq_self]
lemma Bf_Qt (f : V) : g0 * ⟪f, f⟫ + Bf 162 162 Qt (gr (c4 f)) (gr (c4 f)) =
    g0 * ⟪perp f, perp f⟫ + Bf 162 162 Qh (gr (c4 (perp f))) (gr (c4 (perp f))) := by
  have o : ∀ a : Fin 2, ∀ i < 162, gr (c4 (Ω a : V)) i = O4 a i := fun a i hi => by
    --> a : Fin 2;  i : ℕ;  hi : i < 162  ⊢ gr (c4 (Ω a)) i = O4 (↑a) i
    have : IsVac 1 (one a) fun _ => (Ω a : V) := by intro j hj; obtain rfl : j = 0 := by omega
                                                    --> ⊢ (fun x => Ω a) 0 = ∑ b, one (↑a) (0 * 2 + ↑b) • Ω b
                                                    fin_cases a <;> simp [one]
    --> this : IsVac 1 (one ↑a) fun x => Ω a
    have : IsVac 81 (O4 a) (c4 (Ω a : V)) := this.up.up.up.up
    simp only [gr, this (i / 2) (by omega), sum_inner, real_inner_smul_left, inner_Ω]
    --> ⊢ (∑ x, O4 (↑a) (i / 2 * 2 + ↑x) * if x = Fin.ofNat 2 (i % 2) then 1 else 0) = O4 (↑a) i
    simp [-Fin.sum_univ_two, Nat.div_add_mod']
  rw [show Qt = (fun p q => ∑ i ∈ range 162, Ph i p * ∑ j ∈ range 162, Qh i j * Ph j q) - g0 • fun p q => ∑ a ∈ range 2, O4 a p * O4 a q from rfl,
    Bf_sub, Bf_smul, Bf_outer, Bf_sandwich _ _ _ _ (gr (c4 (perp f))), inner_perp]
  --> ⊢ g0 * ⟪f, f⟫ + (… - g0 * ∑ a, (∑ p ∈ range 162, O4 (↑a) p * gr (c4 f) p) * ∑ q ∈ range 162, O4 (↑a) q * gr (c4 f) q) = g0 * (⟪f, f⟫ - ∑ b, ⟪f, Ω b⟫ * ⟪f, Ω b⟫) + Bf 162 162 Qh (gr (c4 (perp f))) (gr (c4 (perp f)))
  · simp only [sum_O4]; /-> ⊢ g0 * ⟪f, f⟫ + (… - g0 * ∑ x, ⟪f, Ω x⟫ * ⟪f, Ω x⟫) = g0 * (⟪f, f⟫ - ∑ x, ⟪f, Ω x⟫ * ⟪f, Ω x⟫) + … -/ ring
  --> ⊢ ∀ i < 162, gr (c4 (perp f)) i = ∑ p ∈ range 162, Ph i p * gr (c4 f) p
  intro i hi
  --> i : ℕ;  hi : i < 162
  trans gr (c4 f) i - ∑ a, gr (c4 (Ω a : V)) i * ⟪f, Ω a⟫
  --> ⊢ gr (c4 (perp f)) i = gr (c4 f) i - ∑ a, gr (c4 (Ω a)) i * ⟪f, Ω a⟫
  · simp only [perp, gr, c4, up, map_sub, map_sum, map_smul, inner_sub_left, sum_inner, real_inner_smul_left, mul_comm]
  --> ⊢ gr (c4 f) i - ∑ a, gr (c4 (Ω a)) i * ⟪f, Ω a⟫ = ∑ p ∈ range 162, Ph i p * gr (c4 f) p
  simp only [o _ i hi, ← sum_O4 f, Ph, OO4, sum_range (n := 2), Fin.sum_univ_two, sub_mul, add_mul, sum_sub_distrib, sum_add_distrib, mul_assoc, ← mul_sum]
  --> ⊢ gr (c4 f) i - (O4 (↑0) i * ∑ p ∈ range 162, O4 (↑0) p * gr (c4 f) p + O4 (↑1) i * ∑ p ∈ range 162, O4 (↑1) p * gr (c4 f) p) = ∑ x ∈ range 162, one i x * gr (c4 f) x - (O4 (↑0) i * ∑ i ∈ range 162, O4 (↑0) i * gr (c4 f) i + O4 (↑1) i * ∑ i ∈ range 162, O4 (↑1) i * gr (c4 f) i)
  simp [one, hi]

theorem half_gap (h0 : psd 162 Qh) (h1 : psd 486 (kr2 H5 + pre Qt - cutL 81 (cutR 81 Qh) + (2 : ℝ) • OO5)) (f : V) :
    g0 * ⟪perp f, perp f⟫ ≤ ⟪HH f, f⟫ := by
  suffices g0 * ⟪f, f⟫ + Bf 162 162 Qt (gr (c4 f)) (gr (c4 f)) ≤ ⟪HH f, f⟫ by
    --> this : g0 * ⟪f, f⟫ + Bf 162 162 Qt (gr (c4 f)) (gr (c4 f)) ≤ ⟪HH f, f⟫
    rw [Bf_Qt] at this; /-> this : g0 * ⟪perp f, perp f⟫ + Bf 162 162 Qh (gr (c4 (perp f))) (gr (c4 (perp f))) ≤ ⟪HH f, f⟫ -/ linarith [psd_vec (gr (c4 (perp f))) h0]
  obtain ⟨n, hn⟩ := (dep_ev f).exists
  --> n : ℕ;  hn : f ∈ Dep V n
  induction n generalizing f with
  | zero =>
    --> hn : f ∈ Dep V 0
    have : perp f = 0 := by
      obtain ⟨c, rfl⟩ := dep_zero.1 hn
      --> c : Fin 2 → ℝ;  hn : ∑ b, c b • Ω b ∈ Dep V 0  ⊢ perp (∑ b, c b • Ω b) = 0
      simp only [perp, sum_inner, real_inner_smul_left, inner_Ω]; /-> ⊢ ∑ b, c b • Ω b - ∑ x, (∑ x_1, c x_1 * if x_1 = x then 1 else 0) • Ω x = 0 -/ simp
    rw [Bf_Qt, this]; /-> ⊢ g0 * ⟪0, 0⟫ + Bf 162 162 Qh (gr (c4 0)) (gr (c4 0)) ≤ ⟪HH f, f⟫ -/ simpa [Bf, gr, c4, up] using HH_nonneg f
  | succ n ih =>
    --> ih : ∀ f ∈ Dep V n, g0 * ⟪f, f⟫ + Bf 162 162 Qt (gr (c4 f)) (gr (c4 f)) ≤ ⟪HH f, f⟫
    --> hn : f ∈ Dep V (n + 1)
    have e : ⟪HH f, f⟫ = ⟪HH (perp f), perp f⟫ := by
      have : HH (perp f) = HH f := by simp [perp, HH_Ω]
      rw [this, HH_symm f (perp f), this]
    have o : ∀ a, ⟪perp f, Ω a⟫ = 0 := fun a => by
      --> a : Fin 2  ⊢ ⟪perp f, Ω a⟫ = 0
      simp only [perp, inner_sub_left, sum_inner, real_inner_smul_left, inner_Ω]; /-> ⊢ (⟪f, Ω a⟫ - ∑ x, ⟪f, Ω x⟫ * if x = a then 1 else 0) = 0 -/ simp [-Fin.sum_univ_two]
    have d : perp f ∈ Dep V (n + 1) := sub_mem hn (sum_mem fun b _ => Submodule.smul_mem _ _ (dep_Ω _ b))
    rw [Bf_Qt, e]; generalize perp f = g at o d
    --> g : V;  o : ∀ (a : Fin 2), ⟪g, Ω a⟫ = 0;  d : g ∈ Dep V (n + 1)
    --> ⊢ g0 * ⟪g, g⟫ + Bf 162 162 Qh (gr (c4 g)) (gr (c4 g)) ≤ ⟪HH g, g⟫
    have a := sum_le_sum (s := univ) fun s _ => ih _ (dep_succ.1 d s)
    --> a : ∑ i, (g0 * ⟪(sl i) g, (sl i) g⟫ + Bf 162 162 Qt (gr (c4 ((sl i) g))) (gr (c4 ((sl i) g)))) ≤ ∑ i, ⟪HH ((sl i) g), (sl i) g⟫
    rw [sum_add_distrib, ← mul_sum, ← inner_sl] at a
    --> a : g0 * ⟪g, g⟫ + ∑ x, Bf 162 162 Qt (gr (c4 ((sl x) g))) (gr (c4 ((sl x) g))) ≤ ∑ i, ⟪HH ((sl i) g), (sl i) g⟫
    have b := psd_vec (gr (up 81 (c4 g))) h1
    --> b : 0 ≤ Bf 486 486 (kr2 H5 + pre Qt - cutL 81 (cutR 81 Qh) + 2 • OO5) (gr (up 81 (c4 g))) (gr (up 81 (c4 g)))
    have z : Bf 486 486 OO5 (gr (up 81 (c4 g))) (gr (up 81 (c4 g))) = 0 :=
      (Bf_outer _ _ 2 O5 _ _).trans (sum_eq_zero fun a _ => mul_eq_zero_of_left ((sum_cutv 81 (O4 a) _).trans ((sum_O4 g a).trans (o a))) _)
    rw [Bf_add, Bf_sub, Bf_add, Bf_smul, z, Bf_pre, Bf_cutL 81, Bf_cutR 81] at b
    --> b : 0 ≤ Bf 486 486 (kr2 H5) (gr (up 81 (c4 g))) (gr (up 81 (c4 g))) + ∑ s, Bf 162 162 Qt (gr (c4 ((sl s) g))) (gr (c4 ((sl s) g))) - Bf (81 * 2) (81 * 2) Qh (gr (c4 g)) (gr (c4 g)) + 2 * 0
    have c := bessel 243 H5 (up 81 (c4 g)) (H5_nonneg _)
    --> c : Bf (243 * 2) (243 * 2) (kr2 H5) (gr (up 81 (c4 g))) (gr (up 81 (c4 g))) ≤ Bf 243 243 H5 (up 81 (c4 g)) (up 81 (c4 g))
    rw [Bf_H5] at c
    --> c : Bf (243 * 2) (243 * 2) (kr2 H5) (gr (up 81 (c4 g))) (gr (up 81 (c4 g))) ≤ ∑ j, ⟪(pr j) g, (pr j) g⟫
    rw [inner_HH]; simp only [Nat.reduceMul] at b c; /-> b : 0 ≤ … - Bf 162 162 Qh (gr (c4 g)) (gr (c4 g)) + 2 * 0;  c : Bf 486 486 (kr2 H5) (gr (up 81 (c4 g))) (gr (up 81 (c4 g))) ≤ ∑ j, ⟪(pr j) g, (pr j) g⟫  ⊢ … ≤ ∑ j, ⟪(pr j) g, (pr j) g⟫ + ∑ s, ⟪HH ((sl s) g), (sl s) g⟫ -/ linarith

def z0 (ξ : Fin 4 → V) : ℕ → V := fun j => ξ (Fin.ofNat 4 j)
def z3 (ξ : Fin 4 → V) : ℕ → V := up 36 (up 12 (up 4 (z0 ξ)))
def zl (p : ℕ) : (Fin 4 → V) →ₗ[ℝ] V := ⟨⟨fun ξ => z3 ξ p, by simp [z3, up, z0]⟩, by simp [z3, up, z0]⟩
def zg (p : ℕ) : (Fin 4 → V) →ₗ[ℝ] ℝ := (innerₗ V).flip (Ω (Fin.ofNat 2 (p % 2))) ∘ₗ zl (p / 2)
def yK : Form V := ∑ p ∈ range 108, ∑ q ∈ range 108, Ye p q • ib (zl p) (zl q) + ∑ p ∈ range 216, ∑ q ∈ range 216, Yg p q • ib (zg p) (zg q)
def vK : (Fin 4 → V) →ₗ[ℝ] Fin na → ℝ := .pi fun a => ∑ p ∈ range 216, vd a p • zg p
lemma zl_eq (p) (ξ : Fin 4 → V) : zl p ξ = z3 ξ p := rfl
lemma zg_eq (p) (ξ : Fin 4 → V) : zg p ξ = gr (z3 ξ) p := rfl
lemma yK_eq (ξ : Fin 4 → V) : yK ξ ξ = Bf 108 108 Ye (z3 ξ) (z3 ξ) + Bf 216 216 Yg (gr (z3 ξ)) (gr (z3 ξ)) := by
  simp only [yK, LinearMap.add_apply, LinearMap.sum_apply, LinearMap.smul_apply, ib_eq, Bf, zl_eq, zg_eq, smul_eq_mul]
lemma Bf_VV (ξ η : Fin 4 → V) : Bf 216 216 VV (gr (z3 ξ)) (gr (z3 η)) = ∑ a, vK ξ a * vK η a :=
  (Bf_outer _ _ na vd _ _).trans (by simp only [vK, LinearMap.pi_apply, LinearMap.sum_apply, LinearMap.smul_apply, zg_eq, smul_eq_mul])
lemma one_z3 (ξ : Fin 4 → V) : Bf 108 108 one (z3 ξ) (z3 ξ) = nK ξ ξ := by
  rw [z3, one_up 36, one_up 12, one_up 4, Bf_one, nK_eq]; /-> ⊢ ∑ p ∈ range 4, ⟪z0 ξ p, z0 ξ p⟫ = ∑ k, ⟪ξ k, ξ k⟫ -/ simp only [sum_range, z0, Fin.ofNat_val_eq_self]

structure CrudeFacts : Prop where
  h0 : psd 162 Qh
  h1 : psd 486 (kr2 H5 + pre Qt - cutL 81 (cutR 81 Qh) + (2 : ℝ) • OO5)
  h2 : psd 432 Fall
  h3 : psd 864 (kr2 Fall + blk 648 Numerics.Gc Numerics.Gd Numerics.Ge)
  h4 : 0 ≤ sigma
  h5 : psd 216 (sigma • one - VV)
  h6 : psd 108 Numerics.Yd
  h7 : psd 216 (kr2 Numerics.Yd - Yg)

lemma crude2 (F : CrudeFacts) (ξ : Fin 4 → V) : ∑ a, vK ξ a ^ 2 ≤ sigma * nK ξ ξ := by
  have a := psd_vec (gr (z3 ξ)) F.h5
  --> a : 0 ≤ Bf 216 216 (sigma • one - VV) (gr (z3 ξ)) (gr (z3 ξ))
  have b := bessel 108 one (z3 ξ) (by rw [Bf_one]; /-> ⊢ 0 ≤ ∑ p ∈ range 108, ⟪perp (z3 ξ p), perp (z3 ξ p)⟫ -/ exact sum_nonneg fun _ _ => real_inner_self_nonneg)
  --> b : Bf (108 * 2) (108 * 2) (kr2 one) (gr (z3 ξ)) (gr (z3 ξ)) ≤ Bf 108 108 one (z3 ξ) (z3 ξ)
  rw [show kr2 one = one by ext p q; simp only [kr2, one]; split_ifs <;> first | rfl | omega, one_z3] at b
  --> b : Bf (108 * 2) (108 * 2) one (gr (z3 ξ)) (gr (z3 ξ)) ≤ (nK ξ) ξ
  simp only [Bf_sub, Bf_smul, Bf_VV, ← sq, Nat.reduceMul] at a b
  --> b : Bf 216 216 one (gr (z3 ξ)) (gr (z3 ξ)) ≤ (nK ξ) ξ
  --> a : 0 ≤ sigma * Bf 216 216 one (gr (z3 ξ)) (gr (z3 ξ)) - ∑ x, vK ξ x ^ 2
  linarith [mul_le_mul_of_nonneg_left b F.h4]
lemma crude3 (F : CrudeFacts) (ξ : Fin 4 → V) : yK ξ ξ ≤ Ymax * nK ξ ξ := by
  have a := psd_vec (gr (z3 ξ)) F.h7
  --> a : 0 ≤ Bf 216 216 (kr2 Numerics.Yd - Yg) (gr (z3 ξ)) (gr (z3 ξ))
  have b := (bessel 108 _ (z3 ξ) (psd_vec _ F.h6)).trans_eq (Bf_sub 108 108 (Ymax • one) Ye _ _)
  --> b : Bf (108 * 2) (108 * 2) (kr2 Numerics.Yd) (gr (z3 ξ)) (gr (z3 ξ)) ≤ Bf 108 108 (Ymax • one) (z3 ξ) (z3 ξ) - Bf 108 108 Ye (z3 ξ) (z3 ξ)
  simp only [Bf_sub, Bf_smul, one_z3, yK_eq, Nat.reduceMul] at a b ⊢; /-> a : 0 ≤ Bf 216 216 (kr2 Numerics.Yd) (gr (z3 ξ)) (gr (z3 ξ)) - Bf 216 216 Yg (gr (z3 ξ)) (gr (z3 ξ));  b : Bf 216 216 (kr2 Numerics.Yd) (gr (z3 ξ)) (gr (z3 ξ)) ≤ Ymax * (nK ξ) ξ - Bf 108 108 Ye (z3 ξ) (z3 ξ)  ⊢ Bf 108 108 Ye (z3 ξ) (z3 ξ) + Bf 216 216 Yg (gr (z3 ξ)) (gr (z3 ξ)) ≤ Ymax * (nK ξ) ξ -/ linarith
lemma crude1 (F : CrudeFacts) (ξ η : Fin 4 → V) : delta * nK ξ ξ + stiff * ∑ a, (vK ξ a - vK η a) ^ 2 - ∑ a, vK ξ a ^ 2
    ≤ aK ξ ξ - energy * nK ξ ξ - yK ξ ξ + 2 * tK ξ η + yK η η := by
  have a := two_sectors F.h2 F.h3 (cat 324 (up 108 (z3 ξ)) (z3 η))
  --> a : 0 ≤ Bf 432 432 Fall (cat 324 (up 108 (z3 ξ)) (z3 η)) (cat 324 (up 108 (z3 ξ)) (z3 η)) + Bf (432 * 2) (432 * 2) (blk 648 Numerics.Gc Numerics.Gd Numerics.Ge) (gr (cat 324 (up 108 (z3 ξ)) (z3 η))) (gr (cat 324 (up 108 (z3 ξ)) (z3 η)))
  have e : ∀ z w : ℕ → V, gr (cat 324 z w) = cat 648 (gr z) (gr w) := fun z w => by
    --> z w : ℕ → V  ⊢ gr (cat 324 z w) = cat 648 (gr z) (gr w)
    ext p; simp only [gr, cat]; /-> p : ℕ  ⊢ ⟪if p / 2 < 324 then z (p / 2) else w (p / 2 - 324), Ω (Fin.ofNat 2 (p % 2))⟫ = if p < 648 then ⟪z (p / 2), Ω (Fin.ofNat 2 (p % 2))⟫ else ⟪w ((p - 648) / 2), Ω (Fin.ofNat 2 ((p - 648) % 2))⟫ -/ split_ifs <;> first | rfl | omega | (congr 3 <;> omega)
  rw [e, show Fall = blk 324 (Numerics.Fa4 + ext 108 108 (Numerics.Fc4 - Ye + (g0 - energy - delta) • one)) ((2 : ℝ) • Numerics.Fb4) Ye from rfl,
    Bf_blk 324 108, Bf_blk 648 216, show Numerics.Gc = cutL 108 (cutR 108 ((1 - stiff) • VV - Yg - g0 • one)) from rfl,
    show Numerics.Gd = (2 * stiff) • cutL 108 VV from rfl, show Numerics.Ge = Yg - stiff • VV from rfl,
    Bf_cutL 108, Bf_cutR 108, Bf_smul, Bf_smul, Bf_cutL 108, Bf_add, Bf_ext 108 108] at a
  --> a : 0 ≤ Bf 324 324 Numerics.Fa4 (up 108 (z3 ξ)) (up 108 (z3 ξ)) + Bf 108 108 (Numerics.Fc4 - Ye + (g0 - energy - delta) • one) (z3 ξ) (z3 ξ) + 2 * Bf 324 108 Numerics.Fb4 (up 108 (z3 ξ)) (z3 η) + Bf 108 108 Ye (z3 η) (z3 η) + (Bf (108 * 2) (108 * 2) ((1 - stiff) • VV - Yg - g0 • one) (gr (z3 ξ)) (gr (z3 ξ)) + 2 * stiff * Bf (108 * 2) 216 VV (gr (z3 ξ)) (gr (z3 η)) + Bf 216 216 (Yg - stiff • VV) (gr (z3 η)) (gr (z3 η)))
  simp only [Nat.reduceMul, Bf_add, Bf_sub, Bf_smul, Bf_VV, one_z3] at a
  --> a : 0 ≤ … + (Bf 108 108 Numerics.Fc4 (z3 ξ) (z3 ξ) - Bf 108 108 Ye (z3 ξ) (z3 ξ) + (g0 - energy - delta) * (nK ξ) ξ) + … + Bf 108 108 Ye (z3 η) (z3 η) + ((1 - stiff) * ∑ a, vK ξ a * vK ξ a - Bf 216 216 Yg (gr (z3 ξ)) (gr (z3 ξ)) - g0 * Bf 216 216 one (gr (z3 ξ)) (gr (z3 ξ)) + 2 * stiff * ∑ a, vK ξ a * vK η a + (Bf 216 216 Yg (gr (z3 η)) (gr (z3 η)) - stiff * ∑ a, vK η a * vK η a))
  have b : Bf 108 108 Numerics.Fc4 (z3 ξ) (z3 ξ) = p11 ξ ξ := by
    refine (Bf_ext 36 36 Numerics.Fc3 _ _).trans ((Bf_ext 12 12 Numerics.Fc2 _ _).trans ((Bf_ext 4 4 Numerics.P11 _ _).trans ?_))
    --> ⊢ Bf 4 4 Numerics.P11 (z0 ξ) (z0 ξ) = (p11 ξ) ξ
    simp only [Bf, p11_eq, sum_range, z0, Fin.ofNat_val_eq_self, n_P11]
  have c : Bf 324 108 Numerics.Fb4 (up 108 (z3 ξ)) (z3 η) = tK ξ η := by
    refine (Bf_ext 108 36 Numerics.Fb3 _ _).trans ((Bf_ext 36 12 Numerics.Fb2 _ _).trans ((Bf_ext 12 4 Numerics.Fb1 _ _).trans ?_))
    --> ⊢ Bf 12 4 Numerics.Fb1 (up 4 (z0 ξ)) (z0 η) = (tK ξ) η
    refine (sum_dm 3 4 fun t k => ∑ l ∈ range 4, Numerics.P01 t k l * ⟪sl (Fin.ofNat 3 t) (z0 ξ k), z0 η l⟫).trans ?_
    --> ⊢ ∑ s ∈ range 3, ∑ j ∈ range 4, ∑ l ∈ range 4, Numerics.P01 s j l * ⟪(sl (Fin.ofNat 3 s)) (z0 ξ j), z0 η l⟫ = (tK ξ) η
    simp only [tK_eq, sum_range, z0, Fin.ofNat_val_eq_self, n_P01]
  have d : Bf 12 12 Numerics.Fa1 (up 4 (z0 ξ)) (up 4 (z0 ξ)) = p00 ξ ξ := by
    let f := fun t k u l => Numerics.P00 t k u l * ⟪sl (Fin.ofNat 3 t) (z0 ξ k), sl (Fin.ofNat 3 u) (z0 ξ l)⟫
    refine (sum_dm 3 4 fun t k => ∑ q ∈ range (3 * 4), f t k (q / 4) (q % 4)).trans ?_
    --> ⊢ ∑ s ∈ range 3, ∑ j ∈ range 4, ∑ q ∈ range (3 * 4), f s j (q / 4) (q % 4) = (p00 ξ) ξ
    simp only [↓sum_dm 3 4 (f _ _)]
    --> ⊢ ∑ x ∈ range 3, ∑ x_1 ∈ range 4, ∑ s ∈ range 3, ∑ j ∈ range 4, f x x_1 s j = (p00 ξ) ξ
    simp only [f, p00_eq, sum_range, z0, Fin.ofNat_val_eq_self, n_P00]
  have g : Bf 324 324 Numerics.Fa4 (up 108 (z3 ξ)) (up 108 (z3 ξ)) + ∑ i ∈ range 108, ⟪HH (z3 ξ i), z3 ξ i⟫ = p00 ξ ξ + hK ξ ξ := by
    have : hK ξ ξ = ∑ i ∈ range 4, ⟪HH (z0 ξ i), z0 ξ i⟫ := by simp only [hK_eq, sum_range, z0, Fin.ofNat_val_eq_self]
    rw [show Numerics.Fa4 = ext 108 108 (ext 36 36 (ext 12 12 Numerics.Fa1 + Numerics.hm 4) + Numerics.hm 12) + Numerics.hm 36 from rfl,
      z3, Bf_add, Bf_ext 108 108, Bf_add, Bf_ext 36 36, Bf_add, Bf_ext 12 12, d, this, HH_up 4, HH_up 12, HH_up 36]
    simp only [Nat.reduceMul]; ring
  have h : g0 * (nK ξ ξ - Bf 216 216 one (gr (z3 ξ)) (gr (z3 ξ))) ≤ ∑ i ∈ range 108, ⟪HH (z3 ξ i), z3 ξ i⟫ := by
    have := (Bf_one 216 (gr (z3 ξ)) (gr (z3 ξ))).trans (sum_dm 108 2 fun j b => ⟪z3 ξ j, Ω (Fin.ofNat 2 b)⟫ * ⟪z3 ξ j, Ω (Fin.ofNat 2 b)⟫)
    --> this : Bf 216 216 one (gr (z3 ξ)) (gr (z3 ξ)) = ∑ s ∈ range 108, ∑ j ∈ range 2, ⟪z3 ξ s, Ω (Fin.ofNat 2 j)⟫ * ⟪z3 ξ s, Ω (Fin.ofNat 2 j)⟫
    rw [← one_z3, Bf_one, this, ← sum_sub_distrib, mul_sum]
    --> ⊢ ∑ i ∈ range 108, g0 * (⟪z3 ξ i, z3 ξ i⟫ - ∑ j ∈ range 2, ⟪z3 ξ i, Ω (Fin.ofNat 2 j)⟫ * ⟪z3 ξ i, Ω (Fin.ofNat 2 j)⟫) ≤ …
    refine sum_le_sum fun i _ => ?_
    --> i : ℕ;  x✝ : i ∈ range 108  ⊢ … ≤ ⟪HH (z3 ξ i), z3 ξ i⟫
    simpa only [inner_perp, sum_range, Fin.ofNat_val_eq_self] using half_gap F.h0 F.h1 (z3 ξ i)
  simp only [← sq] at a
  --> a : 0 ≤ … + ((1 - stiff) * ∑ x, vK ξ x ^ 2 - … - … + 2 * stiff * ∑ a, vK ξ a * vK η a + (… - stiff * ∑ x, vK η x ^ 2))
  simp only [yK_eq, aK_eq, sub_sq, sum_add_distrib, sum_sub_distrib, mul_assoc, ← mul_sum]
  --> ⊢ delta * (nK ξ) ξ + stiff * (∑ x, vK ξ x ^ 2 - 2 * ∑ i, vK ξ i * vK η i + ∑ x, vK η x ^ 2) - ∑ a, vK ξ a ^ 2 ≤ (p00 ξ) ξ + (p11 ξ) ξ + (hK ξ) ξ - energy * (nK ξ) ξ - (Bf 108 108 Ye (z3 ξ) (z3 ξ) + Bf 216 216 Yg (gr (z3 ξ)) (gr (z3 ξ))) + 2 * (tK ξ) η + (Bf 108 108 Ye (z3 η) (z3 η) + Bf 216 216 Yg (gr (z3 η)) (gr (z3 η)))
  linarith

theorem bulk_plain (F : CrudeFacts) (h : na = 0) : BulkGap (energy + delta) := by
  obtain ⟨V, _, _, ⟨_⟩⟩ := Model.exists_chain
  --> V : Type;  w✝¹ : NormedAddCommGroup V;  w✝ : InnerProductSpace ℝ V;  val✝ : Chain V
  refine bulk_of_local (V := V) ⟨fun ξ => yK ξ ξ, fun ξ η => ?_⟩
  --> ξ η : Fin 4 → V
  --> ⊢ (fun ξ => (yK ξ) ξ) ξ ≤ (aK ξ) ξ - (energy + delta) * (nK ξ) ξ + 2 * (tK ξ) η + (fun ξ => (yK ξ) ξ) η
  have : IsEmpty (Fin na) := by rw [h]; /-> ⊢ IsEmpty (Fin 0) -/ infer_instance
  have := crude1 F ξ η
  --> this : delta * (nK ξ) ξ + stiff * ∑ a, (vK ξ a - vK η a) ^ 2 - ∑ a, vK ξ a ^ 2 ≤ (aK ξ) ξ - energy * (nK ξ) ξ - (yK ξ) ξ + 2 * (tK ξ) η + (yK η) η
  simp only [univ_eq_empty, sum_empty] at this; /-> this : delta * (nK ξ) ξ + stiff * 0 - 0 ≤ (aK ξ) ξ - energy * (nK ξ) ξ - (yK ξ) ξ + 2 * (tK ξ) η + (yK η) η -/ linarith
end AK
end

/-! ## A local form of Temple's inequality -/
noncomputable section
namespace AK
open Finset

theorem temple {K : Type} [AddCommGroup K] [Module ℝ K] {r : ℕ} (n a t y : K →ₗ[ℝ] K →ₗ[ℝ] ℝ)
    (v : K →ₗ[ℝ] Fin r → ℝ) (u : (Fin r → ℝ) →ₗ[ℝ] K) {δ c σ C e1 e2 e3 δ1 c1 l1 l2 θ ε : ℝ}
    (n0 : ∀ ξ, 0 ≤ n ξ ξ) (as : ∀ ξ η, a ξ η = a η ξ)
    (C1 : ∀ ξ ξ', δ * n ξ ξ + c * ∑ i, (v ξ i - v ξ' i) ^ 2 - ∑ i, v ξ i ^ 2 ≤ a ξ ξ - y ξ ξ + 2 * t ξ ξ' + y ξ' ξ')
    (C2 : ∀ ξ, ∑ i, v ξ i ^ 2 ≤ σ * n ξ ξ) (C3 : ∀ ξ, y ξ ξ ≤ C * n ξ ξ)
    (T1 : ∀ x, n (u x) (u x) ≤ 0 → x = 0)
    (T2 : ∀ x, |a (u x) (u x) + 2 * t (u x) (u x)| ≤ e1 * n (u x) (u x))
    (T3 : ∀ x η, 2 * (a (u x) η + t (u x) η + t η (u x)) ≤ e2 * n (u x) (u x) + δ1 * n η η)
    (T4 : ∀ x d, t (u d) (u x) - t (u x) (u d) ≤ e3 * n (u x) (u x) + c1 * n (u d) (u d))
    (hc : 0 ≤ c) (h1 : 0 < l1) (h2 : 0 < l2) (hθ : 0 < θ) (hε : 0 ≤ ε) (hδ : e1 < δ)
    (N1 : δ1 + C / l1 + ε / θ ≤ δ) (N2 : (l1 + l2 / 2) * (σ - δ + e1) + C / l2 / 2 + c1 ≤ c * (δ - e1))
    (N3 : e1 + e2 + e3 ≤ ε * (1 - θ)) :
    ∃ P : K → ℝ, ∀ ξ ξ', P ξ ≤ a ξ ξ + ε * n ξ ξ + 2 * t ξ ξ' + P ξ' := by
  have hV : ∀ x, (δ - e1) * n (u x) (u x) ≤ ∑ i, v (u x) i ^ 2 := fun x => by
    --> x : Fin r → ℝ  ⊢ (δ - e1) * (n (u x)) (u x) ≤ ∑ i, v (u x) i ^ 2
    have := C1 (u x) (u x); simp at this; /-> this : δ * (n (u x)) (u x) ≤ (a (u x)) (u x) - (y (u x)) (u x) + 2 * (t (u x)) (u x) + (y (u x)) (u x) + ∑ i, v (u x) i ^ 2 -/ linarith [(abs_le.1 (T2 x)).2]
  obtain ⟨X, hX⟩ : ∃ X : K → Fin r → ℝ, ∀ ξ, v (u (X ξ)) = v ξ := by
    have : Function.Surjective (v ∘ₗ u) := by
      rw [← LinearMap.injective_iff_surjective, injective_iff_map_eq_zero]
      --> ⊢ ∀ (a : Fin r → ℝ), (v ∘ₗ u) a = 0 → a = 0
      refine fun x hx => T1 x (nonpos_of_mul_nonpos_right ?_ (sub_pos.2 hδ))
      --> x : Fin r → ℝ;  hx : (v ∘ₗ u) x = 0  ⊢ (δ - e1) * (n (u x)) (u x) ≤ 0
      have hx : v (u x) = 0 := hx
      simpa [hx] using hV x
    choose f hf using this
    --> f : (Fin r → ℝ) → Fin r → ℝ;  hf : ∀ (b : Fin r → ℝ), (v ∘ₗ u) (f b) = b
    exact ⟨fun ξ => f (v ξ), fun ξ => hf _⟩
  let g := fun x ζ => 2 * t (u x) ζ + y (u x) ζ + y ζ (u x)
  have hG : ∀ l > 0, ∀ x ζ, g x ζ ≤ l * (σ - δ + e1) * n (u x) (u x) + C / l * n ζ ζ := fun l hl x ζ => by
    --> l : ℝ;  hl : l > 0;  x : Fin r → ℝ;  ζ : K
    --> ⊢ g x ζ ≤ l * (σ - δ + e1) * (n (u x)) (u x) + C / l * (n ζ) ζ
    have p := C1 (l • u x) (l • u x - ζ)
    --> p : δ * (n (l • u x)) (l • u x) + c * ∑ i, (v (l • u x) i - v (l • u x - ζ) i) ^ 2 - ∑ i, v (l • u x) i ^ 2 ≤ (a (l • u x)) (l • u x) - (y (l • u x)) (l • u x) + 2 * (t (l • u x)) (l • u x - ζ) + (y (l • u x - ζ)) (l • u x - ζ)
    have q : 0 ≤ c * ∑ i, (v (l • u x) i - v (l • u x - ζ) i) ^ 2 := by positivity
    have s := C2 (l • u x)
    --> s : ∑ i, v (l • u x) i ^ 2 ≤ σ * (n (l • u x)) (l • u x)
    have w := mul_le_mul_of_nonneg_left (abs_le.1 (T2 x)).2 (sq_nonneg l)
    --> w : l ^ 2 * ((a (u x)) (u x) + 2 * (t (u x)) (u x)) ≤ l ^ 2 * (e1 * (n (u x)) (u x))
    generalize c * ∑ i, (v (l • u x) i - v (l • u x - ζ) i) ^ 2 = A at p q
    --> A : ℝ;  p : δ * (n (l • u x)) (l • u x) + A - ∑ i, v (l • u x) i ^ 2 ≤ …;  q : 0 ≤ A
    generalize ∑ i, v (l • u x) i ^ 2 = B at p s
    --> B : ℝ;  p : δ * (n (l • u x)) (l • u x) + A - B ≤ …;  s : B ≤ σ * (n (l • u x)) (l • u x)
    simp only [map_sub, map_smul, LinearMap.sub_apply, LinearMap.smul_apply, smul_eq_mul] at p s
    --> p : δ * (l * (l * (n (u x)) (u x))) + A - B ≤ l * (l * (a (u x)) (u x)) - l * (l * (y (u x)) (u x)) + 2 * (l * (l * (t (u x)) (u x)) - l * (t (u x)) ζ) + (l * (l * (y (u x)) (u x) - (y ζ) (u x)) - (l * (y (u x)) ζ - (y ζ) ζ))
    --> s : B ≤ σ * (l * (l * (n (u x)) (u x)))
    refine le_of_mul_le_mul_left ?_ hl
    --> ⊢ l * g x ζ ≤ l * (l * (σ - δ + e1) * (n (u x)) (u x) + C / l * (n ζ) ζ)
    rw [mul_add l (_ * _), show l * (C / l * n ζ ζ) = C * n ζ ζ by field_simp]
    --> ⊢ l * g x ζ ≤ l * (l * (σ - δ + e1) * (n (u x)) (u x)) + C * (n ζ) ζ
    simp only [g]; /-> ⊢ l * (2 * (t (u x)) ζ + (y (u x)) ζ + (y ζ) (u x)) ≤ l * (l * (σ - δ + e1) * (n (u x)) (u x)) + C * (n ζ) ζ -/ linarith [C3 ζ]
  let P := fun x η => y (u x + η) (u x + η) - g x η - g x (u x) / 2 + C / l1 * n η η
  suffices ∀ x d η η', v η = 0 → v η' = 0 → P x η ≤ a (u x + η) (u x + η) + ε * n (u x + η) (u x + η)
      + 2 * t (u x + η) (u (x + d) + η') + P (x + d) η' by
    --> this : ∀ (x d : Fin r → ℝ) (η η' : K), v η = 0 → v η' = 0 → P x η ≤ (a (u x + η)) (u x + η) + ε * (n (u x + η)) (u x + η) + 2 * (t (u x + η)) (u (x + d) + η') + P (x + d) η'
    refine ⟨fun ξ => P (X ξ) (ξ - u (X ξ)), fun ξ ξ' => ?_⟩
    --> ξ ξ' : K  ⊢ (fun ξ => P (X ξ) (ξ - u (X ξ))) ξ ≤ … + (fun ξ => P (X ξ) (ξ - u (X ξ))) ξ'
    simpa only [add_sub_cancel] using this (X ξ) (X ξ' - X ξ) (ξ - u (X ξ)) (ξ' - u (X ξ')) (by simp [hX]) (by simp [hX])
  intro x d η η' z z'
  --> x d : Fin r → ℝ;  η η' : K;  z : v η = 0;  z' : v η' = 0
  have p := C1 η (u d + η')
  --> p : δ * (n η) η + c * ∑ i, (v η i - v (u d + η') i) ^ 2 - ∑ i, v η i ^ 2 ≤ (a η) η - (y η) η + 2 * (t η) (u d + η') + (y (u d + η')) (u d + η')
  simp only [v.map_add, z, z', add_zero, Pi.zero_apply, zero_sub, neg_sq, zero_pow two_ne_zero, sum_const_zero] at p
  --> p : δ * (n η) η + c * ∑ x, v (u d) x ^ 2 - 0 ≤ …
  have q := T3 x (-η)
  --> q : 2 * ((a (u x)) (-η) + (t (u x)) (-η) + (t (-η)) (u x)) ≤ e2 * (n (u x)) (u x) + δ1 * (n (-η)) (-η)
  have s : ε * (1 - θ) * n (u x) (u x) ≤ ε * n (u x + η) (u x + η) + ε / θ * n η η := by
    obtain ⟨k, rfl⟩ : ∃ k, ε = k * θ := ⟨ε / θ, by field_simp⟩
    --> ⊢ k * θ * (1 - θ) * (n (u x)) (u x) ≤ k * θ * (n (u x + η)) (u x + η) + k * θ / θ * (n η) η
    have a := mul_nonneg (nonneg_of_mul_nonneg_left hε hθ) (n0 (θ • u x + η))
    --> as : ∀ (ξ η : K), (a✝ ξ) η = (a✝ η) ξ
    --> C1 : ∀ (ξ ξ' : K), … ≤ (a✝ ξ) ξ - (y ξ) ξ + 2 * (t ξ) ξ' + (y ξ') ξ'
    --> T2 : ∀ (x : Fin r → ℝ), |(a✝ (u x)) (u x) + 2 * (t (u x)) (u x)| ≤ e1 * (n (u x)) (u x)
    --> T3 : ∀ (x : Fin r → ℝ) (η : K), 2 * ((a✝ (u x)) η + (t (u x)) η + (t η) (u x)) ≤ e2 * (n (u x)) (u x) + δ1 * (n η) η
    --> p : … ≤ (a✝ η) η - (y η) η + 2 * (t η) (u d + η') + (y (u d + η')) (u d + η')
    --> q : 2 * ((a✝ (u x)) (-η) + (t (u x)) (-η) + (t (-η)) (u x)) ≤ e2 * (n (u x)) (u x) + δ1 * (n (-η)) (-η)
    --> a : 0 ≤ k * (n (θ • u x + η)) (θ • u x + η)
    rw [mul_div_cancel_right₀ _ hθ.ne']
    --> ⊢ k * θ * (1 - θ) * (n (u x)) (u x) ≤ k * θ * (n (u x + η)) (u x + η) + k * (n η) η
    simp only [map_add, map_smul, LinearMap.add_apply, LinearMap.smul_apply, smul_eq_mul] at a ⊢
    --> a : 0 ≤ k * (θ * (θ * (n (u x)) (u x) + (n η) (u x)) + (θ * (n (u x)) η + (n η) η))
    --> ⊢ k * θ * (1 - θ) * (n (u x)) (u x) ≤ k * θ * ((n (u x)) (u x) + (n η) (u x) + ((n (u x)) η + (n η) η)) + k * (n η) η
    linarith [mul_nonneg hε (n0 η)]
  have g1 := hG l1 h1 d η'
  --> g1 : g d η' ≤ l1 * (σ - δ + e1) * (n (u d)) (u d) + C / l1 * (n η') η'
  have g2 := hG l2 h2 d (u d)
  --> g2 : g d (u d) ≤ l2 * (σ - δ + e1) * (n (u d)) (u d) + C / l2 * (n (u d)) (u d)
  simp only [P, g, map_add, map_neg, LinearMap.add_apply, LinearMap.neg_apply] at p q s g1 g2 ⊢
  --> g1 : 2 * (t (u d)) η' + (y (u d)) η' + (y η') (u d) ≤ l1 * (σ - δ + e1) * (n (u d)) (u d) + C / l1 * (n η') η'
  --> g2 : 2 * (t (u d)) (u d) + (y (u d)) (u d) + (y (u d)) (u d) ≤ …
  --> p : … ≤ (a η) η - (y η) η + 2 * ((t η) (u d) + (t η) η') + ((y (u d)) (u d) + (y η') (u d) + ((y (u d)) η' + (y η') η'))
  --> q : 2 * (-(a (u x)) η + -(t (u x)) η + -(t η) (u x)) ≤ e2 * (n (u x)) (u x) + δ1 * - -(n η) η
  --> s : ε * (1 - θ) * (n (u x)) (u x) ≤ ε * ((n (u x)) (u x) + (n η) (u x) + ((n (u x)) η + (n η) η)) + ε / θ * (n η) η
  --> ⊢ (long)
  linear_combination p + q + s + g1 + g2 / 2 + T4 x d + (abs_le.1 (T2 x)).1 + mul_le_mul_of_nonneg_left (hV d) hc
    + mul_le_mul_of_nonneg_right N1 (n0 η) + mul_le_mul_of_nonneg_right N2 (n0 (u d))
    + mul_le_mul_of_nonneg_right N3 (n0 (u x)) + as (u x) η
end AK
end

/-! ## The tail of the magnon, and its residual -/
noncomputable section
set_option maxHeartbeats 400000
namespace AK
open Finset Chain
open scoped RealInnerProductSpace

/-- A nearly isometric matrix product tensor `M` on the bond space `X`, with the vacua `B` in it, and `r` trial states `x`.
`Bd q t` says that the function `q` has a mean of at most `t` in the weight of all the bonds. -/
structure Tail (X : Type) [AddCommGroup X] [Module ℝ X] (r : ℕ) where
  g : X →ₗ[ℝ] X →ₗ[ℝ] ℝ
  (M N : Fin 3 → X →ₗ[ℝ] X)
  B : Fin 2 → X →ₗ[ℝ] ℝ
  x : Fin 4 → (Fin r → ℝ) →ₗ[ℝ] X
  κ : ℝ
  Bd : (X → ℝ) → ℝ → Prop
  symm : ∀ x y, g x y = g y x
  hκ : 1 < κ
  hB : ∀ x a, ∑ s, ∑ b, Am s a b * B b (M s x) = B a x
  hN : ∀ x a, ∑ s, ∑ b, Am s a b * B b (N s x) = 0
  hT : ∀ x, ∑ a, B a x * B a x ≤ g x x
  hD : ∀ x, ∑ s, g (M s x) (M s x) ≤ g x x
  mono : ∀ {q q' t t'}, Bd q t → (∀ x, q' x ≤ q x) → t ≤ t' → Bd q' t'
  add : ∀ {q q' t t'}, Bd q t → Bd q' t' → Bd (fun x => q x + q' x) (t + t')
  smul : ∀ {q t c}, Bd q t → 0 ≤ c → Bd (fun x => c * q x) (c * t)
  nonneg : ∀ {q t}, Bd q t → 0 ≤ t
  step : ∀ {q t}, Bd q t → ∃ t' ≤ t, Bd (fun x => κ * ∑ s, q (M s x)) t' ∧ ∀ c, ∑ k, q (x k c) ≤ (t - t') * ∑ i, c i ^ 2
  bT : ∃ t, Bd (fun x => g x x - ∑ a, B a x * B a x) t
  bN : ∃ t, Bd (fun x => ∑ s, g (N s x) (N s x)) t

variable {V : Type} [NormedAddCommGroup V] [InnerProductSpace ℝ V]
lemma amgm {X : Type} [AddCommGroup X] [Module ℝ X] (a : X →ₗ[ℝ] X →ₗ[ℝ] ℝ) (h0 : ∀ x, 0 ≤ a x x) (hs : ∀ x y, a x y = a y x)
    {l : ℝ} (hl : 0 < l) (x y) : |a x y| ≤ l / 2 * a x x + 1 / l / 2 * a y y := by
  have p := h0 (l • x + y); have q := h0 (l • x - y)
  --> p : 0 ≤ (a (l • x + y)) (l • x + y);  q : 0 ≤ (a (l • x - y)) (l • x - y)
  simp only [map_add, map_sub, map_smul, LinearMap.add_apply, LinearMap.sub_apply, LinearMap.smul_apply, smul_eq_mul, hs y x] at p q
  --> p : 0 ≤ l * (l * (a x) x + (a x) y) + (l * (a x) y + (a y) y)
  --> q : 0 ≤ l * (l * (a x) x - (a x) y) - (l * (a x) y - (a y) y)
  rw [abs_le']; /-> ⊢ (a x) y ≤ l / 2 * (a x) x + 1 / l / 2 * (a y) y ∧ -(a x) y ≤ l / 2 * (a x) x + 1 / l / 2 * (a y) y -/ constructor <;> field_simp <;> linarith
lemma amgmV {l : ℝ} (hl : 0 < l) (x y : V) : |⟪x, y⟫| ≤ l / 2 * ⟪x, x⟫ + 1 / l / 2 * ⟪y, y⟫ :=
  amgm (innerₗ V) (fun _ => real_inner_self_nonneg) (fun _ _ => real_inner_comm _ _) hl x y
lemma add_sq_le {l : ℝ} (hl : 0 < l) (x y : V) : ⟪x + y, x + y⟫ ≤ (1 + l) * ⟪x, x⟫ + (1 + 1 / l) * ⟪y, y⟫ := by
  rw [real_inner_add_add_self]; /-> ⊢ ⟪x, x⟫ + 2 * ⟪x, y⟫ + ⟪y, y⟫ ≤ (1 + l) * ⟪x, x⟫ + (1 + 1 / l) * ⟪y, y⟫ -/ linarith [le_of_abs_le (amgmV hl x y)]
lemma abs_sum_le2 {ι : Type} [Fintype ι] {f p q : ι → ℝ} {a b : ℝ} (h : ∀ i, |f i| ≤ a * p i + b * q i) :
    |∑ i, f i| ≤ a * ∑ i, p i + b * ∑ i, q i := by
  rw [mul_sum, mul_sum, ← sum_add_distrib]; /-> ⊢ |∑ i, f i| ≤ ∑ x, (a * p x + b * q x) -/ exact (abs_sum_le_sum_abs _ _).trans (sum_le_sum fun i _ => h i)
lemma sum_le2 {ι : Type} [Fintype ι] {f p q : ι → ℝ} {a b : ℝ} (h : ∀ i, f i ≤ a * p i + b * q i) :
    ∑ i, f i ≤ a * ∑ i, p i + b * ∑ i, q i := by
  rw [mul_sum, mul_sum, ← sum_add_distrib]; /-> ⊢ ∑ i, f i ≤ ∑ x, (a * p x + b * q x) -/ exact sum_le_sum fun i _ => h i
lemma sum_le1 {ι : Type} [Fintype ι] {f p : ι → ℝ} {a : ℝ} (h : ∀ i, f i ≤ a * p i) : ∑ i, f i ≤ a * ∑ i, p i := by
  rw [mul_sum]; /-> ⊢ ∑ i, f i ≤ ∑ i, a * p i -/ exact sum_le_sum fun i _ => h i

namespace Tail
variable [Chain V] {X : Type} [AddCommGroup X] [Module ℝ X] {r : ℕ} (T : Tail X r)
def Z (s t : Fin 3) (x : X) : X := ∑ u, ∑ v, hh s t u v • T.M v (T.M u x) + T.N t (T.M s x) - T.M t (T.N s x)
def zz (x : X) : ℝ := ∑ s, ∑ t, T.g (T.Z s t x) (T.Z s t x)
def D (x : X) : ℝ := T.g x x - ∑ s, T.g (T.M s x) (T.M s x)
def E : Module.End ℝ (X → ℝ) := ∑ s, LinearMap.funLeft ℝ ℝ (T.M s)
lemma E_eq (q x) : T.E q x = ∑ s, q (T.M s x) := by simp [E]
lemma E_succ (n q x) : (T.E ^ (n + 1)) q x = ∑ s, (T.E ^ n) q (T.M s x) := by rw [pow_succ', Module.End.mul_apply, E_eq]
lemma g0 (x) : 0 ≤ T.g x x := (sum_nonneg fun _ _ => mul_self_nonneg _).trans (T.hT x)
lemma E_nonneg {q : X → ℝ} (h : ∀ x, 0 ≤ q x) (n x) : 0 ≤ (T.E ^ n) q x := by
  induction n generalizing x with
  --> ⊢ 0 ≤ (T.E ^ 0) q x
  | zero => exact h x
  --> ih : ∀ (x : X), 0 ≤ (T.E ^ n) q x  ⊢ 0 ≤ (T.E ^ (n + 1)) q x
  | succ n ih => rw [E_succ]; /-> ⊢ 0 ≤ ∑ s, (T.E ^ n) q ((T.M s) x) -/ exact sum_nonneg fun _ _ => ih _
lemma bd_E {q t} (h : T.Bd q t) : T.Bd (fun x => ∑ s, q (T.M s x)) (T.κ⁻¹ * t) := by
  obtain ⟨t', a, b, -⟩ := T.step h
  --> t' : ℝ;  a : t' ≤ t;  b : T.Bd (fun x => T.κ * ∑ s, q ((T.M s) x)) t'
  have := zero_lt_one.trans T.hκ
  --> this : 0 < T.κ
  exact T.mono (T.smul b (inv_pos.2 this).le) (fun x => by simp [this.ne']) (by gcongr)
lemma sum_E {q t} (h : T.Bd q t) (n c) : ∑ m ∈ range n, T.κ ^ m * ∑ k, (T.E ^ m) q (T.x k c) ≤ t * ∑ i, c i ^ 2 := by
  induction n generalizing q t with
  --> ⊢ ∑ m ∈ range 0, T.κ ^ m * ∑ k, (T.E ^ m) q ((T.x k) c) ≤ t * ∑ i, c i ^ 2
  | zero => have := T.nonneg h; rw [sum_range_zero]; /-> this : 0 ≤ t  ⊢ 0 ≤ t * ∑ i, c i ^ 2 -/ positivity
  | succ n ih =>
    --> ih : ∀ {q : X → ℝ} {t : ℝ}, T.Bd q t → ∑ m ∈ range n, T.κ ^ m * ∑ k, (T.E ^ m) q ((T.x k) c) ≤ t * ∑ i, c i ^ 2
    --> ⊢ ∑ m ∈ range (n + 1), T.κ ^ m * ∑ k, (T.E ^ m) q ((T.x k) c) ≤ t * ∑ i, c i ^ 2
    obtain ⟨t', -, b, d⟩ := T.step h
    --> t' : ℝ;  b : T.Bd (fun x => T.κ * ∑ s, q ((T.M s) x)) t'
    --> d : ∀ (c : Fin r → ℝ), ∑ k, q ((T.x k) c) ≤ (t - t') * ∑ i, c i ^ 2
    have := ih (q := T.κ • T.E q) (T.mono b (by simp [E_eq]) le_rfl)
    --> this : ∑ m ∈ range n, T.κ ^ m * ∑ k, (T.E ^ m) (T.κ • T.E q) ((T.x k) c) ≤ t' * ∑ i, c i ^ 2
    simp only [map_smul, Pi.smul_apply, smul_eq_mul, ← mul_sum] at this
    --> this : ∑ x ∈ range n, T.κ ^ x * (T.κ * ∑ i, (T.E ^ x) (T.E q) ((T.x i) c)) ≤ t' * ∑ i, c i ^ 2
    simp only [sum_range_succ', pow_succ T.κ, pow_succ T.E, mul_assoc, Module.End.mul_apply, pow_zero, Module.End.one_apply]
    --> ⊢ ∑ x ∈ range n, T.κ ^ x * (T.κ * ∑ x_1, (T.E ^ x) (T.E q) ((T.x x_1) c)) + 1 * ∑ x, q ((T.x x) c) ≤ t * ∑ i, c i ^ 2
    linarith [d c]
lemma evolve {p : ℕ → X → ℝ} {q : X → ℝ} {k t t' : ℝ} (k0 : 0 ≤ k) (k1 : k < T.κ) (p0 : ∀ x, 0 ≤ p 0 x) (q0 : ∀ x, 0 ≤ q x)
    (hp : ∃ K, T.Bd (p 0) K) (hq : T.Bd q t) (ht : t < t') (h : ∀ n x, p (n + 1) x ≤ k * ∑ s, p n (T.M s x) + q x) :
    ∀ᶠ n in Filter.atTop, ∀ c, ∑ j, p n (T.x j c) ≤ t' * ∑ i, c i ^ 2 := by
  obtain ⟨K, hK⟩ := hp
  --> K : ℝ;  hK : T.Bd (p 0) K
  have κ0 := zero_lt_one.trans T.hκ
  --> κ0 : 0 < T.κ
  have a : ∀ n x, p n x ≤ ∑ m ∈ range n, k ^ m * (T.E ^ m) q x + k ^ n * (T.E ^ n) (p 0) x := fun n => by
    --> n : ℕ  ⊢ ∀ (x : X), p n x ≤ ∑ m ∈ range n, k ^ m * (T.E ^ m) q x + k ^ n * (T.E ^ n) (p 0) x
    induction n with
    --> ⊢ ∀ (x : X), p 0 x ≤ ∑ m ∈ range 0, k ^ m * (T.E ^ m) q x + k ^ 0 * (T.E ^ 0) (p 0) x
    | zero => simp
    | succ n ih =>
      --> ih : ∀ (x : X), p n x ≤ ∑ m ∈ range n, k ^ m * (T.E ^ m) q x + k ^ n * (T.E ^ n) (p 0) x
      --> ⊢ ∀ (x : X), p (n + 1) x ≤ ∑ m ∈ range (n + 1), k ^ m * (T.E ^ m) q x + k ^ (n + 1) * (T.E ^ (n + 1)) (p 0) x
      intro x
      --> x : X
      refine (h n x).trans (le_of_le_of_eq (add_le_add (mul_le_mul_of_nonneg_left (sum_le_sum fun s _ => ih _) k0) le_rfl) ?_)
      --> ⊢ k * ∑ i, (∑ m ∈ range n, k ^ m * (T.E ^ m) q ((T.M i) x) + k ^ n * (T.E ^ n) (p 0) ((T.M i) x)) + q x = …
      simp only [sum_range_succ', E_succ, pow_succ' k, mul_assoc, Fin.sum_univ_three, mul_add, sum_add_distrib, ← mul_sum, pow_zero, Module.End.one_apply]
      ring
  have l := (tendsto_pow_atTop_nhds_zero_of_lt_one (div_nonneg k0 κ0.le) ((div_lt_one κ0).2 k1)).mul_const K
  --> l : Filter.Tendsto (fun x => (k / T.κ) ^ x * K) Filter.atTop (nhds (0 * K))
  filter_upwards [l.eventually_le_const (by linarith : 0 * K < t' - t)] with n hn c
  --> n : ℕ;  hn : (k / T.κ) ^ n * K ≤ t' - t;  c : Fin r → ℝ
  have b : ∑ j, ∑ m ∈ range n, k ^ m * (T.E ^ m) q (T.x j c) ≤ t * ∑ i, c i ^ 2 := by
    rw [sum_comm]; refine (sum_le_sum fun m _ => ?_).trans (T.sum_E hq n c)
    --> m : ℕ;  x✝ : m ∈ range n
    --> ⊢ ∑ x, k ^ m * (T.E ^ m) q ((T.x x) c) ≤ T.κ ^ m * ∑ k, (T.E ^ m) q ((T.x k) c)
    rw [mul_sum]; gcongr; /-> x : Fin 4;  a✝ : x ∈ univ  ⊢ 0 ≤ (T.E ^ m) q ((T.x x) c) -/ exact T.E_nonneg q0 _ _
  have d := (single_le_sum (fun m _ => mul_nonneg (pow_pos κ0 m).le (sum_nonneg fun j _ => T.E_nonneg p0 m (T.x j c)))
    (self_mem_range_succ n)).trans (T.sum_E hK (n + 1) c)
  --> d : T.κ ^ n * ∑ i, (T.E ^ n) (p 0) ((T.x i) c) ≤ K * ∑ i, c i ^ 2
  have d := mul_le_mul_of_nonneg_left d (by positivity : 0 ≤ (k / T.κ) ^ n)
  --> d : (k / T.κ) ^ n * (T.κ ^ n * ∑ i, (T.E ^ n) (p 0) ((T.x i) c)) ≤ (k / T.κ) ^ n * (K * ∑ i, c i ^ 2)
  rw [← mul_assoc, ← mul_pow, div_mul_cancel₀ _ κ0.ne'] at d
  --> d : k ^ n * ∑ i, (T.E ^ n) (p 0) ((T.x i) c) ≤ (k / T.κ) ^ n * (K * ∑ i, c i ^ 2)
  refine (sum_le_sum fun j _ => a n _).trans ?_
  --> ⊢ ∑ i, (∑ m ∈ range n, k ^ m * (T.E ^ m) q ((T.x i) c) + k ^ n * (T.E ^ n) (p 0) ((T.x i) c)) ≤ t' * ∑ i, c i ^ 2
  rw [sum_add_distrib, ← mul_sum]
  --> ⊢ ∑ x, ∑ m ∈ range n, k ^ m * (T.E ^ m) q ((T.x x) c) + k ^ n * ∑ i, (T.E ^ n) (p 0) ((T.x i) c) ≤ t' * ∑ i, c i ^ 2
  linarith [mul_le_mul_of_nonneg_right hn (by positivity : 0 ≤ ∑ i, c i ^ 2)]

variable (V)
def R : ℕ → X →ₗ[ℝ] V
  | 0 => ∑ a, (T.B a).smulRight (Ω a)
  | n + 1 => gl ∘ₗ .pi fun s => R n ∘ₗ T.M s
def a (n : ℕ) : X →ₗ[ℝ] X →ₗ[ℝ] ℝ := T.g - ib (T.R V n) (T.R V n)
def e (n : ℕ) (x : X) : V := HH (T.R V (n + 1) x) - gl fun s => T.R V n (T.N s x)
def dl (n : ℕ) : X →ₗ[ℝ] V := T.R V (n + 1) - T.R V n
def φ (n : ℕ) (y : X) (z : Fin 3 → X) : ℝ := ∑ t, ⟪sl t (T.e V n y), T.R V n (z t)⟫
lemma R_zero (x) : T.R V 0 x = ∑ a, T.B a x • Ω a := by simp [R]
lemma sl_R (n s x) : sl s (T.R V (n + 1) x) = T.R V n (T.M s x) := sl_gl _ _
lemma a_eq (n x y) : T.a V n x y = T.g x y - ⟪T.R V n x, T.R V n y⟫ := rfl
lemma R_Ω (n x a) : ⟪T.R V n x, Ω a⟫ = T.B a x := by
  induction n generalizing x a with
  --> ⊢ ⟪(R V T 0) x, Ω a⟫ = (T.B a) x
  | zero => simp only [R_zero, sum_inner, real_inner_smul_left, inner_Ω]; /-> ⊢ (∑ x_1, (T.B x_1) x * if x_1 = a then 1 else 0) = (T.B a) x -/ simp [-Fin.sum_univ_two]
  --> ih : ∀ (x : X) (a : Fin 2), ⟪(R V T n) x, Ω a⟫ = (T.B a) x  ⊢ ⟪(R V T (n + 1)) x, Ω a⟫ = (T.B a) x
  | succ n ih => rw [inner_sl]; /-> ⊢ ∑ s, ⟪(sl s) ((R V T (n + 1)) x), (sl s) (Ω a)⟫ = (T.B a) x -/ simp only [sl_R, sl_Ω, inner_sum, real_inner_smul_right, ih, T.hB]
lemma R_R0 (n x y) : ⟪T.R V n x, T.R V 0 y⟫ = ∑ a, T.B a y * T.B a x := by
  simp only [R_zero V T y, inner_sum, real_inner_smul_right, R_Ω]
lemma R_R (n x y) : ⟪T.R V (n + 1) x, T.R V n y⟫ = ⟪T.R V n x, T.R V n y⟫ := by
  induction n generalizing x y with
  --> ⊢ ⟪(R V T (0 + 1)) x, (R V T 0) y⟫ = ⟪(R V T 0) x, (R V T 0) y⟫
  | zero => simp only [R_R0]
  --> ih : ∀ (x y : X), ⟪(R V T (n + 1)) x, (R V T n) y⟫ = ⟪(R V T n) x, (R V T n) y⟫
  --> ⊢ ⟪(R V T (n + 1 + 1)) x, (R V T (n + 1)) y⟫ = ⟪(R V T (n + 1)) x, (R V T (n + 1)) y⟫
  | succ n ih => rw [inner_sl, inner_sl (T.R V (n + 1) x)]; /-> ⊢ ∑ s, ⟪(sl s) ((R V T (n + 1 + 1)) x), (sl s) ((R V T (n + 1)) y)⟫ = ∑ s, ⟪(sl s) ((R V T (n + 1)) x), (sl s) ((R V T (n + 1)) y)⟫ -/ simp only [sl_R, ih]
lemma a_succ (n x) : T.a V (n + 1) x x = ∑ s, T.a V n (T.M s x) (T.M s x) + T.D x := by
  rw [a_eq, inner_sl]; simp only [a_eq, sl_R, D, sum_sub_distrib]; /-> ⊢ (T.g x) x - ∑ x_1, ⟪(R V T n) ((T.M x_1) x), (R V T n) ((T.M x_1) x)⟫ = ∑ x_1, (T.g ((T.M x_1) x)) ((T.M x_1) x) - ∑ x_1, ⟪(R V T n) ((T.M x_1) x), (R V T n) ((T.M x_1) x)⟫ + ((T.g x) x - ∑ s, (T.g ((T.M s) x)) ((T.M s) x)) -/ ring
lemma a0 (n x) : 0 ≤ T.a V n x x := by
  induction n generalizing x with
  --> ⊢ 0 ≤ ((a V T 0) x) x
  | zero => rw [a_eq, R_R0]; /-> ⊢ 0 ≤ (T.g x) x - ∑ a, (T.B a) x * (T.B a) x -/ exact sub_nonneg.2 (T.hT x)
  --> ih : ∀ (x : X), 0 ≤ ((a V T n) x) x  ⊢ 0 ≤ ((a V T (n + 1)) x) x
  | succ n ih => rw [a_succ]; /-> ⊢ 0 ≤ ∑ s, ((a V T n) ((T.M s) x)) ((T.M s) x) + T.D x -/ exact add_nonneg (sum_nonneg fun _ _ => ih _) (sub_nonneg.2 (T.hD x))
lemma R_le (n x) : ⟪T.R V n x, T.R V n x⟫ ≤ T.g x x := sub_nonneg.1 (T.a0 V n x)
lemma a_M (n x) : ∑ s, T.a V n (T.M s x) (T.M s x) ≤ T.a V (n + 1) x x := by rw [a_succ, D]; /-> ⊢ … ≤ ∑ s, ((a V T n) ((T.M s) x)) ((T.M s) x) + ((T.g x) x - ∑ s, (T.g ((T.M s) x)) ((T.M s) x)) -/ linarith [T.hD x]
lemma a_cs (n) {l : ℝ} (hl : 0 < l) (x y) : |T.a V n x y| ≤ l / 2 * T.a V n x x + 1 / l / 2 * T.a V n y y :=
  amgm _ (T.a0 V n) (fun x y => by rw [a_eq, a_eq, T.symm, real_inner_comm]) hl x y
lemma dl_eq (n x) : ⟪T.dl V n x, T.dl V n x⟫ = T.a V n x x - T.a V (n + 1) x x := by
  rw [dl, LinearMap.sub_apply, real_inner_sub_sub_self, R_R, a_eq, a_eq]; /-> ⊢ ⟪(R V T (n + 1)) x, (R V T (n + 1)) x⟫ - 2 * ⟪(R V T n) x, (R V T n) x⟫ + ⟪(R V T n) x, (R V T n) x⟫ = (T.g x) x - ⟪(R V T n) x, (R V T n) x⟫ - ((T.g x) x - ⟪(R V T (n + 1)) x, (R V T (n + 1)) x⟫) -/ ring
lemma bd_dl : ∃ K, ∀ n, T.Bd (fun x => ⟪T.dl V n x, T.dl V n x⟫) (T.κ⁻¹ ^ n * K) := by
  obtain ⟨K, h⟩ := T.bT
  --> K : ℝ;  h : T.Bd (fun x => (T.g x) x - ∑ a, (T.B a) x * (T.B a) x) K
  refine ⟨K, fun n => ?_⟩
  --> n : ℕ
  induction n with
  --> ⊢ T.Bd (fun x => ⟪(dl V T 0) x, (dl V T 0) x⟫) (T.κ⁻¹ ^ 0 * K)
  | zero => exact T.mono h (fun x => by rw [dl_eq, a_eq, R_R0]; linarith [T.a0 V (0 + 1) x]) (by simp)
  | succ n ih =>
    --> ih : T.Bd (fun x => ⟪(dl V T n) x, (dl V T n) x⟫) (T.κ⁻¹ ^ n * K)
    --> ⊢ T.Bd (fun x => ⟪(dl V T (n + 1)) x, (dl V T (n + 1)) x⟫) (T.κ⁻¹ ^ (n + 1) * K)
    refine T.mono (T.bd_E ih) (fun x => ?_) (le_of_eq (by ring))
    --> x : X
    --> ⊢ ⟪(dl V T (n + 1)) x, (dl V T (n + 1)) x⟫ ≤ ∑ s, ⟪(dl V T n) ((T.M s) x), (dl V T n) ((T.M s) x)⟫
    rw [dl_eq, a_succ, a_succ V T (n + 1)]; simp only [dl_eq, sum_sub_distrib]; /-> ⊢ ∑ s, ((a V T n) ((T.M s) x)) ((T.M s) x) + T.D x - (∑ s, ((a V T (n + 1)) ((T.M s) x)) ((T.M s) x) + T.D x) ≤ ∑ s, ((a V T n) ((T.M s) x)) ((T.M s) x) - ∑ s, ((a V T (n + 1)) ((T.M s) x)) ((T.M s) x) -/ linarith
lemma decay (K) {τ : ℝ} (h : 0 < τ) : ∀ᶠ n : ℕ in Filter.atTop, T.κ⁻¹ ^ n * K ≤ τ :=
  ((tendsto_pow_atTop_nhds_zero_of_lt_one (inv_pos.2 (zero_lt_one.trans T.hκ)).le (inv_lt_one_of_one_lt₀ T.hκ)).mul_const K).eventually_le_const (by linarith)
lemma a_small {tD dm γ ρ : ℝ} (j : ℕ) (h : T.Bd T.D tD) (h0 : 0 < tD) (d0 : 0 ≤ dm) (hd : ∀ x, T.D x ≤ dm * T.g x x)
    (hρ : ∀ {q t}, T.Bd q t → ∀ x, q x ≤ t / ρ * T.g x x) (hγ : j * dm + T.κ⁻¹ ^ j * (tD / (1 - T.κ⁻¹) + tD) / ρ ≤ γ) :
    ∀ᶠ n in Filter.atTop, ∀ x, T.a V n x x ≤ γ * T.g x x := by
  obtain ⟨K, hK⟩ := T.bT
  --> K : ℝ;  hK : T.Bd (fun x => (T.g x) x - ∑ a, (T.B a) x * (T.B a) x) K
  have k1 := sub_pos.2 (inv_lt_one_of_one_lt₀ T.hκ)
  --> k1 : 0 < 1 - T.κ⁻¹
  have b : ∀ n, T.Bd (fun x => T.a V n x x) (tD / (1 - T.κ⁻¹) + T.κ⁻¹ ^ n * K) := fun n => by
    --> n : ℕ  ⊢ T.Bd (fun x => ((a V T n) x) x) (tD / (1 - T.κ⁻¹) + T.κ⁻¹ ^ n * K)
    induction n with
    --> ⊢ T.Bd (fun x => ((a V T 0) x) x) (tD / (1 - T.κ⁻¹) + T.κ⁻¹ ^ 0 * K)
    | zero => exact T.mono hK (fun x => by rw [a_eq, R_R0]) (by simp; /-> ⊢ 0 ≤ tD / (1 - T.κ⁻¹) -/ positivity)
    | succ n ih =>
      --> ih : T.Bd (fun x => ((a V T n) x) x) (tD / (1 - T.κ⁻¹) + T.κ⁻¹ ^ n * K)
      --> ⊢ T.Bd (fun x => ((a V T (n + 1)) x) x) (tD / (1 - T.κ⁻¹) + T.κ⁻¹ ^ (n + 1) * K)
      refine T.mono (T.add (T.bd_E ih) h) (fun x => (T.a_succ V n x).le) (le_of_eq ?_)
      --> ⊢ T.κ⁻¹ * (tD / (1 - T.κ⁻¹) + T.κ⁻¹ ^ n * K) + tD = tD / (1 - T.κ⁻¹) + T.κ⁻¹ ^ (n + 1) * K
      generalize T.κ⁻¹ = y at k1; field_simp; /-> y : ℝ;  k1 : 0 < 1 - y  ⊢ y * (tD + (1 - y) * y ^ n * K) + tD * (1 - y) = tD + (1 - y) * K * y ^ (n + 1) -/ ring
  rw [← Filter.map_add_atTop_eq_nat j, Filter.eventually_map]
  --> ⊢ ∀ᶠ (a : ℕ) in Filter.atTop, ∀ (x : X), ((Tail.a V T (a + j)) x) x ≤ γ * (T.g x) x
  filter_upwards [T.decay K h0] with n hn x
  --> n : ℕ;  hn : T.κ⁻¹ ^ n * K ≤ tD;  x : X  ⊢ ((a V T (n + j)) x) x ≤ γ * (T.g x) x
  obtain ⟨q, p, s⟩ : ∃ q, T.Bd q (T.κ⁻¹ ^ j * (tD / (1 - T.κ⁻¹) + tD)) ∧ ∀ x, T.a V (n + j) x x ≤ j * dm * T.g x x + 1 * q x := by
    clear hγ
    induction j with
    --> ⊢ ∃ q, T.Bd q (T.κ⁻¹ ^ 0 * (tD / (1 - T.κ⁻¹) + tD)) ∧ ∀ (x : X), ((a V T (n + 0)) x) x ≤ ↑0 * dm * (T.g x) x + 1 * q x
    | zero => exact ⟨_, T.mono (b n) (fun _ => le_rfl) (by linarith), by simp⟩
    | succ j ih =>
      --> ih : ∃ q, T.Bd q (T.κ⁻¹ ^ j * (tD / (1 - T.κ⁻¹) + tD)) ∧ ∀ (x : X), ((a V T (n + j)) x) x ≤ ↑j * dm * (T.g x) x + 1 * q x
      --> ⊢ ∃ q, T.Bd q (T.κ⁻¹ ^ (j + 1) * (tD / (1 - T.κ⁻¹) + tD)) ∧ ∀ (x : X), ((a V T (n + (j + 1))) x) x ≤ ↑(j + 1) * dm * (T.g x) x + 1 * q x
      obtain ⟨q, p, s⟩ := ih
      --> q : X → ℝ;  p : T.Bd q (T.κ⁻¹ ^ j * (tD / (1 - T.κ⁻¹) + tD))
      --> s : ∀ (x : X), ((a V T (n + j)) x) x ≤ ↑j * dm * (T.g x) x + 1 * q x
      refine ⟨_, T.mono (T.bd_E p) (fun _ => le_rfl) (le_of_eq (by ring)), fun x => ?_⟩
      --> ⊢ ((a V T (n + (j + 1))) x) x ≤ ↑(j + 1) * dm * (T.g x) x + 1 * ∑ s, q ((T.M s) x)
      rw [← add_assoc, a_succ]; push_cast
      --> ⊢ ∑ s, ((a V T (n + j)) ((T.M s) x)) ((T.M s) x) + T.D x ≤ (↑j + 1) * dm * (T.g x) x + 1 * ∑ s, q ((T.M s) x)
      linarith [sum_le2 fun t => s (T.M t x), hd x, mul_le_mul_of_nonneg_left (T.hD x) (by positivity : 0 ≤ j * dm)]
  linarith [s x, hρ p x, mul_le_mul_of_nonneg_right hγ (T.g0 x)]

lemma sl_e (n s t x) : sl t (sl s (T.e V (n + 1) x)) = sl t (T.e V n (T.M s x)) + T.R V n (T.Z s t x) := by
  have : ∀ f : V, sl t (sl s (h12 f)) = ∑ u, ∑ v, hh s t u v • sl v (sl u f) := fun f => by
    --> f : V  ⊢ (sl t) ((sl s) (h12 f)) = ∑ u, ∑ v, hh s t u v • (sl v) ((sl u) f)
    simp only [sl_h12, pr_eq, hh, sum_smul, Fin.sum_univ_three, smul_add, smul_smul, sum_add_distrib]
  simp only [e, Z, map_sub, map_add, map_sum, map_smul, sl_HH s, sl_gl, this, sl_R]; /-> ⊢ ∑ x_1, ∑ x_2, hh s t x_1 x_2 • (R V T n) ((T.M x_2) ((T.M x_1) x)) + (sl t) (HH ((R V T (n + 1)) ((T.M s) x))) - (R V T n) ((T.M t) ((T.N s) x)) = (sl t) (HH ((R V T (n + 1)) ((T.M s) x))) - (R V T n) ((T.N t) ((T.M s) x)) + (∑ x_1, ∑ x_2, hh s t x_1 x_2 • (R V T n) ((T.M x_2) ((T.M x_1) x)) + (R V T n) ((T.N t) ((T.M s) x)) - (R V T n) ((T.M t) ((T.N s) x))) -/ abel
lemma φ_succ (n y z) : T.φ V (n + 1) y z = ∑ s, T.φ V n (T.M s y) (fun t => T.M t (z s))
    + ∑ s, ∑ t, T.g (T.Z s t y) (T.M t (z s)) - ∑ s, ∑ t, T.a V n (T.Z s t y) (T.M t (z s)) := by
  simp only [φ, inner_sl (sl _ (T.e V (n + 1) y)), sl_e, sl_R, inner_add_left, a_eq, sum_add_distrib, sum_sub_distrib]; /-> ⊢ ∑ x, ∑ x_1, ⟪(sl x_1) (e V T n ((T.M x) y)), (R V T n) ((T.M x_1) (z x))⟫ + ∑ x, ∑ x_1, ⟪(R V T n) (T.Z x x_1 y), (R V T n) ((T.M x_1) (z x))⟫ = ∑ x, ∑ x_1, ⟪(sl x_1) (e V T n ((T.M x) y)), (R V T n) ((T.M x_1) (z x))⟫ + … - (∑ x, ∑ x_1, (T.g (T.Z x x_1 y)) ((T.M x_1) (z x)) - ∑ x, ∑ x_1, ⟪(R V T n) (T.Z x x_1 y), (R V T n) ((T.M x_1) (z x))⟫) -/ ring
lemma e_succ (n x) : ⟪T.e V (n + 1) x, T.e V (n + 1) x⟫ ≤ ∑ s, ⟪T.e V n (T.M s x), T.e V n (T.M s x)⟫
    + 2 * ∑ s, T.φ V n (T.M s x) (fun t => T.Z s t x) + T.zz x := by
  rw [inner_sl]; simp only [inner_sl (sl _ (T.e V (n + 1) x)), sl_e, real_inner_add_add_self, sum_add_distrib, ← mul_sum, φ, inner_sl (T.e V n _), zz]
  gcongr; /-> x✝ : Fin 3;  a✝¹ : x✝ ∈ univ;  x : Fin 3;  a✝ : x ∈ univ  ⊢ ⟪(R V T n) (T.Z x✝ x x✝¹), (R V T n) (T.Z x✝ x x✝¹)⟫ ≤ (T.g (T.Z x✝ x x✝¹)) (T.Z x✝ x x✝¹) -/ exact T.R_le V n _
lemma e_R (n x) : ⟪T.e V n x, T.R V (n + 1) x⟫ = T.φ V n x fun t => T.M t x := by rw [inner_sl]; /-> ⊢ ∑ s, ⟪(sl s) (e V T n x), (sl s) ((R V T (n + 1)) x)⟫ = φ V T n x fun t => (T.M t) x -/ simp only [sl_R, φ]

def Sm : Submodule ℝ (X → V) where
  carrier := {l | ∃ K, T.Bd (fun x => ⟪l x, l x⟫) K}
  zero_mem' := let ⟨K, h⟩ := T.bT; ⟨K, T.mono h (fun x => by simpa using T.hT x) le_rfl⟩
  add_mem' := fun ⟨_, h⟩ ⟨_, k⟩ => ⟨_, T.mono (T.add (T.smul h (by positivity)) (T.smul k (by positivity))) (fun _ => add_sq_le one_pos _ _) le_rfl⟩
  smul_mem' := fun c _ ⟨_, h⟩ => ⟨_, T.mono (T.smul h (mul_self_nonneg c))
    (fun x => by simp only [Pi.smul_apply, real_inner_smul_left, real_inner_smul_right, mul_assoc, le_rfl]) le_rfl⟩
lemma sm_sl {l : X → V} (h : l ∈ T.Sm V) (s) : (fun x => sl s (l x)) ∈ T.Sm V :=
  let ⟨K, h⟩ := h; ⟨K, T.mono h (fun x => (single_le_sum (f := fun s => ⟪sl s (l x), sl s (l x)⟫)
    (fun _ _ => real_inner_self_nonneg) (mem_univ s)).trans_eq (inner_sl _ _).symm) le_rfl⟩
lemma sm_of_sl {l : X → V} (h : ∀ s, (fun x => sl s (l x)) ∈ T.Sm V) : l ∈ T.Sm V :=
  let ⟨_, a⟩ := h 0; let ⟨_, b⟩ := h 1; let ⟨_, c⟩ := h 2
  ⟨_, T.mono (T.add (T.add a b) c) (fun x => by rw [inner_sl (l x), Fin.sum_univ_three]) le_rfl⟩
lemma sm_dl (n) : ⇑(T.dl V n) ∈ T.Sm V := let ⟨_, h⟩ := T.bd_dl V; ⟨_, h n⟩
lemma sm_e {tZ} (hZ : T.Bd T.zz tZ) (n) : T.e V n ∈ T.Sm V := by
  induction n with
  | zero =>
    --> ⊢ e V T 0 ∈ Sm V T
    refine T.sm_of_sl V fun s => T.sm_of_sl V fun t => ?_
    --> s t : Fin 3  ⊢ (fun x => (sl t) ((sl s) (e V T 0 x))) ∈ Sm V T
    obtain ⟨K, h⟩ := T.bN
    --> K : ℝ;  h : T.Bd (fun x => ∑ s, (T.g ((T.N s) x)) ((T.N s) x)) K
    have a : (fun x => T.R V 0 (T.N s x)) ∈ T.Sm V := ⟨K, T.mono h (fun x => (T.R_le V 0 _).trans
      (single_le_sum (f := fun s => T.g (T.N s x) (T.N s x)) (fun _ _ => T.g0 _) (mem_univ s))) le_rfl⟩
    have b : ∀ j, (fun x => pr j (T.dl V 0 x)) ∈ T.Sm V := fun j => by
      --> j : Fin 5  ⊢ (fun x => (pr j) ((dl V T 0) x)) ∈ Sm V T
      convert (T.Sm V).sum_mem (t := univ) fun u _ => (T.Sm V).sum_mem (t := univ) fun v _ =>
        (T.Sm V).smul_mem (vv j u v) (T.sm_sl V (T.sm_sl V (T.sm_dl V 0) u) v)
      --> x✝ : X
      --> ⊢ (pr j) ((dl V T 0) x✝) = (∑ i, ∑ i_1, vv j i i_1 • fun x => (sl i_1) ((sl i) ((dl V T 0) x))) x✝
      simp [pr_eq]
    convert (T.Sm V).sub_mem ((T.Sm V).sum_mem (t := univ) fun j _ => (T.Sm V).smul_mem (vv j s t) (b j)) (T.sm_sl V a t)
    --> x✝ : X
    --> ⊢ (sl t) ((sl s) (e V T 0 x✝)) = ((∑ i, vv i s t • fun x => (pr i) ((dl V T 0) x)) - fun x => (sl t) ((R V T 0) ((T.N s) x))) x✝
    simp [e, sl_HH, sl_R, sl_h12, dl, R_zero, HH_Ω, pr_Ω]
  | succ n ih =>
    --> ih : e V T n ∈ Sm V T  ⊢ e V T (n + 1) ∈ Sm V T
    refine T.sm_of_sl V fun s => T.sm_of_sl V fun t => ?_
    --> s t : Fin 3  ⊢ (fun x => (sl t) ((sl s) (e V T (n + 1) x))) ∈ Sm V T
    obtain ⟨K, h⟩ := ih
    --> K : ℝ;  h : T.Bd (fun x => ⟪e V T n x, e V T n x⟫) K
    simp only [sl_e]
    --> ⊢ (fun x => (sl t) (e V T n ((T.M s) x)) + (R V T n) (T.Z s t x)) ∈ Sm V T
    refine (T.Sm V).add_mem (T.sm_sl V ⟨_, T.mono (T.bd_E h) (fun x => ?_) le_rfl⟩ t) ⟨_, T.mono hZ (fun x => (T.R_le V n _).trans ?_) le_rfl⟩
    --> x : X  ⊢ ⟪e V T n ((T.M s) x), e V T n ((T.M s) x)⟫ ≤ ∑ s, ⟪e V T n ((T.M s) x), e V T n ((T.M s) x)⟫
    · exact single_le_sum (f := fun s => ⟪T.e V n (T.M s x), T.e V n (T.M s x)⟫) (fun _ _ => real_inner_self_nonneg) (mem_univ s)
    --> x : X  ⊢ (T.g (T.Z s t x)) (T.Z s t x) ≤ T.zz x
    · refine le_trans ?_ (single_le_sum (f := fun s => ∑ t, T.g (T.Z s t x) (T.Z s t x)) (fun s _ => sum_nonneg fun t _ => T.g0 (T.Z s t x)) (mem_univ s))
      --> ⊢ (T.g (T.Z s t x)) (T.Z s t x) ≤ ∑ t, (T.g (T.Z s t x)) (T.Z s t x)
      exact single_le_sum (f := fun t => T.g (T.Z s t x) (T.Z s t x)) (fun t _ => T.g0 (T.Z s t x)) (mem_univ t)

/-- The residuals at different bonds are nearly orthogonal, so their squares add. -/
lemma e_small {γ tZ tU tE k μ τ w0 w1 w2 : ℝ} {u : X → ℝ} (ha : ∀ᶠ n in Filter.atTop, ∀ x, T.a V n x x ≤ γ * T.g x x)
    (hZ : T.Bd T.zz tZ) (hU : T.Bd u tU) (hu : ∀ y (z : Fin 3 → X), 2 * ∑ s, ∑ t, T.g (T.Z s t y) (T.M t (z s)) ≤ u y + ∑ s, T.g (z s) (z s))
    (γ0 : 0 < γ) (k0 : 1 ≤ k) (k1 : k < T.κ) (μ0 : 0 < μ) (τ0 : 0 < τ) (p0 : 0 < w0) (p1 : 0 < w1) (p2 : 0 < w2)
    (hw : w0 + w1 + w2 ≤ 1) (hμ : 1 / τ + μ / w0 ≤ k * μ) (ht : (1 + τ + μ * γ ^ 2 / w2) * tZ + μ / w1 * tU < tE) :
    ∀ᶠ n in Filter.atTop, ∀ c, ∑ j, ⟪T.e V n (T.x j c), T.e V n (T.x j c)⟫ ≤ tE * ∑ i, c i ^ 2 := by
  obtain ⟨m, ha⟩ := Filter.eventually_atTop.1 ha
  --> m : ℕ;  ha : ∀ (b : ℕ), m ≤ b → ∀ (x : X), ((Tail.a V T b) x) x ≤ γ * (T.g x) x
  obtain ⟨ω, o0, o1⟩ : ∃ ω : ℕ → X → ℝ, (∀ x, ω 0 x = ⟪T.e V m x, T.e V m x⟫) ∧
      ∀ n x, ω (n + 1) x = (∑ s, ω n (T.M s x)) / w0 + u x / w1 + γ ^ 2 / w2 * T.zz x :=
    ⟨fun n => n.rec (fun x => ⟪T.e V m x, T.e V m x⟫) fun _ f x => (∑ s, f (T.M s x)) / w0 + u x / w1 + γ ^ 2 / w2 * T.zz x, fun _ => rfl, fun _ _ => rfl⟩
  have sc : ∀ {w A B C : ℝ}, 0 < w → 2 * (w * A) ≤ B + w * (w * C) → A ≤ 1 / w / 2 * B + w / 2 * C := fun h _ => by field_simp; /-> h : 0 < w✝;  x✝ : 2 * (w✝ * A✝) ≤ B✝ + w✝ * (w✝ * C✝)  ⊢ A✝ * w✝ * 2 ≤ B✝ + w✝ ^ 2 * C✝ -/ linarith
  have sφ : ∀ {n y B w}, (∀ z, 2 * T.φ V n y z ≤ B + ∑ s, T.g (z s) (z s)) → 0 < w →
      ∀ z, T.φ V n y z ≤ 1 / w / 2 * B + w / 2 * ∑ s, T.g (z s) (z s) := fun {n y B w} h p z => sc p (by
    --> n : ℕ;  y : X;  B w : ℝ;  h : ∀ (z : Fin 3 → X), 2 * φ V T n y z ≤ B + ∑ s, (T.g (z s)) (z s)
    --> p : 0 < w;  z : Fin 3 → X  ⊢ 2 * (w * φ V T n y z) ≤ B + w * (w * ∑ s, (T.g (z s)) (z s))
    simpa only [φ, map_smul, LinearMap.smul_apply, smul_eq_mul, real_inner_smul_right, ← mul_sum] using h fun s => w • z s)
  have hω : ∀ n y z, 2 * T.φ V (m + n) y z ≤ ω n y + ∑ s, T.g (z s) (z s) := fun n => by
    --> n : ℕ  ⊢ ∀ (y : X) (z : Fin 3 → X), 2 * φ V T (m + n) y z ≤ ω n y + ∑ s, (T.g (z s)) (z s)
    induction n with
    | zero =>
      --> ⊢ ∀ (y : X) (z : Fin 3 → X), 2 * φ V T (m + 0) y z ≤ ω 0 y + ∑ s, (T.g (z s)) (z s)
      intro y z
      --> y : X;  z : Fin 3 → X
      rw [o0, inner_sl, add_zero, φ]
      --> ⊢ 2 * ∑ t, ⟪(sl t) (e V T m y), (R V T m) (z t)⟫ ≤ ∑ s, ⟪(sl s) (e V T m y), (sl s) (e V T m y)⟫ + ∑ s, (T.g (z s)) (z s)
      linarith [le_of_abs_le (abs_sum_le2 fun t => amgmV one_pos (sl t (T.e V m y)) (T.R V m (z t))), sum_le_sum (s := univ) fun t _ => T.R_le V m (z t)]
    | succ n ih =>
      --> ih : ∀ (y : X) (z : Fin 3 → X), 2 * φ V T (m + n) y z ≤ ω n y + ∑ s, (T.g (z s)) (z s)
      --> ⊢ ∀ (y : X) (z : Fin 3 → X), 2 * φ V T (m + (n + 1)) y z ≤ ω (n + 1) y + ∑ s, (T.g (z s)) (z s)
      intro y z
      --> y : X;  z : Fin 3 → X
      have a := sum_le2 fun s => sφ (ih (T.M s y)) p0 fun t => T.M t (z s)
      --> a : (∑ i, φ V T (m + n) ((T.M i) y) fun t => (T.M t) (z i)) ≤ 1 / w0 / 2 * ∑ i, ω n ((T.M i) y) + w0 / 2 * ∑ i, ∑ s, (T.g ((T.M s) (z i))) ((T.M s) (z i))
      have b := hu y fun s => w1 • z s
      --> b : 2 * ∑ s, ∑ t, (T.g (T.Z s t y)) ((T.M t) (w1 • z s)) ≤ u y + ∑ s, (T.g (w1 • z s)) (w1 • z s)
      simp only [map_smul, LinearMap.smul_apply, smul_eq_mul, ← mul_sum] at b
      --> b : 2 * (w1 * ∑ i, ∑ i_1, (T.g (T.Z i i_1 y)) ((T.M i_1) (z i))) ≤ u y + w1 * (w1 * ∑ i, (T.g (z i)) (z i))
      have c : |∑ s, ∑ t, T.a V (m + n) (T.Z s t y) (T.M t (z s))| ≤ γ ^ 2 / w2 / 2 * T.zz y + w2 / 2 * ∑ s, ∑ t, T.g (T.M t (z s)) (T.M t (z s)) := by
        refine abs_sum_le2 fun s => abs_sum_le2 fun t => (T.a_cs V _ (div_pos γ0 p2) _ _).trans ?_
        --> s t : Fin 3
        --> ⊢ γ / w2 / 2 * ((Tail.a V T (m + n)) (T.Z s t y)) (T.Z s t y) + 1 / (γ / w2) / 2 * ((Tail.a V T (m + n)) ((T.M t) (z s))) ((T.M t) (z s)) ≤ γ ^ 2 / w2 / 2 * (T.g (T.Z s t y)) (T.Z s t y) + w2 / 2 * …
        grw [ha (m + n) (by omega) (T.Z s t y), ha (m + n) (by omega) (T.M t (z s))]
        --> ⊢ γ / w2 / 2 * (γ * (T.g (T.Z s t y)) (T.Z s t y)) + 1 / (γ / w2) / 2 * (γ * …) ≤ γ ^ 2 / w2 / 2 * (T.g (T.Z s t y)) (T.Z s t y) + w2 / 2 * (T.g ((T.M t) (z s))) ((T.M t) (z s))
        apply le_of_eq; /-> ⊢ γ / w2 / 2 * (γ * (T.g (T.Z s t y)) (T.Z s t y)) + 1 / (γ / w2) / 2 * (γ * (T.g ((T.M t) (z s))) ((T.M t) (z s))) = γ ^ 2 / w2 / 2 * (T.g (T.Z s t y)) (T.Z s t y) + w2 / 2 * (T.g ((T.M t) (z s))) ((T.M t) (z s)) -/ field_simp
      have d := sum_le_sum (s := univ) fun s _ => T.hD (z s)
      --> d : ∑ i, ∑ s, (T.g ((T.M s) (z i))) ((T.M s) (z i)) ≤ ∑ i, (T.g (z i)) (z i)
      rw [← add_assoc, φ_succ, o1]
      --> ⊢ 2 * ((∑ s, φ V T (m + n) ((T.M s) y) fun t => (T.M t) (z s)) + ∑ s, ∑ t, (T.g (T.Z s t y)) ((T.M t) (z s)) - ∑ s, ∑ t, ((Tail.a V T (m + n)) (T.Z s t y)) ((T.M t) (z s))) ≤ (∑ s, ω n ((T.M s) y)) / w0 + u y / w1 + γ ^ 2 / w2 * T.zz y + ∑ s, (T.g (z s)) (z s)
      linear_combination 2 * a + 2 * sc p1 b + 2 * (abs_le.1 c).1 + (w0 + w2) * d
        + mul_le_mul_of_nonneg_right hw (sum_nonneg (s := univ) fun s _ => T.g0 (z s))
  have ω0 : ∀ n y, 0 ≤ ω n y := fun n y => by simpa [φ] using hω n y 0
  have u0 : ∀ y, 0 ≤ u y := fun y => by simpa using hu y 0
  obtain ⟨K, hK⟩ := T.sm_e V hZ m
  --> K : ℝ;  hK : T.Bd (fun x => ⟪e V T m x, e V T m x⟫) K
  have := T.evolve (p := fun n x => ⟪T.e V (m + n) x, T.e V (m + n) x⟫ + μ * ω n x)
    (q := fun x => (1 + τ + μ * γ ^ 2 / w2) * T.zz x + μ / w1 * u x) (by linarith) k1
    (fun x => add_nonneg real_inner_self_nonneg (mul_nonneg μ0.le (ω0 _ _)))
    (fun x => by have := u0 x; have : 0 ≤ T.zz x := sum_nonneg fun _ _ => sum_nonneg fun _ _ => T.g0 _; /-> x : X  ⊢ 0 ≤ (1 + τ + μ * γ ^ 2 / w2) * T.zz x + μ / w1 * u x -/ positivity)
    ⟨K + μ * K, by simp only [o0, add_zero]; exact T.add hK (T.smul hK μ0.le)⟩ (T.add (T.smul hZ (by positivity)) (T.smul hU (by positivity))) ht fun n x => by
      --> n : ℕ;  x : X
      --> ⊢ ⟪e V T (m + (n + 1)) x, e V T (m + (n + 1)) x⟫ + μ * ω (n + 1) x ≤ k * ∑ s, (⟪e V T (m + n) ((T.M s) x), e V T (m + n) ((T.M s) x)⟫ + μ * ω n ((T.M s) x)) + ((1 + τ + μ * γ ^ 2 / w2) * T.zz x + μ / w1 * u x)
      simp only [sum_add_distrib, ← mul_sum, o1, ← add_assoc m]
      --> ⊢ ⟪e V T (m + n + 1) x, e V T (m + n + 1) x⟫ + μ * ((∑ s, ω n ((T.M s) x)) / w0 + u x / w1 + γ ^ 2 / w2 * T.zz x) ≤ k * (∑ x_1, ⟪e V T (m + n) ((T.M x_1) x), e V T (m + n) ((T.M x_1) x)⟫ + μ * ∑ s, ω n ((T.M s) x)) + …
      have a := sum_le2 fun s => sφ (hω n (T.M s x)) τ0 fun t => T.Z s t x
      --> a : (∑ i, φ V T (m + n) ((T.M i) x) fun t => T.Z i t x) ≤ 1 / τ / 2 * ∑ i, ω n ((T.M i) x) + τ / 2 * ∑ i, ∑ s, (T.g (T.Z i s x)) (T.Z i s x)
      rw [← zz] at a
      --> a : (∑ i, φ V T (m + n) ((T.M i) x) fun t => T.Z i t x) ≤ 1 / τ / 2 * ∑ i, ω n ((T.M i) x) + τ / 2 * T.zz x
      linear_combination T.e_succ V (m + n) x + 2 * a
        + mul_le_mul_of_nonneg_right hμ (sum_nonneg (s := univ) fun s _ => ω0 n (T.M s x))
        + mul_le_mul_of_nonneg_right k0 (sum_nonneg (s := univ) fun s _ => real_inner_self_nonneg (x := T.e V (m + n) (T.M s x)))
  --> this : ∀ᶠ (n : ℕ) in Filter.atTop, ∀ (c : Fin r → ℝ), ∑ j, (⟪e V T (m + n) ((T.x j) c), e V T (m + n) ((T.x j) c)⟫ + μ * ω n ((T.x j) c)) ≤ tE * ∑ i, c i ^ 2
  rw [← Filter.map_add_atTop_eq_nat m, Filter.eventually_map]
  --> ⊢ ∀ᶠ (a : ℕ) in Filter.atTop, ∀ (c : Fin r → ℝ), ∑ j, ⟪e V T (a + m) ((T.x j) c), e V T (a + m) ((T.x j) c)⟫ ≤ tE * ∑ i, c i ^ 2
  filter_upwards [this] with n hn c
  --> n : ℕ
  --> hn : ∀ (c : Fin r → ℝ), ∑ j, (⟪e V T (m + n) ((T.x j) c), e V T (m + n) ((T.x j) c)⟫ + μ * ω n ((T.x j) c)) ≤ tE * ∑ i, c i ^ 2
  --> c : Fin r → ℝ  ⊢ ∑ j, ⟪e V T (n + m) ((T.x j) c), e V T (n + m) ((T.x j) c)⟫ ≤ tE * ∑ i, c i ^ 2
  rw [add_comm]
  --> ⊢ ∑ j, ⟪e V T (m + n) ((T.x j) c), e V T (m + n) ((T.x j) c)⟫ ≤ tE * ∑ i, c i ^ 2
  exact (sum_le_sum fun j _ => le_add_of_nonneg_right (mul_nonneg μ0.le (ω0 _ _))).trans (hn c)

/-- The mean energy is right to second order. -/
lemma c_small {γ tZ tR tD tC k μ l : ℝ} (ha : ∀ᶠ n in Filter.atTop, ∀ x, T.a V n x x ≤ γ * T.g x x) (hZ : T.Bd T.zz tZ)
    (hR : T.Bd (fun x => |∑ s, ∑ t, T.g (T.Z s t x) (T.M t (T.M s x))|) tR) (hD : T.Bd T.D tD)
    (γ0 : 0 < γ) (k0 : 1 ≤ k) (k1 : k < T.κ) (μ0 : 0 < μ) (l0 : 0 < l) (hμ : μ + 1 / l / 2 ≤ k * μ) (ht : tR + l / 2 * γ * tZ + k * μ * tD < tC) :
    ∀ᶠ n in Filter.atTop, ∀ c, ∑ j, (|⟪T.e V n (T.x j c), T.R V (n + 1) (T.x j c)⟫| + μ * T.a V (n + 1) (T.x j c) (T.x j c)) ≤ tC * ∑ i, c i ^ 2 := by
  obtain ⟨m, ha⟩ := Filter.eventually_atTop.1 ha
  --> m : ℕ;  ha : ∀ (b : ℕ), m ≤ b → ∀ (x : X), ((Tail.a V T b) x) x ≤ γ * (T.g x) x
  obtain ⟨K, hK⟩ := T.sm_e V hZ m
  --> K : ℝ;  hK : T.Bd (fun x => ⟪e V T m x, e V T m x⟫) K
  obtain ⟨K', hK'⟩ := T.bT
  --> K' : ℝ;  hK' : T.Bd (fun x => (T.g x) x - ∑ a, (T.B a) x * (T.B a) x) K'
  have := T.evolve (p := fun n x => |⟪T.e V (m + n) x, T.R V (m + n + 1) x⟫| + μ * T.a V (m + n + 1) x x) (by linarith) k1
    (fun x => add_nonneg (abs_nonneg _) (mul_nonneg μ0.le (T.a0 V _ _)))
    (fun x => by have : 0 ≤ T.D x := sub_nonneg.2 (T.hD x); have : 0 ≤ T.zz x := sum_nonneg fun _ _ => sum_nonneg fun _ _ => T.g0 _; /-> x : X  ⊢ 0 ≤ |∑ s, ∑ t, (T.g (T.Z s t x)) ((T.M t) ((T.M s) x))| + l / 2 * γ * T.zz x + k * μ * T.D x -/ positivity)
    ⟨_, T.mono (T.add hK (T.smul hK' (by positivity : 0 ≤ 1 / 2 + μ))) (fun x => by
      --> x : X
      --> ⊢ |⟪e V T (m + 0) x, (R V T (m + 0 + 1)) x⟫| + μ * ((a V T (m + 0 + 1)) x) x ≤ ⟪e V T m x, e V T m x⟫ + (1 / 2 + μ) * ((T.g x) x - ∑ a, (T.B a) x * (T.B a) x)
      have z : ∀ a, ⟪T.e V m x, Ω a⟫ = 0 := fun a => by
        --> a : Fin 2  ⊢ ⟪e V T m x, Ω a⟫ = 0
        rw [e, inner_sub_left, HH_symm, HH_Ω, inner_zero_left, inner_sl]
        --> ⊢ 0 - ∑ s, ⟪(sl s) (gl fun s => (R V T m) ((T.N s) x)), (sl s) (Ω a)⟫ = 0
        simp only [sl_gl, sl_Ω, inner_sum, real_inner_smul_right, R_Ω, T.hN, sub_zero]
      have z : ⟪T.e V m x, T.R V 0 x⟫ = 0 := by simp only [R_zero, inner_sum, real_inner_smul_right, z]; /-> ⊢ ∑ x_1, (T.B x_1) x * 0 = 0 -/ simp
      have a := amgmV one_pos (T.e V m x) (T.R V (m + 1) x - T.R V 0 x)
      --> a : |⟪e V T m x, (R V T (m + 1)) x - (R V T 0) x⟫| ≤ 1 / 2 * ⟪e V T m x, e V T m x⟫ + 1 / 1 / 2 * ⟪(R V T (m + 1)) x - (R V T 0) x, (R V T (m + 1)) x - (R V T 0) x⟫
      have b := real_inner_self_nonneg (x := T.R V (m + 1) x - T.R V 0 x)
      --> b : 0 ≤ ⟪(R V T (m + 1)) x - (R V T 0) x, (R V T (m + 1)) x - (R V T 0) x⟫
      rw [real_inner_sub_sub_self, R_R0, R_R0] at a b
      --> a : … ≤ 1 / 2 * ⟪e V T m x, e V T m x⟫ + 1 / 1 / 2 * (⟪(R V T (m + 1)) x, (R V T (m + 1)) x⟫ - 2 * ∑ a, (T.B a) x * (T.B a) x + ∑ a, (T.B a) x * (T.B a) x)
      --> b : 0 ≤ ⟪(R V T (m + 1)) x, (R V T (m + 1)) x⟫ - 2 * ∑ a, (T.B a) x * (T.B a) x + ∑ a, (T.B a) x * (T.B a) x
      rw [inner_sub_right, z, sub_zero] at a
      --> a : |⟪e V T m x, (R V T (m + 1)) x⟫| ≤ …
      simp only [add_zero, a_eq]
      --> ⊢ |⟪e V T m x, (R V T (m + 1)) x⟫| + μ * ((T.g x) x - ⟪(R V T (m + 1)) x, (R V T (m + 1)) x⟫) ≤ …
      linarith [T.R_le V (m + 1) x, mul_nonneg μ0.le b, real_inner_self_nonneg (x := T.e V m x)]) le_rfl⟩
    (T.add (T.add hR (T.smul hZ (by positivity))) (T.smul hD (by positivity))) ht fun n x => by
      --> n : ℕ;  x : X
      --> ⊢ |⟪e V T (m + (n + 1)) x, (R V T (m + (n + 1) + 1)) x⟫| + μ * ((a V T (m + (n + 1) + 1)) x) x ≤ k * ∑ s, (|⟪e V T (m + n) ((T.M s) x), (R V T (m + n + 1)) ((T.M s) x)⟫| + μ * ((a V T (m + n + 1)) ((T.M s) x)) ((T.M s) x)) + (|∑ s, ∑ t, (T.g (T.Z s t x)) ((T.M t) ((T.M s) x))| + l / 2 * γ * T.zz x + k * μ * T.D x)
      have a := abs_sum_le2 fun s => abs_sum_le2 fun t => T.a_cs V (m + n) l0 (T.Z s t x) (T.M t (T.M s x))
      --> a : |∑ i, ∑ i_1, ((Tail.a V T (m + n)) (T.Z i i_1 x)) ((T.M i_1) ((T.M i) x))| ≤ l / 2 * ∑ i, ∑ i_1, ((Tail.a V T (m + n)) (T.Z i i_1 x)) (T.Z i i_1 x) + 1 / l / 2 * ∑ i, ∑ i_1, ((Tail.a V T (m + n)) ((T.M i_1) ((T.M i) x))) ((T.M i_1) ((T.M i) x))
      --> ⊢ … + μ * ((Tail.a V T (m + (n + 1) + 1)) x) x ≤ k * ∑ s, (… + μ * ((Tail.a V T (m + n + 1)) ((T.M s) x)) ((T.M s) x)) + …
      have b : _ ≤ γ * T.zz x := sum_le1 fun s => sum_le1 fun t => ha (m + n) (by omega) (T.Z s t x)
      --> b : ∑ i, ∑ i_1, ((Tail.a V T (m + n)) (T.Z i i_1 x)) (T.Z i i_1 x) ≤ γ * T.zz x
      have c := (sum_le_sum (s := univ) fun s _ => T.a_M V (m + n) (T.M s x)).trans (T.a_M V _ x)
      --> c : ∑ i, ∑ s, ((Tail.a V T (m + n)) ((T.M s) ((T.M i) x))) ((T.M s) ((T.M i) x)) ≤ ((Tail.a V T (m + n + 1 + 1)) x) x
      simp only [sum_add_distrib, ← mul_sum, e_R]
      --> ⊢ |φ V T (m + (n + 1)) x fun t => (T.M t) x| + … ≤ k * (∑ x_1, |φ V T (m + n) ((T.M x_1) x) fun t => (T.M t) ((T.M x_1) x)| + μ * ∑ i, ((Tail.a V T (m + n + 1)) ((T.M i) x)) ((T.M i) x)) + …
      rw [← add_assoc m, φ_succ]
      --> ⊢ |(∑ s, φ V T (m + n) ((T.M s) x) fun t => (T.M t) ((T.M s) x)) + … - ∑ s, ∑ t, ((Tail.a V T (m + n)) (T.Z s t x)) ((T.M t) ((T.M s) x))| + μ * ((Tail.a V T (m + n + 1 + 1)) x) x ≤ k * (∑ x_1, |φ V T (m + n) ((T.M x_1) x) fun t => (T.M t) ((T.M x_1) x)| + μ * ∑ i, ((Tail.a V T (m + n + 1)) ((T.M i) x)) ((T.M i) x)) + (|∑ s, ∑ t, (T.g (T.Z s t x)) ((T.M t) ((T.M s) x))| + l / 2 * γ * T.zz x + k * μ * T.D x)
      grw [abs_sub, abs_add_le, abs_sum_le_sum_abs]
      --> ⊢ ∑ i, |φ V T (m + n) ((T.M i) x) fun t => (T.M t) ((T.M i) x)| + … + |∑ s, ∑ t, ((Tail.a V T (m + n)) (T.Z s t x)) ((T.M t) ((T.M s) x))| + μ * ((Tail.a V T (m + n + 1 + 1)) x) x ≤ k * (∑ x_1, |φ V T (m + n) ((T.M x_1) x) fun t => (T.M t) ((T.M x_1) x)| + μ * ∑ i, ((Tail.a V T (m + n + 1)) ((T.M i) x)) ((T.M i) x)) + (|∑ s, ∑ t, (T.g (T.Z s t x)) ((T.M t) ((T.M s) x))| + l / 2 * γ * T.zz x + k * μ * T.D x)
      linear_combination a + l / 2 * b + 1 / l / 2 * c + mul_le_mul_of_nonneg_right hμ (T.a0 V (m + n + 1 + 1) x) + k * μ * T.a_succ V (m + n + 1) x
        + mul_le_mul_of_nonneg_right k0 (sum_nonneg (s := univ) fun s _ => abs_nonneg (T.φ V (m + n) (T.M s x) fun t => T.M t (T.M s x)))
  --> this : ∀ᶠ (n : ℕ) in Filter.atTop, ∀ (c : Fin r → ℝ), ∑ j, (|⟪e V T (m + n) ((T.x j) c), (R V T (m + n + 1)) ((T.x j) c)⟫| + μ * ((a V T (m + n + 1)) ((T.x j) c)) ((T.x j) c)) ≤ tC * ∑ i, c i ^ 2
  rw [← Filter.map_add_atTop_eq_nat m, Filter.eventually_map]
  --> ⊢ ∀ᶠ (a : ℕ) in Filter.atTop, ∀ (c : Fin r → ℝ), ∑ j, (|⟪e V T (a + m) ((T.x j) c), (R V T (a + m + 1)) ((T.x j) c)⟫| + μ * ((Tail.a V T (a + m + 1)) ((T.x j) c)) ((T.x j) c)) ≤ tC * ∑ i, c i ^ 2
  filter_upwards [this] with n hn
  --> n : ℕ
  --> hn : ∀ (c : Fin r → ℝ), ∑ j, (|⟪e V T (m + n) ((T.x j) c), (R V T (m + n + 1)) ((T.x j) c)⟫| + μ * ((a V T (m + n + 1)) ((T.x j) c)) ((T.x j) c)) ≤ tC * ∑ i, c i ^ 2
  --> ⊢ ∀ (c : Fin r → ℝ), ∑ j, (|⟪e V T (n + m) ((T.x j) c), (R V T (n + m + 1)) ((T.x j) c)⟫| + μ * ((a V T (n + m + 1)) ((T.x j) c)) ((T.x j) c)) ≤ tC * ∑ i, c i ^ 2
  rwa [add_comm n]

/-! The residual at the first defect is `z`. -/
def p (t : Fin 3) (k : Fin 4) : (Fin r → ℝ) →ₗ[ℝ] X := ∑ l, P01 t k l • T.x l
def q (l : Fin 4) : (Fin r → ℝ) →ₗ[ℝ] X := ∑ t, ∑ k, P01 t k l • (T.M t ∘ₗ T.x k)
def y (E : ℝ) (l : Fin 4) : (Fin r → ℝ) →ₗ[ℝ] X := ∑ k, P11 k l • T.x k - E • T.x l + T.q l
def z (E : ℝ) (u : Fin 3) (l : Fin 4) : (Fin r → ℝ) →ₗ[ℝ] X :=
  ∑ t, ∑ k, P00 t k u l • (T.M t ∘ₗ T.x k) + T.p u l + T.N u ∘ₗ T.x l + T.M u ∘ₗ T.y E l
def u (n : ℕ) : (Fin r → ℝ) →ₗ[ℝ] Fin 4 → V := .pi fun k => T.R V (n + 1) ∘ₗ T.x k
lemma u_eq (n c k) : T.u V n c k = T.R V (n + 1) (T.x k c) := rfl
lemma tK_u (n c η) : tK (T.u V n c) η = ∑ l, ⟪T.R V n (T.q l c), η l⟫ := by
  simp only [tK_eq, u_eq, sl_R, q, LinearMap.sum_apply, LinearMap.smul_apply, LinearMap.comp_apply, map_sum, map_smul, sum_inner, real_inner_smul_left]
  --> ⊢ ∑ x, ∑ x_1, ∑ x_2, P01 x x_1 x_2 * ⟪(R V T n) ((T.M x) ((T.x x_1) c)), η x_2⟫ = ∑ x, ∑ x_1, ∑ x_2, P01 x_1 x_2 x * ⟪(R V T n) ((T.M x_1) ((T.x x_2) c)), η x⟫
  simp only [Fin.sum_univ_three, Fin.sum_univ_four]; ring
lemma residual (E n c η) : aK (T.u V n c) η - E * nK (T.u V n c) η + tK (T.u V n c) η + tK η (T.u V n c) =
    ∑ l, ⟪T.e V n (T.x l c) + (gl (fun s => T.R V n (T.z E s l c)) + (gl (fun s => T.dl V n (T.p s l c)) + -T.dl V n (T.q l c))), η l⟫ := by
  have a : tK η (T.u V n c) = ∑ l, ∑ s, ⟪T.R V (n + 1) (T.p s l c), sl s (η l)⟫ := by
    rw [tK_eq, sum_comm]
    --> ⊢ ∑ y, ∑ x, ∑ l, P01 x y l * ⟪(sl x) (η y), (u V T n) c l⟫ = …
    simp only [u_eq, p, LinearMap.sum_apply, LinearMap.smul_apply, map_sum, map_smul, sum_inner, real_inner_smul_left, real_inner_comm (T.R V _ _)]
  have b : ∀ l, ∑ s, ⟪T.R V n (T.M s (T.y E l c)), sl s (η l)⟫ = ⟪T.R V (n + 1) (T.y E l c), η l⟫ := fun l => by
    --> l : Fin 4
    --> ⊢ ∑ s, ⟪(R V T n) ((T.M s) ((T.y E l) c)), (sl s) (η l)⟫ = ⟪(R V T (n + 1)) ((T.y E l) c), η l⟫
    rw [inner_sl _ (η l)]; /-> ⊢ … = ∑ s, ⟪(sl s) ((R V T (n + 1)) ((T.y E l) c)), (sl s) (η l)⟫ -/ simp only [sl_R]
  rw [a, tK_u, aK_eq]
  --> ⊢ (p00 ((u V T n) c)) η + (p11 ((u V T n) c)) η + (hK ((u V T n) c)) η - E * (nK ((u V T n) c)) η + ∑ l, ⟪(R V T n) ((T.q l) c), η l⟫ + ∑ l, ∑ s, ⟪(R V T (n + 1)) ((T.p s l) c), (sl s) (η l)⟫ = …
  simp only [e, dl, z, inner_add_left, inner_sub_left, inner_neg_left, inner_sl (gl _), sl_gl, LinearMap.add_apply, LinearMap.sub_apply,
    LinearMap.comp_apply, map_add, sum_add_distrib, sum_sub_distrib, sum_neg_distrib, b]
  simp only [y, p00_eq, p11_eq, hK_eq, nK_eq, u_eq, sl_R, inner_add_left, inner_sub_left, LinearMap.add_apply, LinearMap.sub_apply, LinearMap.sum_apply,
    LinearMap.smul_apply, LinearMap.comp_apply, map_add, map_sub, map_sum, map_smul, sum_inner, real_inner_smul_left]
  simp only [Fin.sum_univ_three, Fin.sum_univ_four]; ring

/-- The conditions that Temple's inequality asks of the trial states. -/
theorem trial (n : ℕ) {E γ σ tE tC tA μ tn tz tb tq ta ν e1 e2 e3 δ1 c1 : ℝ}
    (ha : ∀ x, T.a V n x x ≤ γ * T.g x x) (hd : ∀ x, ⟪T.dl V n x, T.dl V n x⟫ ≤ σ ^ 2 * T.g x x)
    (hE : ∀ c, ∑ j, ⟪T.e V n (T.x j c), T.e V n (T.x j c)⟫ ≤ tE * ∑ i, c i ^ 2)
    (hC : ∀ c, ∑ j, (|⟪T.e V n (T.x j c), T.R V (n + 1) (T.x j c)⟫| + μ * T.a V (n + 1) (T.x j c) (T.x j c)) ≤ tC * ∑ i, c i ^ 2)
    (hA : ∀ c, ∑ j, T.a V n (T.x j c) (T.x j c) ≤ tA * ∑ i, c i ^ 2)
    (bn : ∀ c, |∑ k, T.g (T.x k c) (T.x k c) - ∑ i, c i ^ 2| ≤ tn * ∑ i, c i ^ 2)
    (bz : ∀ c, ∑ k, ∑ s, T.g (T.z E s k c) (T.z E s k c) ≤ tz * ∑ i, c i ^ 2)
    (bb : ∀ c, |∑ k, ∑ s, T.g (T.z E s k c) (T.M s (T.x k c))| ≤ tb * ∑ i, c i ^ 2)
    (bp : ∀ c, ∑ k, ∑ s, T.g (T.p s k c) (T.p s k c) ≤ tq * ∑ i, c i ^ 2)
    (bq : ∀ c, ∑ k, T.g (T.q k c) (T.q k c) ≤ tq * ∑ i, c i ^ 2)
    (ba : ∀ c d, (∑ k, T.g (T.q k d) (T.x k c) - ∑ k, T.g (T.q k c) (T.x k d)) ^ 2 ≤ ta * (∑ i, c i ^ 2) * ∑ i, d i ^ 2)
    (γ0 : 0 < γ) (γ1 : γ < 1) (σ0 : 0 < σ) (μ0 : 0 < μ) (ν0 : 0 < ν) (δ0 : 0 < δ1) (c0 : 0 < c1) (q0 : 0 < tq) (A0 : 0 < tA) (a0 : 0 < ta)
    (p1 : 0 < e1) (p2 : 0 < e2) (p3 : 0 < e3) (hν : ν ≤ (1 - γ) * (1 - tn))
    (h1 : tC + tb + γ * tz / μ / 4 + σ * (2 * tq + (1 + tn) / 2) ≤ e1 * ν)
    (h2 : 33 / 32 * tE + 66 * tz + 264 * σ ^ 2 * tq ≤ δ1 * e2 * ν)
    (h3 : (ta + 4 * γ * tq * tA) / (2 * c1 * ν) ≤ e3 * ν) :
    (∀ c, nK (T.u V n c) (T.u V n c) ≤ 0 → c = 0) ∧
    (∀ c, |aK (T.u V n c) (T.u V n c) - E * nK (T.u V n c) (T.u V n c) + 2 * tK (T.u V n c) (T.u V n c)| ≤ e1 * nK (T.u V n c) (T.u V n c)) ∧
    (∀ c η, 2 * (aK (T.u V n c) η - E * nK (T.u V n c) η + tK (T.u V n c) η + tK η (T.u V n c)) ≤ e2 * nK (T.u V n c) (T.u V n c) + δ1 * nK η η) ∧
    ∀ c d, tK (T.u V n d) (T.u V n c) - tK (T.u V n c) (T.u V n d) ≤ e3 * nK (T.u V n c) (T.u V n c) + c1 * nK (T.u V n d) (T.u V n d) := by
  have N0 : ∀ c : Fin r → ℝ, 0 ≤ ∑ i, c i ^ 2 := fun c => by positivity
  have m : ∀ c, ν * ∑ i, c i ^ 2 ≤ nK (T.u V n c) (T.u V n c) := fun c => by
    --> c : Fin r → ℝ  ⊢ ν * ∑ i, c i ^ 2 ≤ (nK ((u V T n) c)) ((u V T n) c)
    have : (1 - γ) * ∑ k, T.g (T.x k c) (T.x k c) ≤ nK (T.u V n c) (T.u V n c) := by
      rw [nK_eq, mul_sum]; refine sum_le_sum fun k _ => ?_
      --> k : Fin 4;  x✝ : k ∈ univ  ⊢ (1 - γ) * (T.g ((T.x k) c)) ((T.x k) c) ≤ ⟪(u V T n) c k, (u V T n) c k⟫
      have a := real_inner_self_nonneg.trans_eq (T.dl_eq V n (T.x k c))
      --> a : 0 ≤ ((Tail.a V T n) ((T.x k) c)) ((T.x k) c) - ((Tail.a V T (n + 1)) ((T.x k) c)) ((T.x k) c)
      rw [a_eq V T (n + 1)] at a; rw [u_eq]; /-> a : 0 ≤ … - ((T.g ((T.x k) c)) ((T.x k) c) - ⟪(R V T (n + 1)) ((T.x k) c), (R V T (n + 1)) ((T.x k) c)⟫)  ⊢ (1 - γ) * (T.g ((T.x k) c)) ((T.x k) c) ≤ ⟪(R V T (n + 1)) ((T.x k) c), (R V T (n + 1)) ((T.x k) c)⟫ -/ linarith [ha (T.x k c)]
    linarith [mul_le_mul_of_nonneg_left (abs_le.1 (bn c)).1 (sub_pos.2 γ1).le, mul_le_mul_of_nonneg_right hν (N0 c)]
  have mis : ∀ c, ∑ l, ⟪gl (fun s => T.dl V n (T.p s l c)) + -T.dl V n (T.q l c), gl (fun s => T.dl V n (T.p s l c)) + -T.dl V n (T.q l c)⟫
      ≤ 4 * σ ^ 2 * tq * ∑ i, c i ^ 2 := fun c => by
    --> c : Fin r → ℝ
    --> ⊢ ∑ l, ⟪(gl fun s => (dl V T n) ((T.p s l) c)) + -(dl V T n) ((T.q l) c), (gl fun s => (dl V T n) ((T.p s l) c)) + -(dl V T n) ((T.q l) c)⟫ ≤ 4 * σ ^ 2 * tq * ∑ i, c i ^ 2
    refine (sum_le2 fun l => add_sq_le one_pos _ _).trans ?_
    --> ⊢ (1 + 1) * ∑ i, ⟪gl fun s => (dl V T n) ((T.p s i) c), gl fun s => (dl V T n) ((T.p s i) c)⟫ + (1 + 1 / 1) * ∑ i, ⟪-(dl V T n) ((T.q i) c), -(dl V T n) ((T.q i) c)⟫ ≤ 4 * σ ^ 2 * tq * ∑ i, c i ^ 2
    simp only [inner_sl (gl _), sl_gl, inner_neg_neg]
    --> ⊢ (1 + 1) * ∑ x, ∑ x_1, ⟪(dl V T n) ((T.p x_1 x) c), (dl V T n) ((T.p x_1 x) c)⟫ + (1 + 1 / 1) * ∑ x, ⟪(dl V T n) ((T.q x) c), (dl V T n) ((T.q x) c)⟫ ≤ 4 * σ ^ 2 * tq * ∑ i, c i ^ 2
    linear_combination 2 * (sum_le1 fun l => sum_le1 fun s => hd (T.p s l c)) + 2 * (sum_le1 fun l => hd (T.q l c)) + 2 * σ ^ 2 * bp c + 2 * σ ^ 2 * bq c
  refine ⟨fun c h => ?_, fun c => ?_, fun c η => ?_, fun c d => ?_⟩
  --> c : Fin r → ℝ;  h : (nK ((u V T n) c)) ((u V T n) c) ≤ 0  ⊢ c = 0
  · have := le_antisymm (nonpos_of_mul_nonpos_right ((m c).trans h) ν0) (N0 c)
    --> this : ∑ i, c i ^ 2 = 0
    rw [sum_eq_zero_iff_of_nonneg fun _ _ => sq_nonneg _] at this
    --> this : ∀ i ∈ univ, c i ^ 2 = 0
    ext i; /-> i : Fin r  ⊢ c i = 0 i -/ simpa using this i
  --> c : Fin r → ℝ
  --> ⊢ |(aK ((u V T n) c)) ((u V T n) c) - E * (nK ((u V T n) c)) ((u V T n) c) + 2 * (tK ((u V T n) c)) ((u V T n) c)| ≤ e1 * (nK ((u V T n) c)) ((u V T n) c)
  · rw [two_mul, ← add_assoc, residual]
    --> ⊢ |∑ l, ⟪e V T n ((T.x l) c) + ((gl fun s => (R V T n) ((T.z E s l) c)) + ((gl fun s => (dl V T n) ((T.p s l) c)) + -(dl V T n) ((T.q l) c))), (u V T n) c l⟫| ≤ …
    have a := abs_sum_le2 fun l => amgmV (one_div_pos.2 σ0) (gl (fun s => T.dl V n (T.p s l c)) + -T.dl V n (T.q l c)) (T.u V n c l)
    --> a : |∑ i, ⟪(gl fun s => (dl V T n) ((T.p s i) c)) + -(dl V T n) ((T.q i) c), (u V T n) c i⟫| ≤ 1 / σ / 2 * ∑ i, ⟪(gl fun s => (dl V T n) ((T.p s i) c)) + -(dl V T n) ((T.q i) c), (gl fun s => (dl V T n) ((T.p s i) c)) + -(dl V T n) ((T.q i) c)⟫ + 1 / (1 / σ) / 2 * ∑ i, ⟪(u V T n) c i, (u V T n) c i⟫
    have b := abs_sum_le2 fun l => abs_sum_le2 fun s => T.a_cs V n (by positivity : 0 < 1 / (2 * μ)) (T.z E s l c) (T.M s (T.x l c))
    --> b : |∑ i, ∑ i_1, ((Tail.a V T n) ((T.z E i_1 i) c)) ((T.M i_1) ((T.x i) c))| ≤ 1 / (2 * μ) / 2 * ∑ i, ∑ i_1, ((Tail.a V T n) ((T.z E i_1 i) c)) ((T.z E i_1 i) c) + 1 / (1 / (2 * μ)) / 2 * ∑ i, ∑ i_1, ((Tail.a V T n) ((T.M i_1) ((T.x i) c))) ((T.M i_1) ((T.x i) c))
    have b1 := sum_le1 fun l => sum_le1 fun s => ha (T.z E s l c)
    --> b1 : ∑ i, ∑ i_1, ((Tail.a V T n) ((T.z E i_1 i) c)) ((T.z E i_1 i) c) ≤ γ * ∑ i, ∑ i_1, (T.g ((T.z E i_1 i) c)) ((T.z E i_1 i) c)
    have b2 := sum_le_sum (s := univ) fun l _ => T.a_M V n (T.x l c)
    --> b2 : ∑ i, ∑ s, ((Tail.a V T n) ((T.M s) ((T.x i) c))) ((T.M s) ((T.x i) c)) ≤ ∑ i, ((Tail.a V T (n + 1)) ((T.x i) c)) ((T.x i) c)
    have b3 := sum_le_sum (s := univ) fun l _ => T.R_le V (n + 1) (T.x l c)
    --> b3 : ∑ i, ⟪(R V T (n + 1)) ((T.x i) c), (R V T (n + 1)) ((T.x i) c)⟫ ≤ ∑ i, (T.g ((T.x i) c)) ((T.x i) c)
    have e : ∀ l, ⟪gl fun s => T.R V n (T.z E s l c), T.u V n c l⟫ = ∑ s, T.g (T.z E s l c) (T.M s (T.x l c)) - ∑ s, T.a V n (T.z E s l c) (T.M s (T.x l c)) :=
      fun l => by rw [inner_sl]; /-> l : Fin 4  ⊢ ∑ s, ⟪(sl s) …, (sl s) ((u V T n) c l)⟫ = ∑ s, (T.g ((T.z E s l) c)) ((T.M s) ((T.x l) c)) - ∑ s, ((Tail.a V T n) ((T.z E s l) c)) ((T.M s) ((T.x l) c)) -/ simp only [sl_gl, u_eq, sl_R, a_eq, sum_sub_distrib, sub_sub_cancel]
    have f := hC c
    --> f : ∑ j, (|⟪Tail.e V T n ((T.x j) c), (R V T (n + 1)) ((T.x j) c)⟫| + μ * ((Tail.a V T (n + 1)) ((T.x j) c)) ((T.x j) c)) ≤ tC * ∑ i, c i ^ 2
    have k := mul_le_mul_of_nonneg_left (mis c) (one_div_pos.2 σ0).le
    --> k : 1 / σ * ∑ l, ⟪(gl fun s => (dl V T n) ((T.p s l) c)) + -(dl V T n) ((T.q l) c), (gl fun s => (dl V T n) ((T.p s l) c)) + -(dl V T n) ((T.q l) c)⟫ ≤ 1 / σ * (4 * σ ^ 2 * tq * ∑ i, c i ^ 2)
    rw [show 1 / σ * (4 * σ ^ 2 * tq * ∑ i, c i ^ 2) = 4 * σ * tq * ∑ i, c i ^ 2 by field_simp] at k
    --> k : … ≤ 4 * σ * tq * ∑ i, c i ^ 2
    rw [sum_add_distrib, ← mul_sum] at f
    --> f : ∑ x, |⟪Tail.e V T n ((T.x x) c), (R V T (n + 1)) ((T.x x) c)⟫| + μ * ∑ i, ((Tail.a V T (n + 1)) ((T.x i) c)) ((T.x i) c) ≤ tC * ∑ i, c i ^ 2
    rw [one_div_one_div] at a b
    --> a : … ≤ … + σ / 2 * ∑ i, ⟪(u V T n) c i, (u V T n) c i⟫;  b : … ≤ … + 2 * μ / 2 * …
    simp only [inner_add_left (T.e V n _), inner_add_left (gl fun s => T.R V n _), e, sum_add_distrib, sum_sub_distrib]
    --> ⊢ |∑ x, ⟪Tail.e V T n ((T.x x) c), (u V T n) c x⟫ + (∑ x, ∑ s, (T.g ((T.z E s x) c)) ((T.M s) ((T.x x) c)) - ∑ x, ∑ s, ((Tail.a V T n) ((T.z E s x) c)) ((T.M s) ((T.x x) c)) + ∑ x, ⟪(gl fun s => (dl V T n) ((T.p s x) c)) + -(dl V T n) ((T.q x) c), (u V T n) c x⟫)| ≤ …
    grw [abs_add_le, abs_add_le, abs_sub, abs_sum_le_sum_abs]
    --> ⊢ ∑ i, |⟪Tail.e V T n ((T.x i) c), (u V T n) c i⟫| + (|…| + |…| + |…|) ≤ …
    simp only [u_eq] at a ⊢
    --> a : |∑ i, ⟪…, (R V T (n + 1)) ((T.x i) c)⟫| ≤ … + σ / 2 * ∑ i, ⟪(R V T (n + 1)) ((T.x i) c), (R V T (n + 1)) ((T.x i) c)⟫
    --> ⊢ ∑ i, |⟪Tail.e V T n ((T.x i) c), (R V T (n + 1)) ((T.x i) c)⟫| + (… + |∑ x, ⟪…, (R V T (n + 1)) ((T.x x) c)⟫|) ≤ …
    linear_combination a + b + f + bb c + k / 2 + 1 / μ / 4 * b1 + γ / μ / 4 * bz c + μ * b2 + σ / 2 * b3 + σ / 2 * (abs_le.1 (bn c)).2
      + mul_le_mul_of_nonneg_right h1 (N0 c) + e1 * m c
  --> c : Fin r → ℝ;  η : Fin 4 → V
  --> ⊢ 2 * ((aK ((u V T n) c)) η - E * (nK ((u V T n) c)) η + (tK ((u V T n) c)) η + (tK η) ((u V T n) c)) ≤ e2 * (nK ((u V T n) c)) ((u V T n) c) + δ1 * (nK η) η
  · rw [residual, nK_eq η]
    --> ⊢ 2 * ∑ l, ⟪e V T n ((T.x l) c) + ((gl fun s => (R V T n) ((T.z E s l) c)) + ((gl fun s => (dl V T n) ((T.p s l) c)) + -(dl V T n) ((T.q l) c))), η l⟫ ≤ … + δ1 * ∑ k, ⟪η k, η k⟫
    grw [le_of_abs_le (abs_sum_le2 fun l => amgmV (one_div_pos.2 δ0) _ (η l)), sum_le2 fun l => add_sq_le (by norm_num : (0 : ℝ) < 1 / 32) (T.e V n (T.x l c)) _,
      sum_le2 fun l => add_sq_le one_pos (gl fun s => T.R V n (T.z E s l c)) _, mis, hE]
    --> ⊢ 2 * (1 / δ1 / 2 * ((1 + 1 / 32) * (tE * ∑ i, c i ^ 2) + (1 + 1 / (1 / 32)) * ((1 + 1) * ∑ i, ⟪gl fun s => (R V T n) ((T.z E s i) c), gl fun s => (R V T n) ((T.z E s i) c)⟫ + (1 + 1 / 1) * (4 * σ ^ 2 * tq * ∑ i, c i ^ 2))) + 1 / (1 / δ1) / 2 * ∑ i, ⟪η i, η i⟫) ≤ …
    simp only [inner_sl (gl _), sl_gl]
    --> ⊢ 2 * (1 / δ1 / 2 * ((1 + 1 / 32) * (tE * ∑ i, c i ^ 2) + (1 + 1 / (1 / 32)) * ((1 + 1) * ∑ x, ∑ x_1, ⟪(R V T n) ((T.z E x_1 x) c), (R V T n) ((T.z E x_1 x) c)⟫ + …)) + 1 / (1 / δ1) / 2 * ∑ i, ⟪η i, η i⟫) ≤ … + δ1 * ∑ i, ⟪η i, η i⟫
    grw [sum_le_sum fun l _ => sum_le_sum fun s _ => T.R_le V n (T.z E s l c), bz, ← m]
    --> ⊢ 2 * (1 / δ1 / 2 * ((1 + 1 / 32) * (tE * ∑ i, c i ^ 2) + (1 + 1 / (1 / 32)) * ((1 + 1) * (tz * ∑ i, c i ^ 2) + …)) + 1 / (1 / δ1) / 2 * ∑ i, ⟪η i, η i⟫) ≤ e2 * (ν * ∑ i, c i ^ 2) + δ1 * ∑ i, ⟪η i, η i⟫
    field_simp; /-> ⊢ (∑ x, c x ^ 2) * ((32 + 1) * tE + 32 * (1 + 32) * (1 + 1) * (tz + 4 * σ ^ 2 * tq)) + δ1 ^ 2 * 32 * ∑ i, ⟪η i, η i⟫ ≤ δ1 * 32 * ((∑ x, c x ^ 2) * e2 * ν + δ1 * ∑ i, ⟪η i, η i⟫) -/ linarith [mul_le_mul_of_nonneg_right h2 (N0 c)]
  --> c d : Fin r → ℝ
  · have k : ∀ c d, (∑ k, T.a V n (T.q k c) (T.x k d)) ^ 2 ≤ γ * (tq * ∑ i, c i ^ 2) * (tA * ∑ i, d i ^ 2) := fun c d => by
      --> ⊢ (∑ k, ((a V T n) ((T.q k) c)) ((T.x k) d)) ^ 2 ≤ γ * (tq * ∑ i, c i ^ 2) * (tA * ∑ i, d i ^ 2)
      refine (sum_sq_le_sum_mul_sum_of_sq_le_mul univ (fun k _ => T.a0 V n (T.q k c)) (fun k _ => T.a0 V n (T.x k d)) fun k _ => ?_).trans ?_
      --> k : Fin 4;  x✝ : k ∈ univ
      --> ⊢ ((a V T n) ((T.q k) c)) ((T.x k) d) ^ 2 ≤ ((a V T n) ((T.q k) c)) ((T.q k) c) * ((a V T n) ((T.x k) d)) ((T.x k) d)
      · exact LinearMap.BilinForm.apply_sq_le_of_symm _ (T.a0 V n) ⟨fun x y => by simp only [a_eq, T.symm x, real_inner_comm, RingHom.id_apply]⟩ _ _
      --> ⊢ (∑ i, ((a V T n) ((T.q i) c)) ((T.q i) c)) * ∑ i, ((a V T n) ((T.x i) d)) ((T.x i) d) ≤ …
      · exact mul_le_mul ((sum_le1 fun k => ha _).trans (mul_le_mul_of_nonneg_left (bq c) γ0.le)) (hA d) (sum_nonneg fun _ _ => T.a0 V n _) (by positivity)
    have e : ∀ c d, tK (T.u V n c) (T.u V n d) = ∑ k, T.g (T.q k c) (T.x k d) - ∑ k, T.a V n (T.q k c) (T.x k d) := fun c d => by
      --> ⊢ (tK ((u V T n) c)) ((u V T n) d) = ∑ k, (T.g ((T.q k) c)) ((T.x k) d) - ∑ k, ((a V T n) ((T.q k) c)) ((T.x k) d)
      simp only [tK_u, a_eq, sum_sub_distrib, sub_sub_cancel, u_eq]
      --> ⊢ ∑ l, ⟪(R V T n) ((T.q l) c), (R V T (n + 1)) ((T.x l) d)⟫ = ∑ x, ⟪(R V T n) ((T.q x) c), (R V T n) ((T.x x) d)⟫
      exact sum_congr rfl fun l _ => by rw [real_inner_comm, R_R, real_inner_comm]
    grw [← m c, ← m d, e, e]
    --> ⊢ ∑ k, (T.g ((T.q k) d)) ((T.x k) c) - ∑ k, ((a V T n) ((T.q k) d)) ((T.x k) c) - (∑ k, (T.g ((T.q k) c)) ((T.x k) d) - ∑ k, ((a V T n) ((T.q k) c)) ((T.x k) d)) ≤ e3 * (ν * ∑ i, c i ^ 2) + c1 * (ν * ∑ i, d i ^ 2)
    apply le_of_sq_le_sq _ (by positivity)
    --> ⊢ (… - …) ^ 2 ≤ (e3 * (ν * ∑ i, c i ^ 2) + c1 * (ν * ∑ i, d i ^ 2)) ^ 2
    rw [div_le_iff₀ (by positivity)] at h3
    --> h3 : ta + 4 * γ * tq * tA ≤ e3 * ν * (2 * c1 * ν)
    have k1 := k c d; have k2 := k d c; have k3 := ba c d
    --> k1 : (∑ k, ((a V T n) ((T.q k) c)) ((T.x k) d)) ^ 2 ≤ γ * (tq * ∑ i, c i ^ 2) * (tA * ∑ i, d i ^ 2)
    --> k2 : (∑ k, ((a V T n) ((T.q k) d)) ((T.x k) c)) ^ 2 ≤ γ * (tq * ∑ i, d i ^ 2) * (tA * ∑ i, c i ^ 2)
    --> k3 : (∑ k, (T.g ((T.q k) d)) ((T.x k) c) - ∑ k, (T.g ((T.q k) c)) ((T.x k) d)) ^ 2 ≤ (ta * ∑ i, c i ^ 2) * ∑ i, d i ^ 2
    generalize ∑ k, T.a V n (T.q k c) (T.x k d) = A at *
    --> A : ℝ;  k1 : A ^ 2 ≤ γ * (tq * ∑ i, c i ^ 2) * (tA * ∑ i, d i ^ 2)
    --> ⊢ (… - (∑ k, (T.g ((T.q k) c)) ((T.x k) d) - A)) ^ 2 ≤ …
    generalize ∑ k, T.a V n (T.q k d) (T.x k c) = B at *
    --> B : ℝ;  k2 : B ^ 2 ≤ γ * (tq * ∑ i, d i ^ 2) * (tA * ∑ i, c i ^ 2)
    --> ⊢ (∑ k, (T.g ((T.q k) d)) ((T.x k) c) - B - …) ^ 2 ≤ …
    linear_combination 4 * k1 + 4 * k2 + 2 * k3 + 2 * sq_nonneg (A + B) + sq_nonneg (∑ k, T.g (T.q k d) (T.x k c) - ∑ k, T.g (T.q k c) (T.x k d) - A + B)
      + 2 * mul_le_mul_of_nonneg_right h3 (mul_nonneg (N0 c) (N0 d)) + sq_nonneg (e3 * (ν * ∑ i, c i ^ 2) - c1 * (ν * ∑ i, d i ^ 2))
end Tail
end AK
end

/-! ## Symmetry sectors, which reduce everything to the multiplicity spaces -/
noncomputable section
namespace AK
open Finset

/-- There are `nb` sectors, each with `nn` multiplets of `dd` states. The edge `e` leads from the sector `pv b e` to `b`,
with the orthonormal coupling coefficients `C`. The sector 0 holds the vacua. -/
structure Frame where
  nb : ℕ
  (ne dd nn : ℕ → ℕ)
  pv : ℕ → ℕ → ℕ
  C : ℕ → ℕ → ℕ → ℕ → ℕ → ℝ
  d : ℕ → ℕ → ℝ
  ρ0 : ℝ
  nb0 : 0 < nb
  ne0 : 0 < ne 0
  dd0 : dd 0 = 2
  nn0 : nn 0 = 1
  pv0 : pv 0 0 = 0
  hpv : ∀ b < nb, ∀ e < ne b, pv b e < nb ∧ (b = 0 ∨ pv b e ≠ 0)
  C0 : ∀ (s : Fin 3) (a b : Fin 2), C 0 0 s a b = Am s a b
  hC : ∀ b < nb, ∀ e < ne b, ∀ f < ne b, ∀ k < dd (pv b e), ∀ l < dd (pv b f),
    ∑ s ∈ range 3, ∑ m ∈ range (dd b), C b e s k m * C b f s l m = if e = f ∧ k = l then 1 else 0
  ρpos : 0 < ρ0
  lower : ∀ b < nb, ∀ i < nn b, ρ0 ≤ d b i

abbrev Vec := ℕ → ℕ → ℕ → ℝ
abbrev Ten := ℕ → ℕ → Mat
def qf (n : ℕ) (Q : Mat) (v : ℕ → ℝ) : ℝ := ∑ i ∈ range n, ∑ j ∈ range n, v i * Q i j * v j
lemma qf_sub (n) (Q R : Mat) (v) : qf n (fun i j => Q i j - R i j) v = qf n Q v - qf n R v := by simp [qf, mul_sub, sub_mul]
lemma qf_add (n) (Q R : Mat) (v) : qf n (fun i j => Q i j + R i j) v = qf n Q v + qf n R v := by simp [qf, mul_add, add_mul, sum_add_distrib]
lemma qf_smul (n) (c : ℝ) (Q : Mat) (v) : qf n (fun i j => c * Q i j) v = c * qf n Q v := by simp [qf, mul_sum, mul_assoc, mul_left_comm]
lemma qf_diag (n) (d v : ℕ → ℝ) : qf n (fun i j => if i = j then d i else 0) v = ∑ i ∈ range n, d i * v i ^ 2 :=
  sum_congr rfl fun i hi => by simp [hi, -mem_range]; /-> ⊢ v i * d i * v i = d i * v i ^ 2 -/ ring
lemma qf_sum (n k) (Q : ℕ → Mat) (v) : qf n (fun i j => ∑ e ∈ range k, Q e i j) v = ∑ e ∈ range k, qf n (Q e) v := by
  induction k with
  --> ⊢ qf n (fun i j => ∑ e ∈ range 0, Q e i j) v = ∑ e ∈ range 0, qf n (Q e) v
  | zero => simp [qf]
  --> ih : qf n (fun i j => ∑ e ∈ range k, Q e i j) v = ∑ e ∈ range k, qf n (Q e) v
  --> ⊢ qf n (fun i j => ∑ e ∈ range (k + 1), Q e i j) v = ∑ e ∈ range (k + 1), qf n (Q e) v
  | succ k ih => simp only [sum_range_succ, qf_add, ih]
lemma qf_outer (n) (a b v : ℕ → ℝ) : qf n (fun i j => a i * b j) v = (∑ i ∈ range n, a i * v i) * ∑ i ∈ range n, b i * v i := by
  rw [sum_mul_sum]; /-> ⊢ qf n (fun i j => a i * b j) v = ∑ i ∈ range n, ∑ j ∈ range n, a i * v i * (b j * v j) -/ exact sum_congr rfl fun _ _ => sum_congr rfl fun _ _ => by ring
lemma qf_psd {n Q} (h : Numerics.psd n Q) (v) : 0 ≤ qf n Q v := h v
lemma rcongr {n} {f g : ℕ → ℝ} (h : ∀ i < n, f i = g i) : ∑ i ∈ range n, f i = ∑ i ∈ range n, g i := sum_congr rfl fun i hi => h i (mem_range.1 hi)
lemma rle {n} {f g : ℕ → ℝ} (h : ∀ i < n, f i ≤ g i) : ∑ i ∈ range n, f i ≤ ∑ i ∈ range n, g i := sum_le_sum fun i hi => h i (mem_range.1 hi)
lemma rnn {n} {g : ℕ → ℝ} (h : ∀ i < n, 0 ≤ g i) : 0 ≤ ∑ i ∈ range n, g i := sum_nonneg fun i hi => h i (mem_range.1 hi)
lemma fin_in {k n} (f : Fin k → ℕ → ℝ) : ∑ s, ∑ i ∈ range n, f s i = ∑ i ∈ range n, ∑ s, f s i := sum_comm

namespace Frame
variable (F : Frame)
def g : Vec →ₗ[ℝ] Vec →ₗ[ℝ] ℝ := .mk₂ ℝ (fun x y => ∑ b ∈ range F.nb, ∑ i ∈ range (F.nn b), ∑ m ∈ range (F.dd b), x b m i * y b m i)
  (by simp [add_mul, sum_add_distrib]) (by simp [mul_sum, mul_assoc]) (by simp [mul_add, sum_add_distrib]) (by simp [mul_sum, mul_left_comm])
lemma g_eq (x y) : F.g x y = ∑ b ∈ range F.nb, ∑ i ∈ range (F.nn b), ∑ m ∈ range (F.dd b), x b m i * y b m i := rfl
def dt (b : ℕ) (v : ℕ → ℝ) (x : Vec) (m : ℕ) : ℝ := ∑ i ∈ range (F.nn b), x b m i * v i
def fan (b s : ℕ) (f : Mat) (m : ℕ) : ℝ := ∑ e ∈ range (F.ne b), ∑ k ∈ range (F.dd (F.pv b e)), F.C b e s k m * f e k
def act (M : Ten) (s : Fin 3) : Vec →ₗ[ℝ] Vec where
  toFun x b m j := F.fan b s (fun e => F.dt (F.pv b e) (fun i => M b e i j) x) m
  map_add' x y := by ext; /-> x✝² x✝¹ x✝ : ℕ  ⊢ F.fan x✝² (↑s) (fun e => F.dt (F.pv x✝² e) (fun i => M x✝² e i x✝) (x + y)) x✝¹ = ((fun b m j => F.fan b (↑s) (fun e => F.dt (F.pv b e) (fun i => M b e i j) x) m) + fun b m j => F.fan b (↑s) (fun e => F.dt (F.pv b e) (fun i => M b e i j) y) m) x✝² x✝¹ x✝ -/ simp [fan, dt, add_mul, mul_add, sum_add_distrib]
  map_smul' c x := by ext; /-> x✝² x✝¹ x✝ : ℕ  ⊢ F.fan x✝² (↑s) (fun e => F.dt (F.pv x✝² e) (fun i => M x✝² e i x✝) (c • x)) x✝¹ = ((RingHom.id ℝ) c • fun b m j => F.fan b (↑s) (fun e => F.dt (F.pv b e) (fun i => M b e i j) x) m) x✝² x✝¹ x✝ -/ simp [fan, dt, mul_sum, mul_assoc, mul_left_comm]
lemma act_eq (M s x b m j) : F.act M s x b m j = F.fan b s (fun e => F.dt (F.pv b e) (fun i => M b e i j) x) m := rfl
def act2 (Z : ℕ → Ten) (s t : Fin 3) (x : Vec) : Vec := fun b m j =>
  F.fan b t (fun f => F.fan (F.pv b f) s fun e => F.dt (F.pv (F.pv b f) e) (fun i => Z b f e i j) x) m
def pair (b : ℕ) (v w : ℕ → ℝ) (x y : Vec) : ℝ := ∑ m ∈ range (F.dd b), F.dt b v x m * F.dt b w y m
def mul (M N : Ten) : ℕ → Ten := fun b f e i j => ∑ k ∈ range (F.nn (F.pv b f)), M (F.pv b f) e i k * N b f k j
def wn (b : ℕ) (v : ℕ → ℝ) : ℝ := ∑ i ∈ range (F.nn b), F.d b i * v i ^ 2
/-- The sum over the edges that leave the sector `a`. -/
def out (a : ℕ) (G : Mat) : ℝ := ∑ b ∈ range F.nb, ∑ f ∈ range (F.ne b), if F.pv b f = a then G b f else 0

lemma sum_out (G : ℕ → Mat) : ∑ a ∈ range F.nb, F.out a (G a) = ∑ b ∈ range F.nb, ∑ f ∈ range (F.ne b), G (F.pv b f) b f := by
  unfold out; rw [sum_comm]; refine rcongr fun b hb => ?_
  --> b : ℕ;  hb : b < F.nb
  --> ⊢ (∑ x ∈ range F.nb, ∑ f ∈ range (F.ne b), if F.pv b f = x then G x b f else 0) = …
  rw [sum_comm]; /-> ⊢ (∑ y ∈ range (F.ne b), ∑ x ∈ range F.nb, if F.pv b y = x then G x b y else 0) = … -/ exact rcongr fun f hf => by simp [(F.hpv b hb f hf).1]
lemma fan_C {b e k} (hb : b < F.nb) (he : e < F.ne b) (hk : k < F.dd (F.pv b e)) (f) :
    ∑ s : Fin 3, ∑ m ∈ range (F.dd b), F.C b e s k m * F.fan b s f m = f e k := by
  trans ∑ e' ∈ range (F.ne b), ∑ l ∈ range (F.dd (F.pv b e')), (∑ s ∈ range 3, ∑ m ∈ range (F.dd b), F.C b e s k m * F.C b e' s l m) * f e' l
  --> ⊢ … = ∑ e' ∈ range (F.ne b), ∑ l ∈ range (F.dd (F.pv b e')), (∑ s ∈ range 3, ∑ m ∈ range (F.dd b), F.C b e s k m * F.C b e' s l m) * f e' l
  · simp only [fan, mul_sum, sum_mul, sum_range (n := 3), fin_in, mul_assoc]
    --> ⊢ ∑ x ∈ range (F.dd b), ∑ x_1 ∈ range (F.ne b), ∑ i ∈ range (F.dd (F.pv b x_1)), ∑ s, F.C b e (↑s) k x * (F.C b x_1 (↑s) i x * f x_1 i) = ∑ x ∈ range (F.ne b), ∑ x_1 ∈ range (F.dd (F.pv b x)), ∑ x_2 ∈ range (F.dd b), ∑ x_3, F.C b e (↑x_3) k x_2 * (F.C b x (↑x_3) x_1 x_2 * f x x_1)
    rw [sum_comm]; /-> ⊢ ∑ y ∈ range (F.ne b), ∑ x ∈ range (F.dd b), ∑ i ∈ range (F.dd (F.pv b y)), ∑ s, F.C b e (↑s) k x * (F.C b y (↑s) i x * f y i) = … -/ exact rcongr fun _ _ => sum_comm
  --> ⊢ ∑ e' ∈ range (F.ne b), ∑ l ∈ range (F.dd (F.pv b e')), (∑ s ∈ range 3, ∑ m ∈ range (F.dd b), F.C b e s k m * F.C b e' s l m) * f e' l = f e k
  rw [rcongr fun e' he' => rcongr fun l hl => by rw [F.hC b hb e he e' he' k hk l hl]]
  --> ⊢ ∑ i ∈ range (F.ne b), ∑ i_1 ∈ range (F.dd (F.pv b i)), (if e = i ∧ k = i_1 then 1 else 0) * f i i_1 = f e k
  simp [ite_and, he, hk]
lemma fan_fan {b} (hb : b < F.nb) (f h) : ∑ s : Fin 3, ∑ m ∈ range (F.dd b), F.fan b s f m * F.fan b s h m =
    ∑ e ∈ range (F.ne b), ∑ k ∈ range (F.dd (F.pv b e)), f e k * h e k := by
  symm; rw [rcongr fun e he => rcongr fun k hk => by rw [← F.fan_C hb he hk h]]
  --> ⊢ ∑ i ∈ range (F.ne b), ∑ i_1 ∈ range (F.dd (F.pv b i)), f i i_1 * ∑ s, ∑ m ∈ range (F.dd b), F.C b i (↑s) i_1 m * F.fan b (↑s) h m = …
  simp only [fan.eq_1 F b _ f, mul_sum, sum_mul, fin_in, mul_assoc, mul_left_comm (f _ _)]
  --> ⊢ ∑ x ∈ range (F.ne b), ∑ x_1 ∈ range (F.dd (F.pv b x)), ∑ x_2 ∈ range (F.dd b), ∑ x_3, F.C b x (↑x_3) x_1 x_2 * (f x x_1 * F.fan b (↑x_3) h x_2) = ∑ x ∈ range (F.dd b), ∑ x_1 ∈ range (F.ne b), ∑ i ∈ range (F.dd (F.pv b x_1)), ∑ s, F.C b x_1 (↑s) i x * (f x_1 i * F.fan b (↑s) h x)
  symm; rw [sum_comm]; /-> ⊢ ∑ y ∈ range (F.ne b), ∑ x ∈ range (F.dd b), ∑ i ∈ range (F.dd (F.pv b y)), ∑ s, F.C b y (↑s) i x * (f y i * F.fan b (↑s) h x) = … -/ exact rcongr fun _ _ => sum_comm
lemma dt_act (M b v s x) : F.dt b v (F.act M s x) = F.fan b s fun e => F.dt (F.pv b e) (fun i => ∑ j ∈ range (F.nn b), M b e i j * v j) x := by
  ext m; simp only [dt, act_eq, fan, sum_mul, mul_sum, mul_assoc]
  --> m : ℕ
  --> ⊢ ∑ x_1 ∈ range (F.nn b), ∑ x_2 ∈ range (F.ne b), ∑ x_3 ∈ range (F.dd (F.pv b x_2)), ∑ x_4 ∈ range (F.nn (F.pv b x_2)), F.C b x_2 (↑s) x_3 m * (x (F.pv b x_2) x_3 x_4 * (M b x_2 x_4 x_1 * v x_1)) = ∑ x_1 ∈ range (F.ne b), ∑ x_2 ∈ range (F.dd (F.pv b x_1)), ∑ x_3 ∈ range (F.nn (F.pv b x_1)), ∑ i ∈ range (F.nn b), F.C b x_1 (↑s) x_2 m * (x (F.pv b x_1) x_2 x_3 * (M b x_1 x_3 i * v i))
  rw [sum_comm]; refine rcongr fun _ _ => ?_
  --> x✝ : x✝¹ < F.ne b
  --> ⊢ ∑ x_1 ∈ range (F.nn b), ∑ x_2 ∈ range (F.dd (F.pv b x✝¹)), ∑ x_3 ∈ range (F.nn (F.pv b x✝¹)), F.C b x✝¹ (↑s) x_2 m * (x (F.pv b x✝¹) x_2 x_3 * (M b x✝¹ x_3 x_1 * v x_1)) = ∑ x_1 ∈ range (F.dd (F.pv b x✝¹)), ∑ x_2 ∈ range (F.nn (F.pv b x✝¹)), ∑ i ∈ range (F.nn b), F.C b x✝¹ (↑s) x_1 m * (x (F.pv b x✝¹) x_1 x_2 * (M b x✝¹ x_2 i * v i))
  rw [sum_comm]; /-> ⊢ ∑ y ∈ range (F.dd (F.pv b x✝¹)), ∑ x_1 ∈ range (F.nn b), ∑ x_2 ∈ range (F.nn (F.pv b x✝¹)), F.C b x✝¹ (↑s) y m * (x (F.pv b x✝¹) y x_2 * (M b x✝¹ x_2 x_1 * v x_1)) = … -/ exact rcongr fun _ _ => sum_comm
lemma g_act (M N x y) : ∑ s, F.g (F.act M s x) (F.act N s y) = ∑ b ∈ range F.nb, ∑ j ∈ range (F.nn b), ∑ e ∈ range (F.ne b),
    F.pair (F.pv b e) (fun i => M b e i j) (fun i => N b e i j) x y := by
  simp only [g_eq]; rw [sum_comm]; refine rcongr fun b hb => ?_
  --> b : ℕ;  hb : b < F.nb
  --> ⊢ ∑ x_1, ∑ i ∈ range (F.nn b), ∑ m ∈ range (F.dd b), (F.act M x_1) x b m i * (F.act N x_1) y b m i = …
  rw [sum_comm]; /-> ⊢ ∑ y_1 ∈ range (F.nn b), ∑ x_1, ∑ m ∈ range (F.dd b), (F.act M x_1) x b m y_1 * (F.act N x_1) y b m y_1 = … -/ exact rcongr fun j _ => F.fan_fan hb _ _
lemma act_act (M N s t x) : F.act N t (F.act M s x) = F.act2 (F.mul M N) s t x := by
  ext b m j; simp only [act_eq, dt_act]; /-> b m j : ℕ  ⊢ F.fan b (↑t) (fun e => F.fan (F.pv b e) ↑s fun e_1 => F.dt (F.pv (F.pv b e) e_1) (fun i => ∑ j_1 ∈ range (F.nn (F.pv b e)), M (F.pv b e) e_1 i j_1 * N b e j_1 j) x) m = F.act2 (F.mul M N) s t x b m j -/ rfl
lemma g_act2 (Z P x) : ∑ s, ∑ t, F.g (F.act2 Z s t x) (F.act2 P s t x) = ∑ b ∈ range F.nb, ∑ j ∈ range (F.nn b), ∑ f ∈ range (F.ne b),
    ∑ e ∈ range (F.ne (F.pv b f)), F.pair (F.pv (F.pv b f) e) (fun i => Z b f e i j) (fun i => P b f e i j) x x := by
  simp only [g_eq, fin_in]; refine rcongr fun b hb => rcongr fun j _ => ?_
  --> b : ℕ;  hb : b < F.nb;  j : ℕ;  x✝ : j < F.nn b
  --> ⊢ ∑ i ∈ range (F.dd b), ∑ s, ∑ s_1, F.act2 Z s s_1 x b i j * F.act2 P s s_1 x b i j = …
  simp only [← fin_in, act2, F.fan_fan hb]
  --> ⊢ ∑ x_1, ∑ e ∈ range (F.ne b), ∑ k ∈ range (F.dd (F.pv b e)), F.fan (F.pv b e) (↑x_1) (fun e_1 => F.dt (F.pv (F.pv b e) e_1) (fun i => Z b e e_1 i j) x) k * F.fan (F.pv b e) (↑x_1) (fun e_1 => F.dt (F.pv (F.pv b e) e_1) (fun i => P b e e_1 i j) x) k = …
  rw [sum_comm]; /-> ⊢ ∑ y ∈ range (F.ne b), ∑ x_1, ∑ k ∈ range (F.dd (F.pv b y)), F.fan (F.pv b y) (↑x_1) (fun e => F.dt (F.pv (F.pv b y) e) (fun i => Z b y e i j) x) k * F.fan (F.pv b y) (↑x_1) (fun e => F.dt (F.pv (F.pv b y) e) (fun i => P b y e i j) x) k = … -/ exact rcongr fun f hf => F.fan_fan (F.hpv b hb f hf).1 _ _
lemma g_act21 (Z : ℕ → Ten) (M s x y) : ∑ t, F.g (F.act2 Z s t x) (F.act M t y) =
    F.g (F.act (fun a e i k => F.out a fun b f => ∑ j ∈ range (F.nn b), Z b f e i j * M b f k j) s x) y := by
  obtain ⟨L, hL⟩ : ∃ L : ℕ → (ℕ → Mat) →+ ℝ, ∀ a U, L a U = ∑ m ∈ range (F.dd a), F.dt a (y a m) (F.act (fun _ => U) s x) m :=
    ⟨fun a => .mk' (fun U => ∑ m ∈ range (F.dd a), F.dt a (y a m) (F.act (fun _ => U) s x) m)
      fun U U' => by simp only [dt, act_eq, fan, Pi.add_apply, mul_add, add_mul, sum_add_distrib], fun _ _ => rfl⟩
  --> L : ℕ → (ℕ → Mat) →+ ℝ
  --> hL : ∀ (a : ℕ) (U : ℕ → Mat), (L a) U = ∑ m ∈ range (F.dd a), F.dt a (y a m) ((F.act (fun x => U) s) x) m
  trans ∑ a ∈ range F.nb, F.out a fun b f => ∑ j ∈ range (F.nn b), L a fun e i k => Z b f e i j * M b f k j
  --> ⊢ … = ∑ a ∈ range F.nb, F.out a fun b f => ∑ j ∈ range (F.nn b), (L a) fun e i k => Z b f e i j * M b f k j
  · rw [sum_out]; simp only [g_eq]; rw [sum_comm]; refine rcongr fun b hb => ?_
    --> b : ℕ;  hb : b < F.nb
    --> ⊢ ∑ x_1, ∑ i ∈ range (F.nn b), ∑ m ∈ range (F.dd b), F.act2 Z s x_1 x b m i * (F.act M x_1) y b m i = ∑ f ∈ range (F.ne b), ∑ j ∈ range (F.nn b), (L (F.pv b f)) …
    rw [sum_comm, sum_comm (s := range (F.ne b))]; simp only [act2, act_eq, F.fan_fan hb, hL]
    --> ⊢ ∑ y_1 ∈ range (F.nn b), ∑ e ∈ range (F.ne b), ∑ k ∈ range (F.dd (F.pv b e)), F.fan (F.pv b e) (↑s) (fun e_1 => F.dt (F.pv (F.pv b e) e_1) (fun i => Z b e e_1 i y_1) x) k * F.dt (F.pv b e) (fun i => M b e i y_1) y k = ∑ x_1 ∈ range (F.nn b), ∑ x_2 ∈ range (F.ne b), ∑ m ∈ range (F.dd (F.pv b x_2)), F.dt (F.pv b x_2) (y (F.pv b x_2) m) ((F.act (fun x e i k => Z b x_2 e i x_1 * M b x_2 k x_1) s) x) m
    refine rcongr fun j _ => rcongr fun f _ => rcongr fun m _ => ?_
    --> j : ℕ;  x✝² : j < F.nn b;  f : ℕ;  x✝¹ : f < F.ne b;  m : ℕ;  x✝ : m < F.dd (F.pv b f)
    --> ⊢ F.fan (F.pv b f) (↑s) (fun e => F.dt (F.pv (F.pv b f) e) (fun i => Z b f e i j) x) m * F.dt (F.pv b f) (fun i => M b f i j) y m = F.dt (F.pv b f) (y (F.pv b f) m) ((F.act (fun x e i k => Z b f e i j * M b f k j) s) x) m
    rw [dt_act]; simp only [mul_assoc, ← mul_sum, mul_comm (M b f _ j)]
    --> ⊢ … = F.fan (F.pv b f) (↑s) (fun e => F.dt (F.pv (F.pv b f) e) (fun i => Z b f e i j * ∑ i ∈ range (F.nn (F.pv b f)), y (F.pv b f) m i * M b f i j) x) m
    simp only [fan, dt, ← mul_assoc, ← sum_mul]
  --> ⊢ (∑ a ∈ range F.nb, F.out a fun b f => ∑ j ∈ range (F.nn b), (L a) fun e i k => Z b f e i j * M b f k j) = …
  rw [g_eq]; refine rcongr fun a _ => ?_
  --> a : ℕ;  x✝ : a < F.nb
  --> ⊢ (F.out a …) = ∑ i ∈ range (F.nn a), ∑ m ∈ range (F.dd a), … x a m i * y a m i
  trans L a (∑ b ∈ range F.nb, ∑ f ∈ range (F.ne b), if F.pv b f = a then ∑ j ∈ range (F.nn b), fun e i k => Z b f e i j * M b f k j else 0)
  --> ⊢ … = (L a) (∑ b ∈ range F.nb, ∑ f ∈ range (F.ne b), if F.pv b f = a then ∑ j ∈ range (F.nn b), fun e i k => Z b f e i j * M b f k j else 0)
  · simp only [map_sum, apply_ite (L a), map_zero, out]
  --> ⊢ (L a) (∑ b ∈ range F.nb, ∑ f ∈ range (F.ne b), if F.pv b f = a then ∑ j ∈ range (F.nn b), … else 0) = …
  rw [sum_comm (s := range (F.nn a)), hL]
  --> ⊢ ∑ m ∈ range (F.dd a), F.dt a (y a m) ((F.act (fun x => ∑ b ∈ range F.nb, …) s) x) m = ∑ y_1 ∈ range (F.dd a), ∑ x_1 ∈ range (F.nn a), … x a y_1 x_1 * y a y_1 x_1
  simp only [dt, act_eq, Finset.sum_apply, ite_apply, Pi.zero_apply, out]

inductive Bd : (Vec → ℝ) → ℝ → Prop
  | atom {b} (hb : b < F.nb) (h0 : b ≠ 0) (v) : Bd (fun x => F.pair b v v x x) (F.wn b v)
  | zero : Bd (fun _ => 0) 0
  | add {q q' t t'} : Bd q t → Bd q' t' → Bd (fun x => q x + q' x) (t + t')
  | mono {q q' t t'} : Bd q t → (∀ x, q' x ≤ q x) → t ≤ t' → Bd q' t'
variable {F}
lemma d0 (b) (hb : b < F.nb) (i) (hi : i < F.nn b) : 0 < F.d b i := F.ρpos.trans_le (F.lower b hb i hi)
lemma ρ_ge {b} (hb : b < F.nb) (v) : F.ρ0 * ∑ i ∈ range (F.nn b), v i ^ 2 ≤ F.wn b v := by
  rw [mul_sum]; /-> ⊢ ∑ i ∈ range (F.nn b), F.ρ0 * v i ^ 2 ≤ F.wn b v -/ exact rle fun i hi => mul_le_mul_of_nonneg_right (F.lower b hb i hi) (sq_nonneg _)
lemma ρ_nonneg {b} (hb : b < F.nb) (v) : 0 ≤ F.wn b v := le_trans (by have := F.ρpos; positivity) (ρ_ge hb v)
lemma Bd.sum {n} {q : ℕ → Vec → ℝ} {t : ℕ → ℝ} (h : ∀ i < n, F.Bd (q i) (t i)) : F.Bd (fun x => ∑ i ∈ range n, q i x) (∑ i ∈ range n, t i) := by
  induction n with
  --> h : ∀ i < 0, F.Bd (q i) (t i)  ⊢ F.Bd (fun x => ∑ i ∈ range 0, q i x) (∑ i ∈ range 0, t i)
  | zero => exact .zero
  --> ih : (∀ i < n, F.Bd (q i) (t i)) → F.Bd (fun x => ∑ i ∈ range n, q i x) (∑ i ∈ range n, t i)
  --> h : ∀ i < n + 1, F.Bd (q i) (t i)
  --> ⊢ F.Bd (fun x => ∑ i ∈ range (n + 1), q i x) (∑ i ∈ range (n + 1), t i)
  | succ n ih => simp only [sum_range_succ]; /-> ⊢ F.Bd (fun x => ∑ i ∈ range n, q i x + q n x) (∑ i ∈ range n, t i + t n) -/ exact (ih fun i _ => h i (by omega)).add (h n (by omega))
lemma Bd.abs_sum {n} {q : ℕ → Vec → ℝ} {t : ℕ → ℝ} (h : ∀ i < n, F.Bd (fun x => |q i x|) (t i)) :
    F.Bd (fun x => |∑ i ∈ range n, q i x|) (∑ i ∈ range n, t i) := (Bd.sum h).mono (fun _ => abs_sum_le_sum_abs _ _) le_rfl
lemma Bd.smul {q t c} (h : F.Bd q t) (hc : 0 ≤ c) : F.Bd (fun x => c * q x) (c * t) := by
  induction h with
  | atom hb h0 v =>
    --> b✝ : ℕ;  hb : b✝ < F.nb;  h0 : b✝ ≠ 0;  v : ℕ → ℝ
    --> ⊢ F.Bd (fun x => c * (fun x => F.pair b✝ v v x x) x) (c * F.wn b✝ v)
    obtain ⟨r, rfl⟩ : ∃ r, c = r ^ 2 := ⟨√c, (Real.sq_sqrt hc).symm⟩
    --> ⊢ F.Bd (fun x => r ^ 2 * (fun x => F.pair b✝ v v x x) x) (r ^ 2 * F.wn b✝ v)
    refine (Bd.atom hb h0 fun i => v i * r).mono (fun x => le_of_eq ?_) (le_of_eq ?_)
    --> x : Vec
    --> ⊢ r ^ 2 * (fun x => F.pair b✝ v v x x) x = F.pair b✝ (fun i => v i * r) (fun i => v i * r) x x
    · simp only [pair]; rw [mul_sum]; refine rcongr fun m _ => ?_
      --> m : ℕ;  x✝ : m < F.dd b✝
      --> ⊢ r ^ 2 * (F.dt b✝ v x m * F.dt b✝ v x m) = F.dt b✝ (fun i => v i * r) x m * F.dt b✝ (fun i => v i * r) x m
      simp only [dt, ← mul_assoc, ← sum_mul]; /-> ⊢ (r ^ 2 * ∑ i ∈ range (F.nn b✝), x b✝ m i * v i) * ∑ i ∈ range (F.nn b✝), x b✝ m i * v i = ((∑ i ∈ range (F.nn b✝), x b✝ m i * v i) * r * ∑ i ∈ range (F.nn b✝), x b✝ m i * v i) * r -/ ring
    --> ⊢ (F.wn b✝ fun i => v i * r) = r ^ 2 * F.wn b✝ v
    · simp only [wn, mul_sum]; /-> ⊢ ∑ x ∈ range (F.nn b✝), F.d b✝ x * (v x * r) ^ 2 = ∑ i ∈ range (F.nn b✝), r ^ 2 * (F.d b✝ i * v i ^ 2) -/ exact rcongr fun _ _ => by ring
  --> ⊢ F.Bd (fun x => c * (fun x => 0) x) (c * 0)
  | zero => simpa using Bd.zero
  --> a✝¹ : F.Bd q✝ t✝;  a✝ : F.Bd q'✝ t'✝;  a : F.Bd (fun x => c * q✝ x) (c * t✝)
  --> b : F.Bd (fun x => c * q'✝ x) (c * t'✝)
  --> ⊢ F.Bd (fun x => c * (fun x => q✝ x + q'✝ x) x) (c * (t✝ + t'✝))
  | add _ _ a b => simpa only [mul_add] using a.add b
  --> hc : 0 ≤ c✝;  a✝ : F.Bd q✝ t✝;  a : ∀ (x : Vec), q'✝ x ≤ q✝ x;  b : t✝ ≤ t'✝
  --> c : F.Bd (fun x => c✝ * q✝ x) (c✝ * t✝)  ⊢ F.Bd (fun x => c✝ * q'✝ x) (c✝ * t'✝)
  | mono _ a b c => exact c.mono (fun x => mul_le_mul_of_nonneg_left (a x) hc) (by gcongr)
lemma Bd.nonneg {q t} (h : F.Bd q t) : 0 ≤ t := by
  induction h with
  --> b✝ : ℕ;  hb : b✝ < F.nb;  h0✝ : b✝ ≠ 0;  v : ℕ → ℝ  ⊢ 0 ≤ F.wn b✝ v
  | atom hb _ v => exact ρ_nonneg hb v
  | _ => linarith
lemma g_ge {b} (hb : b < F.nb) (x : Vec) : ∑ m ∈ range (F.dd b), ∑ i ∈ range (F.nn b), x b m i ^ 2 ≤ F.g x x := by
  rw [sum_comm, g_eq]; simp only [← sq]
  --> ⊢ ∑ y ∈ range (F.nn b), ∑ x_1 ∈ range (F.dd b), x b x_1 y ^ 2 ≤ ∑ x_1 ∈ range F.nb, ∑ x_2 ∈ range (F.nn x_1), ∑ x_3 ∈ range (F.dd x_1), x x_1 x_3 x_2 ^ 2
  exact single_le_sum (f := fun b => ∑ i ∈ range (F.nn b), ∑ m ∈ range (F.dd b), x b m i ^ 2) (fun _ _ => by positivity) (mem_range.2 hb)
lemma g_nonneg (x) : 0 ≤ F.g x x := le_trans (by positivity) (g_ge F.nb0 x)
lemma g_symm (x y) : F.g x y = F.g y x := by simp only [g_eq, mul_comm]
lemma Bd.le {q t} (h : F.Bd q t) (x) : q x ≤ t / F.ρ0 * F.g x x := by
  have := F.ρpos; have := F.g_nonneg x
  --> this✝ : 0 < F.ρ0;  this : 0 ≤ (F.g x) x
  induction h with
  | atom hb _ v =>
    --> b✝ : ℕ;  hb : b✝ < F.nb;  h0✝ : b✝ ≠ 0;  v : ℕ → ℝ
    --> ⊢ (fun x => F.pair b✝ v v x x) x ≤ F.wn b✝ v / F.ρ0 * (F.g x) x
    grw [← ρ_ge hb, ← g_ge hb, mul_div_cancel_left₀ _ F.ρpos.ne', mul_sum]
    --> ⊢ (fun x => F.pair b✝ v v x x) x ≤ ∑ i ∈ range (F.dd b✝), (∑ i ∈ range (F.nn b✝), v i ^ 2) * ∑ i_1 ∈ range (F.nn b✝), x b✝ i i_1 ^ 2
    exact rle fun m _ => by rw [← sq, mul_comm]; /-> m : ℕ;  x✝ : m < F.dd b✝  ⊢ F.dt b✝ v x m ^ 2 ≤ (∑ i ∈ range (F.nn b✝), x b✝ m i ^ 2) * ∑ i ∈ range (F.nn b✝), v i ^ 2 -/ exact sum_mul_sq_le_sq_mul_sq _ _ _
  --> ⊢ (fun x => 0) x ≤ 0 / F.ρ0 * (F.g x) x
  | zero => simp
  --> a✝¹ : F.Bd q✝ t✝;  a✝ : F.Bd q'✝ t'✝;  a : q✝ x ≤ t✝ / F.ρ0 * (F.g x) x
  --> b : q'✝ x ≤ t'✝ / F.ρ0 * (F.g x) x  ⊢ (fun x => q✝ x + q'✝ x) x ≤ (t✝ + t'✝) / F.ρ0 * (F.g x) x
  | add _ _ a b => linear_combination a + b
  --> a✝ : F.Bd q✝ t✝;  a : ∀ (x : Vec), q'✝ x ≤ q✝ x;  b : t✝ ≤ t'✝;  c : q✝ x ≤ t✝ / F.ρ0 * (F.g x) x
  --> ⊢ q'✝ x ≤ t'✝ / F.ρ0 * (F.g x) x
  | mono _ a b c => grw [a, c, b]
lemma dt_null {b v} (hb : b < F.nb) (h : F.wn b v = 0) (x m) : F.dt b v x m = 0 := by
  rw [wn, sum_eq_zero_iff_of_nonneg fun i hi => mul_nonneg (F.d0 b hb i (mem_range.1 hi)).le (sq_nonneg _)] at h
  --> h : ∀ i ∈ range (F.nn b), F.d b i * v i ^ 2 = 0
  refine sum_eq_zero fun i hi => mul_eq_zero_of_right _ ?_
  --> i : ℕ;  hi : i ∈ range (F.nn b)  ⊢ v i = 0
  simpa [(F.d0 b hb i (mem_range.1 hi)).ne'] using h i hi
lemma bd_pair {b v} (hb : b < F.nb) (h : b ≠ 0 ∨ F.wn b v = 0) : F.Bd (fun x => F.pair b v v x x) (F.wn b v) := by
  rcases h with h | h
  --> h : b ≠ 0
  · exact Bd.atom hb h v
  --> h : F.wn b v = 0
  · simpa [pair, dt_null hb h, h] using Bd.zero
lemma bd_cross {b v} (w) (hb : b < F.nb) (h : b ≠ 0 ∨ F.wn b v = 0) : F.Bd (fun x => |F.pair b v w x x|) (√(F.wn b v) * √(F.wn b w)) := by
  obtain p | p := (ρ_nonneg hb v).eq_or_lt'
  --> p : F.wn b v = 0
  · simpa [pair, dt_null hb p, p] using Bd.zero
  --> p : 0 < F.wn b v
  obtain q | q := (ρ_nonneg hb w).eq_or_lt'
  --> q : F.wn b w = 0
  · simpa [pair, dt_null hb q, q] using Bd.zero
  --> q : 0 < F.wn b w
  have h0 := h.resolve_right p.ne'
  --> h0 : b ≠ 0
  have l : 0 < √(F.wn b w) / √(F.wn b v) := by positivity
  refine (((bd_pair (v := v) hb (.inl h0)).smul (by positivity)).add ((bd_pair (v := w) hb (.inl h0)).smul (by positivity))).mono
    (fun x => abs_sum_le_sum_abs _ _ |>.trans <| (rle fun m _ => amgm (LinearMap.mul ℝ ℝ) mul_self_nonneg mul_comm l _ _).trans_eq
      (by rw [sum_add_distrib, ← mul_sum, ← mul_sum]; rfl : _ = √(F.wn b w) / √(F.wn b v) / 2 * F.pair b v v x x + 1 / (√(F.wn b w) / √(F.wn b v)) / 2 * F.pair b w w x x)) ?_
  --> ⊢ √(F.wn b w) / √(F.wn b v) / 2 * F.wn b v + 1 / (√(F.wn b w) / √(F.wn b v)) / 2 * F.wn b w ≤ √(F.wn b v) * √(F.wn b w)
  field_simp; rw [Real.sq_sqrt p.le, Real.sq_sqrt q.le]; /-> ⊢ F.wn b w * F.wn b v + F.wn b v * F.wn b w ≤ F.wn b w * F.wn b v * 2 -/ linarith
lemma bd_act (U : Ten) (h : ∀ b < F.nb, ∀ e < F.ne b, ∀ j < F.nn b, F.pv b e ≠ 0 ∨ (F.wn (F.pv b e) fun i => U b e i j) = 0) :
    F.Bd (fun x => ∑ s, F.g (F.act U s x) (F.act U s x))
      (∑ b ∈ range F.nb, ∑ j ∈ range (F.nn b), ∑ e ∈ range (F.ne b), F.wn (F.pv b e) fun i => U b e i j) := by
  simp only [g_act]
  --> ⊢ F.Bd (fun x => ∑ b ∈ range F.nb, ∑ j ∈ range (F.nn b), ∑ e ∈ range (F.ne b), F.pair (F.pv b e) (fun i => U b e i j) (fun i => U b e i j) x x) …
  exact .sum fun b hb => .sum fun j hj => .sum fun e he => bd_pair (F.hpv b hb e he).1 (h b hb e he j hj)

variable (F)
def cn (Z : ℕ → Ten) (b f e j : ℕ) : ℝ := F.wn (F.pv (F.pv b f) e) fun i => Z b f e i j
def paths (G : Ten) : ℝ := ∑ b ∈ range F.nb, ∑ j ∈ range (F.nn b), ∑ f ∈ range (F.ne b), ∑ e ∈ range (F.ne (F.pv b f)), G b f e j
def Off (Z : ℕ → Ten) : Prop := ∀ b < F.nb, ∀ f < F.ne b, ∀ e < F.ne (F.pv b f), ∀ j < F.nn b, F.pv (F.pv b f) e ≠ 0 ∨ F.cn Z b f e j = 0
lemma bd_act2 {Z} (h : F.Off Z) : F.Bd (fun x => ∑ s, ∑ t, F.g (F.act2 Z s t x) (F.act2 Z s t x)) (F.paths (F.cn Z)) := by
  simp only [g_act2]
  --> ⊢ F.Bd (fun x => ∑ b ∈ range F.nb, ∑ j ∈ range (F.nn b), ∑ f ∈ range (F.ne b), ∑ e ∈ range (F.ne (F.pv b f)), F.pair (F.pv (F.pv b f) e) (fun i => Z b f e i j) (fun i => Z b f e i j) x x) (F.paths (F.cn Z))
  exact .sum fun b hb => .sum fun j hj => .sum fun f hf => .sum fun e he => bd_pair (F.hpv _ (F.hpv b hb f hf).1 e he).1 (h b hb f hf e he j hj)
lemma bd_cross2 {Z} (h : F.Off Z) (P) : F.Bd (fun x => |∑ s, ∑ t, F.g (F.act2 Z s t x) (F.act2 P s t x)|)
    (F.paths fun b f e j => √(F.cn Z b f e j) * √(F.cn P b f e j)) := by
  simp only [g_act2]
  --> ⊢ F.Bd (fun x => |∑ b ∈ range F.nb, ∑ j ∈ range (F.nn b), ∑ f ∈ range (F.ne b), ∑ e ∈ range (F.ne (F.pv b f)), F.pair (F.pv (F.pv b f) e) (fun i => Z b f e i j) (fun i => P b f e i j) x x|) …
  exact .abs_sum fun b hb => .abs_sum fun j hj => .abs_sum fun f hf => .abs_sum fun e he =>
    bd_cross _ (F.hpv _ (F.hpv b hb f hf).1 e he).1 (h b hb f hf e he j hj)
def dg (δ : Mat) (x : Vec) : ℝ := ∑ b ∈ range F.nb, ∑ m ∈ range (F.dd b), ∑ i ∈ range (F.nn b), δ b i * x b m i ^ 2
lemma dg_const (c x) : F.dg (fun _ _ => c) x = c * F.g x x := by
  simp only [dg, g_eq, mul_sum, sq]; /-> ⊢ ∑ x_1 ∈ range F.nb, ∑ x_2 ∈ range (F.dd x_1), ∑ x_3 ∈ range (F.nn x_1), c * (x x_1 x_2 x_3 * x x_1 x_2 x_3) = ∑ x_1 ∈ range F.nb, ∑ x_2 ∈ range (F.nn x_1), ∑ i ∈ range (F.dd x_1), c * (x x_1 i x_2 * x x_1 i x_2) -/ exact rcongr fun _ _ => sum_comm
lemma bd_dg {δ : Mat} (h : ∀ b < F.nb, ∀ i < F.nn b, 0 ≤ δ b i) (h0 : ∀ i, δ 0 i = 0) :
    F.Bd (F.dg δ) (∑ b ∈ range F.nb, ∑ i ∈ range (F.nn b), δ b i * F.d b i) := by
  refine .sum fun b hb => ?_
  --> b : ℕ;  hb : b < F.nb
  --> ⊢ F.Bd (fun x => ∑ m ∈ range (F.dd b), ∑ i ∈ range (F.nn b), δ b i * x b m i ^ 2) (∑ i ∈ range (F.nn b), δ b i * F.d b i)
  simp only [↓sum_comm (s := range (F.dd b)) (t := range (F.nn b))]
  --> ⊢ F.Bd (fun x => ∑ y ∈ range (F.nn b), ∑ x_1 ∈ range (F.dd b), δ b y * x b x_1 y ^ 2) …
  refine .sum fun i hi => ?_
  --> i : ℕ;  hi : i < F.nn b
  --> ⊢ F.Bd (fun x => ∑ x_1 ∈ range (F.dd b), δ b i * x b x_1 i ^ 2) (δ b i * F.d b i)
  by_cases z : b = 0
  --> z : b = 0
  · simpa [z, h0] using Bd.zero
  --> z : ¬b = 0
  simpa [pair, dt, wn, hi, mul_sum, sq] using (bd_pair (v := fun j => if j = i then 1 else 0) hb (.inl z)).smul (h b hb i hi)
def defect (M : Ten) (a : ℕ) : Mat := fun i k => (if i = k then 1 else 0) - F.out a fun b f => ∑ j ∈ range (F.nn b), M b f i j * M b f k j
lemma defect_eq (M x) : F.g x x - ∑ s, F.g (F.act M s x) (F.act M s x) =
    ∑ b ∈ range F.nb, ∑ m ∈ range (F.dd b), qf (F.nn b) (F.defect M b) (x b m) := by
  unfold defect
  --> ⊢ … = ∑ b ∈ range F.nb, ∑ m ∈ range (F.dd b), qf (F.nn b) (fun i k => (if i = k then 1 else 0) - F.out b fun b f => ∑ j ∈ range (F.nn b), M b f i j * M b f k j) (x b m)
  simp only [qf_sub, qf_diag, sum_sub_distrib]
  --> ⊢ … = ∑ x_1 ∈ range F.nb, ∑ x_2 ∈ range (F.dd x_1), ∑ i ∈ range (F.nn x_1), 1 * x x_1 x_2 i ^ 2 - ∑ x_1 ∈ range F.nb, ∑ x_2 ∈ range (F.dd x_1), qf (F.nn x_1) (fun i j => F.out x_1 fun b f => ∑ j_1 ∈ range (F.nn b), M b f i j_1 * M b f j j_1) (x x_1 x_2)
  congr 1
  --> ⊢ (F.g x) x = ∑ x_1 ∈ range F.nb, ∑ x_2 ∈ range (F.dd x_1), ∑ i ∈ range (F.nn x_1), 1 * x x_1 x_2 i ^ 2
  · exact ((F.dg_const 1 x).trans (one_mul _)).symm
  --> ⊢ ∑ s, (F.g ((F.act M s) x)) ((F.act M s) x) = ∑ x_1 ∈ range F.nb, ∑ x_2 ∈ range (F.dd x_1), qf (F.nn x_1) (fun i j => F.out x_1 fun b f => ∑ j_1 ∈ range (F.nn b), M b f i j_1 * M b f j j_1) (x x_1 x_2)
  trans ∑ a ∈ range F.nb, F.out a fun b f => ∑ j ∈ range (F.nn b), F.pair a (fun i => M b f i j) (fun i => M b f i j) x x
  --> ⊢ … = ∑ a ∈ range F.nb, F.out a fun b f => ∑ j ∈ range (F.nn b), F.pair a (fun i => M b f i j) (fun i => M b f i j) x x
  · rw [sum_out, g_act]; /-> ⊢ ∑ b ∈ range F.nb, ∑ j ∈ range (F.nn b), ∑ e ∈ range (F.ne b), F.pair (F.pv b e) (fun i => M b e i j) (fun i => M b e i j) x x = ∑ b ∈ range F.nb, ∑ f ∈ range (F.ne b), ∑ j ∈ range (F.nn b), F.pair (F.pv b f) (fun i => M b f i j) (fun i => M b f i j) x x -/ exact rcongr fun _ _ => sum_comm
  --> ⊢ (∑ a ∈ range F.nb, F.out a fun b f => ∑ j ∈ range (F.nn b), F.pair a (fun i => M b f i j) (fun i => M b f i j) x x) = …
  refine rcongr fun a _ => ?_
  --> a : ℕ;  x✝ : a < F.nb
  --> ⊢ (F.out a …) = ∑ x_1 ∈ range (F.dd a), qf (F.nn a) (fun i j => F.out a …) (x a x_1)
  simp only [out, qf_sum]; symm; rw [sum_comm]; refine rcongr fun b _ => ?_
  --> b : ℕ;  x✝ : b < F.nb
  --> ⊢ ∑ x_1 ∈ range (F.dd a), ∑ e ∈ range (F.ne b), qf (F.nn a) (fun i j => if F.pv b e = a then ∑ j_1 ∈ range (F.nn b), M b e i j_1 * M b e j j_1 else 0) (x a x_1) = ∑ x_1 ∈ range (F.ne b), if F.pv b x_1 = a then ∑ j ∈ range (F.nn b), F.pair a (fun i => M b x_1 i j) (fun i => M b x_1 i j) x x else 0
  rw [sum_comm]; refine rcongr fun f _ => ?_
  --> f : ℕ;  x✝ : f < F.ne b
  --> ⊢ ∑ x_1 ∈ range (F.dd a), qf (F.nn a) (fun i j => if F.pv b f = a then ∑ j_1 ∈ range (F.nn b), M b f i j_1 * M b f j j_1 else 0) (x a x_1) = if F.pv b f = a then ∑ j ∈ range (F.nn b), F.pair a (fun i => M b f i j) (fun i => M b f i j) x x else 0
  split_ifs
  --> h✝ : F.pv b f = a  ⊢ ∑ x_1 ∈ range (F.dd a), qf (F.nn a) (fun i j => …) (x a x_1) = …
  · simp only [qf_sum, qf_outer, pair, dt, mul_comm (x _ _ _)]; /-> ⊢ ∑ x_1 ∈ range (F.dd a), ∑ x_2 ∈ range (F.nn b), (∑ i ∈ range (F.nn a), M b f i x_2 * x a x_1 i) * ∑ i ∈ range (F.nn a), M b f i x_2 * x a x_1 i = ∑ j ∈ range (F.nn b), ∑ x_1 ∈ range (F.dd a), (∑ x_2 ∈ range (F.nn a), M b f x_2 j * x a x_1 x_2) * ∑ x_2 ∈ range (F.nn a), M b f x_2 j * x a x_1 x_2 -/ exact sum_comm
  --> h✝ : ¬F.pv b f = a  ⊢ ∑ x_1 ∈ range (F.dd a), qf (F.nn a) (fun i j => 0) (x a x_1) = 0
  · simp [qf]

def tail {r} (M N : Ten) (x : Fin 4 → (Fin r → ℝ) →ₗ[ℝ] Vec) (κ : ℝ) (hκ : 1 < κ) (M0 : M 0 0 0 0 = 1) (N0 : N 0 0 0 0 = 0)
    (hN : ∀ b < F.nb, ∀ e < F.ne b, ∀ j < F.nn b, F.pv b e ≠ 0 ∨ (F.wn (F.pv b e) fun i => N b e i j) = 0)
    (hD : ∀ b < F.nb, Numerics.psd (F.nn b) (F.defect M b))
    (hL : ∀ b < F.nb, b ≠ 0 → ∀ v, ∃ s ≥ 0, (∀ c, ∑ k, F.pair b v v (x k c) (x k c) ≤ s * ∑ i, c i ^ 2) ∧
      s + κ * (∑ e ∈ range (F.ne b), F.wn (F.pv b e) fun i => ∑ j ∈ range (F.nn b), M b e i j * v j) ≤ F.wn b v) :
    Tail Vec r :=
  have vac : ∀ (M : Ten) (x : Vec) (a : Fin 2), ∑ s, ∑ b : Fin 2, Am s a b * F.act M s x 0 b 0 = x 0 a 0 * M 0 0 0 0 := fun M x a => by
    --> ⊢ ∑ s, ∑ b, Am s a b * (F.act M s) x 0 (↑b) 0 = x 0 (↑a) 0 * M 0 0 0 0
    have := F.fan_C (k := a) F.nb0 F.ne0 (by rw [F.pv0, F.dd0]; exact a.2) fun e => F.dt (F.pv 0 e) (fun i => M 0 e i 0) x
    --> this : ∑ s, ∑ m ∈ range (F.dd 0), F.C 0 0 (↑s) (↑a) m * F.fan 0 (↑s) (fun e => F.dt (F.pv 0 e) (fun i => M 0 e i 0) x) m = F.dt (F.pv 0 0) (fun i => M 0 0 i 0) x ↑a
    rw [F.dd0, dt, F.pv0, F.nn0, sum_range_one] at this
    --> this : ∑ s, ∑ m ∈ range 2, … = x 0 (↑a) 0 * M 0 0 0 0
    simpa only [sum_range (n := 2), F.C0, act_eq] using this
  have rest : ∀ x : Vec, F.g x x - ∑ a : Fin 2, x 0 a 0 * x 0 a 0 = F.dg (fun b _ => 1 - if b = 0 then 1 else 0) x := fun x => by
    --> ⊢ (F.g x) x - ∑ a, x 0 (↑a) 0 * x 0 (↑a) 0 = F.dg (fun b x => 1 - if b = 0 then 1 else 0) x
    rw [← one_mul (F.g x x), ← dg_const]; /-> ⊢ F.dg (fun x x_1 => 1) x - ∑ a, x 0 (↑a) 0 * x 0 (↑a) 0 = F.dg (fun b x => 1 - if b = 0 then 1 else 0) x -/ simp [dg, sub_mul, F.nb0, F.dd0, F.nn0, sum_range_succ, sq]
  { g := F.g, M := F.act M, N := F.act N, x, κ, hκ, Bd := F.Bd, symm := g_symm, mono := .mono, add := .add, smul := .smul, nonneg := Bd.nonneg
    B := fun a => ⟨⟨fun x => x 0 a 0, fun _ _ => rfl⟩, fun _ _ => rfl⟩
    hB := fun x a => (vac M x a).trans (by rw [M0]; /-> ⊢ x 0 (↑a) 0 * 1 = { toFun := fun x => x 0 (↑a) 0, map_add' := ⋯, map_smul' := ⋯ } x -/ exact mul_one _)
    hN := fun x a => (vac N x a).trans (by rw [N0, mul_zero])
    hT := fun x => sub_nonneg.1 (le_of_le_of_eq (rnn fun b _ => rnn fun _ _ => rnn fun _ _ =>
      mul_nonneg (by beta_reduce; split_ifs <;> simp) (sq_nonneg _)) (rest x).symm)
    hD := fun x => by rw [← sub_nonneg, defect_eq]; /-> ⊢ 0 ≤ ∑ b ∈ range F.nb, ∑ m ∈ range (F.dd b), qf (F.nn b) (F.defect M b) (x b m) -/ exact rnn fun b hb => rnn fun m _ => hD b hb _
    bT := ⟨_, (F.bd_dg (fun b _ _ _ => by split_ifs <;> simp) (by simp)).mono (fun x => (rest x).le) le_rfl⟩
    bN := ⟨_, bd_act N hN⟩
    step := fun {q t} h => by
      --> ⊢ ∃ t' ≤ t, F.Bd (fun x => κ * ∑ s, q ((F.act M s) x)) t' ∧ ∀ (c : Fin r → ℝ), ∑ k, q ((x k) c) ≤ (t - t') * ∑ i, c i ^ 2
      have κ0 := zero_lt_one.trans hκ
      --> κ0 : 0 < κ
      induction h with
      | @atom b hb h0 v =>
        --> b : ℕ;  hb : b < F.nb;  h0 : b ≠ 0;  v : ℕ → ℝ
        --> ⊢ ∃ t' ≤ F.wn b v, F.Bd (fun x => κ * ∑ s, (fun x => F.pair b v v x x) ((F.act M s) x)) t' ∧ ∀ (c : Fin r → ℝ), ∑ k, (fun x => F.pair b v v x x) ((x k) c) ≤ (F.wn b v - t') * ∑ i, c i ^ 2
        obtain ⟨s, s0, a, l⟩ := hL b hb h0 v
        --> s : ℝ;  s0 : s ≥ 0;  a : ∀ (c : Fin r → ℝ), ∑ k, F.pair b v v ((x k) c) ((x k) c) ≤ s * ∑ i, c i ^ 2
        --> l : (s + κ * ∑ e ∈ range (F.ne b), F.wn (F.pv b e) fun i => ∑ j ∈ range (F.nn b), M b e i j * v j) ≤ F.wn b v
        refine ⟨_, (le_add_of_nonneg_left s0).trans l, .smul ?_ κ0.le, fun c => (a c).trans (by gcongr; /-> c : Fin r → ℝ  ⊢ s ≤ F.wn b v - κ * ∑ e ∈ range (F.ne b), F.wn (F.pv b e) fun i => ∑ j ∈ range (F.nn b), M b e i j * v j -/ linarith)⟩
        --> ⊢ F.Bd (fun x => …) (∑ e ∈ range (F.ne b), F.wn (F.pv b e) fun i => ∑ j ∈ range (F.nn b), M b e i j * v j)
        simp only [pair, dt_act, F.fan_fan hb]
        --> ⊢ F.Bd (fun x => ∑ e ∈ range (F.ne b), ∑ k ∈ range (F.dd (F.pv b e)), F.dt (F.pv b e) (fun i => …) x k * F.dt (F.pv b e) (fun i => ∑ j ∈ range (F.nn b), M b e i j * v j) x k) (∑ e ∈ range (F.ne b), F.wn (F.pv b e) fun i => ∑ j ∈ range (F.nn b), M b e i j * v j)
        exact .sum fun e he => .atom (F.hpv b hb e he).1 ((F.hpv b hb e he).2.resolve_left h0) _
      --> ⊢ ∃ t' ≤ 0, F.Bd (fun x => κ * ∑ s, (fun x => 0) ((F.act M s) x)) t' ∧ ∀ (c : Fin r → ℝ), ∑ k, (fun x => 0) ((x k) c) ≤ (0 - t') * ∑ i, c i ^ 2
      | zero => exact ⟨0, le_rfl, by simpa using Bd.zero, by simp⟩
      | add _ _ a b =>
        --> a✝¹ : F.Bd q✝ t✝;  a✝ : F.Bd q'✝ t'✝
        --> a : ∃ t' ≤ t✝, F.Bd (fun x => κ * ∑ s, q✝ ((F.act M s) x)) t' ∧ ∀ (c : Fin r → ℝ), ∑ k, q✝ ((x k) c) ≤ (t✝ - t') * ∑ i, c i ^ 2
        --> b : ∃ t' ≤ t'✝, F.Bd (fun x => κ * ∑ s, q'✝ ((F.act M s) x)) t' ∧ ∀ (c : Fin r → ℝ), ∑ k, q'✝ ((x k) c) ≤ (t'✝ - t') * ∑ i, c i ^ 2
        --> ⊢ ∃ t' ≤ t✝ + t'✝, F.Bd (fun x => κ * ∑ s, (fun x => q✝ x + q'✝ x) ((F.act M s) x)) t' ∧ ∀ (c : Fin r → ℝ), ∑ k, (fun x => q✝ x + q'✝ x) ((x k) c) ≤ (t✝ + t'✝ - t') * ∑ i, c i ^ 2
        obtain ⟨_, a1, a2, a3⟩ := a; obtain ⟨_, b1, b2, b3⟩ := b
        --> a1 : w✝¹ ≤ t✝;  a2 : F.Bd (fun x => κ * ∑ s, q✝ ((F.act M s) x)) w✝¹
        --> a3 : ∀ (c : Fin r → ℝ), ∑ k, q✝ ((x k) c) ≤ (t✝ - w✝¹) * ∑ i, c i ^ 2;  b1 : w✝ ≤ t'✝
        --> b2 : F.Bd (fun x => κ * ∑ s, q'✝ ((F.act M s) x)) w✝
        --> b3 : ∀ (c : Fin r → ℝ), ∑ k, q'✝ ((x k) c) ≤ (t'✝ - w✝) * ∑ i, c i ^ 2
        exact ⟨_, add_le_add a1 b1, by simpa only [sum_add_distrib, mul_add] using a2.add b2, fun c => by rw [sum_add_distrib]; /-> c : Fin r → ℝ  ⊢ ∑ x_1, q✝ ((x x_1) c) + ∑ x_1, q'✝ ((x x_1) c) ≤ (t✝ + t'✝ - (w✝¹ + w✝)) * ∑ i, c i ^ 2 -/ linarith [a3 c, b3 c]⟩
      | mono _ a b c =>
        --> a✝ : F.Bd q✝ t✝;  a : ∀ (x : Vec), q'✝ x ≤ q✝ x;  b : t✝ ≤ t'✝
        --> c : ∃ t' ≤ t✝, F.Bd (fun x => κ * ∑ s, q✝ ((F.act M s) x)) t' ∧ ∀ (c : Fin r → ℝ), ∑ k, q✝ ((x k) c) ≤ (t✝ - t') * ∑ i, c i ^ 2
        --> ⊢ ∃ t' ≤ t'✝, F.Bd (fun x => κ * ∑ s, q'✝ ((F.act M s) x)) t' ∧ ∀ (c : Fin r → ℝ), ∑ k, q'✝ ((x k) c) ≤ (t'✝ - t') * ∑ i, c i ^ 2
        obtain ⟨_, c1, c2, c3⟩ := c
        --> c1 : w✝ ≤ t✝;  c2 : F.Bd (fun x => κ * ∑ s, q✝ ((F.act M s) x)) w✝
        --> c3 : ∀ (c : Fin r → ℝ), ∑ k, q✝ ((x k) c) ≤ (t✝ - w✝) * ∑ i, c i ^ 2
        exact ⟨_, c1.trans b, c2.mono (fun x => by gcongr; exact a _) le_rfl, fun c => ((sum_le_sum fun _ _ => a _).trans (c3 c)).trans (by gcongr)⟩ }

def CC (b f e s t k m : ℕ) : ℝ := ∑ l ∈ range (F.dd (F.pv b f)), F.C b f t l m * F.C (F.pv b f) e s k l
lemma act2_eq (Z s t x b m j) : F.act2 Z s t x b m j = ∑ f ∈ range (F.ne b), ∑ e ∈ range (F.ne (F.pv b f)),
    ∑ k ∈ range (F.dd (F.pv (F.pv b f) e)), F.CC b f e s t k m * F.dt (F.pv (F.pv b f) e) (fun i => Z b f e i j) x k := by
  simp only [act2, fan, CC, mul_sum, sum_mul, mul_assoc]
  refine rcongr fun f _ => ?_
  --> f : ℕ;  x✝ : f < F.ne b  ⊢ (long)
  rw [sum_comm]; exact rcongr fun _ _ => sum_comm
/-- The sum over the paths of two edges from `a` to `b`. -/
def via (a b : ℕ) (G : Mat) : ℝ := ∑ f ∈ range (F.ne b), ∑ e ∈ range (F.ne (F.pv b f)), if F.pv (F.pv b f) e = a then G f e else 0
/-- The Hamiltonian of a bond only recouples its two sites. -/
lemma recouple (H : ℕ → Ten) (h : ∀ b < F.nb, F.nn b ≠ 0 → ∀ f < F.ne b, ∀ e < F.ne (F.pv b f), ∀ k < F.dd (F.pv (F.pv b f) e), ∀ m < F.dd b, ∀ s t : Fin 3,
    ∑ u : Fin 3, ∑ v : Fin 3, hh s t u v * F.CC b f e u v k m = F.via (F.pv (F.pv b f) e) b fun f' e' => H b f' e' f e * F.CC b f' e' s t k m)
    (M N s t x) : F.g (∑ u, ∑ v, hh s t u v • F.act M v (F.act M u x) + F.act N t (F.act M s x) - F.act M t (F.act N s x)) =
      F.g (F.act2 (fun b f e i j => (F.via (F.pv (F.pv b f) e) b fun f' e' => H b f e f' e' * F.mul M M b f' e' i j)
        + F.mul M N b f e i j - F.mul N M b f e i j) s t x) := by
  refine LinearMap.ext fun y => rcongr fun b hb => rcongr fun j hj => rcongr fun m hm => ?_
  --> y : Vec;  b : ℕ;  hb : b < F.nb;  j : ℕ;  hj : j < F.nn b;  m : ℕ;  hm : m < F.dd b
  --> ⊢ … b m j * y b m j = F.act2 … s t x b m j * y b m j
  congr 1
  --> ⊢ (∑ u, ∑ v, hh s t u v • (F.act M v) ((F.act M u) x) + (F.act N t) ((F.act M s) x) - (F.act M t) ((F.act N s) x)) b m j = F.act2 (fun b f e i j => (F.via (F.pv (F.pv b f) e) b fun f' e' => H b f e f' e' * F.mul M M b f' e' i j) + F.mul M N b f e i j - F.mul N M b f e i j) s t x b m j
  simp only [act_act, Pi.add_apply, Pi.sub_apply, Finset.sum_apply, Pi.smul_apply, smul_eq_mul]
  --> ⊢ ∑ x_1, ∑ x_2, hh s t x_1 x_2 * F.act2 (F.mul M M) x_1 x_2 x b m j + F.act2 (F.mul M N) s t x b m j - F.act2 (F.mul N M) s t x b m j = …
  generalize F.mul M M = P
  --> P : ℕ → Ten
  --> ⊢ ∑ x_1, ∑ x_2, hh s t x_1 x_2 * F.act2 P x_1 x_2 x b m j + F.act2 (F.mul M N) s t x b m j - F.act2 (F.mul N M) s t x b m j = F.act2 (fun b f e i j => (F.via (F.pv (F.pv b f) e) b fun f' e' => H b f e f' e' * P b f' e' i j) + F.mul M N b f e i j - F.mul N M b f e i j) s t x b m j
  have lin : ∀ A B C : ℕ → Ten, F.act2 (fun b f e i j => A b f e i j + B b f e i j - C b f e i j) s t x b m j =
      F.act2 A s t x b m j + F.act2 B s t x b m j - F.act2 C s t x b m j := by simp [act2_eq, dt, mul_add, mul_sub, sum_add_distrib]
  rw [lin]; congr 2
  --> ⊢ … = F.act2 (fun b f e i j => F.via (F.pv (F.pv b f) e) b …) s t x b m j
  simp only [act2_eq, mul_sum, fin_in, ← mul_assoc]
  --> ⊢ ∑ x_1 ∈ range (F.ne b), ∑ x_2 ∈ range (F.ne (F.pv b x_1)), ∑ i ∈ range (F.dd (F.pv (F.pv b x_1) x_2)), ∑ s_1, ∑ s_2, hh s t s_1 s_2 * F.CC b x_1 x_2 (↑s_1) (↑s_2) i m * F.dt (F.pv (F.pv b x_1) x_2) (fun i => P b x_1 x_2 i j) x i = ∑ f ∈ range (F.ne b), ∑ e ∈ range (F.ne (F.pv b f)), ∑ k ∈ range (F.dd (F.pv (F.pv b f) e)), F.CC b f e (↑s) (↑t) k m * F.dt (F.pv (F.pv b f) e) (fun i => …) x k
  trans ∑ f ∈ range (F.ne b), ∑ e ∈ range (F.ne (F.pv b f)), ∑ f' ∈ range (F.ne b), ∑ e' ∈ range (F.ne (F.pv b f')),
    if F.pv (F.pv b f') e' = F.pv (F.pv b f) e then ∑ k ∈ range (F.dd (F.pv (F.pv b f) e)),
      H b f' e' f e * F.CC b f' e' s t k m * F.dt (F.pv (F.pv b f) e) (fun i => P b f e i j) x k else 0
  --> ⊢ … = ∑ f ∈ range (F.ne b), ∑ e ∈ range (F.ne (F.pv b f)), ∑ f' ∈ range (F.ne b), ∑ e' ∈ range (F.ne (F.pv b f')), if F.pv (F.pv b f') e' = F.pv (F.pv b f) e then ∑ k ∈ range (F.dd (F.pv (F.pv b f) e)), H b f' e' f e * F.CC b f' e' (↑s) (↑t) k m * F.dt (F.pv (F.pv b f) e) (fun i => P b f e i j) x k else 0
  · refine rcongr fun f hf => rcongr fun e he => ?_
    --> f : ℕ;  hf : f < F.ne b;  e : ℕ;  he : e < F.ne (F.pv b f)
    --> ⊢ ∑ i ∈ range (F.dd (F.pv (F.pv b f) e)), ∑ s_1, ∑ s_2, hh s t s_1 s_2 * F.CC b f e (↑s_1) (↑s_2) i m * F.dt (F.pv (F.pv b f) e) (fun i => P b f e i j) x i = …
    simp only [← sum_mul]
    --> ⊢ ∑ x_1 ∈ range (F.dd (F.pv (F.pv b f) e)), (∑ i, ∑ i_1, hh s t i i_1 * F.CC b f e (↑i) (↑i_1) x_1 m) * F.dt (F.pv (F.pv b f) e) (fun i => P b f e i j) x x_1 = …
    rw [rcongr fun k hk => by rw [h b hb (by omega) f hf e he k hk m hm]]
    --> ⊢ ∑ i ∈ range (F.dd (F.pv (F.pv b f) e)), (F.via (F.pv (F.pv b f) e) b fun f' e' => H b f' e' f e * F.CC b f' e' (↑s) (↑t) i m) * F.dt (F.pv (F.pv b f) e) (fun i => P b f e i j) x i = …
    simp only [via, sum_mul]; rw [sum_comm]; refine rcongr fun _ _ => ?_
    --> x✝ : x✝¹ < F.ne b
    --> ⊢ ∑ x_1 ∈ range (F.dd (F.pv (F.pv b f) e)), ∑ i ∈ range (F.ne (F.pv b x✝¹)), (if F.pv (F.pv b x✝¹) i = F.pv (F.pv b f) e then H b x✝¹ i f e * F.CC b x✝¹ i (↑s) (↑t) x_1 m else 0) * F.dt (F.pv (F.pv b f) e) (fun i => P b f e i j) x x_1 = ∑ e' ∈ range (F.ne (F.pv b x✝¹)), if F.pv (F.pv b x✝¹) e' = F.pv (F.pv b f) e then ∑ k ∈ range (F.dd (F.pv (F.pv b f) e)), H b x✝¹ e' f e * F.CC b x✝¹ e' (↑s) (↑t) k m * … else 0
    rw [sum_comm]; /-> ⊢ ∑ y ∈ range (F.ne (F.pv b x✝¹)), ∑ x_1 ∈ range (F.dd (F.pv (F.pv b f) e)), (if F.pv (F.pv b x✝¹) y = F.pv (F.pv b f) e then H b x✝¹ y f e * F.CC b x✝¹ y (↑s) (↑t) x_1 m else 0) * … = … -/ simp
  --> ⊢ (∑ f ∈ range (F.ne b), ∑ e ∈ range (F.ne (F.pv b f)), ∑ f' ∈ range (F.ne b), ∑ e' ∈ range (F.ne (F.pv b f')), if F.pv (F.pv b f') e' = F.pv (F.pv b f) e then ∑ k ∈ range (F.dd (F.pv (F.pv b f) e)), H b f' e' f e * F.CC b f' e' (↑s) (↑t) k m * F.dt (F.pv (F.pv b f) e) (fun i => P b f e i j) x k else 0) = …
  rw [sum_sigma', sum_comm]; refine rcongr fun f' _ => ?_
  --> f' : ℕ;  x✝ : f' < F.ne b  ⊢ (long)
  rw [sum_comm]; refine rcongr fun e' _ => ?_
  --> e' : ℕ;  x✝ : e' < F.ne (F.pv b f')  ⊢ (long)
  simp only [via, ↓sum_sigma' (range (F.ne b))]; simp only [dt, mul_sum]
  rw [rcongr fun k _ => sum_comm, sum_comm]; refine sum_congr rfl fun p _ => ?_
  --> p : (_ : ℕ) × ℕ;  x✝ : p ∈ (range (F.ne b)).sigma fun f => range (F.ne (F.pv b f))  ⊢ (long)
  by_cases z : F.pv (F.pv b f') e' = F.pv (F.pv b p.1) p.2
  --> z : F.pv (F.pv b f') e' = F.pv (F.pv b p.fst) p.snd  ⊢ (long)
  · simp only [z, if_true]; exact rcongr fun _ _ => rcongr fun _ _ => by ring
  --> z : ¬F.pv (F.pv b f') e' = F.pv (F.pv b p.fst) p.snd  ⊢ (long)
  · simp [z, Ne.symm z]
end Frame
end AK
end

/-! ## Reading the facts -/
noncomputable section
namespace AK
open Finset

/-- Lines of numbers in base `2 ^ 27`, whose dot products the checker computes with integers. -/
structure Pack where
  sc : ℕ → ℝ
  (cnt len ptr w pre : ℕ → ℕ)
  hpre : ∀ t, pre (t + 1) = pre t + Numerics.both (w t)
  hw : ∀ t, ∃ a b, w t = Numerics.join a b
namespace Pack
open Numerics (unit half two both)
variable (X Y : Pack)
def val (r j : ℕ) : ℝ := X.sc r * ∑ l ∈ range (X.cnt r), unit l * if j < 2 * X.len (r * 9 + l) then half (X.w (X.ptr (r * 9 + l) + j / 2)) (j % 2) else 0
def even (p q h : ℕ) : ℝ := Nat.cast (∑ k ∈ range h, two (X.w (p + k)) (Y.w (q + k)) + 9007199254740992 * h)
  - Nat.cast (67108864 * (X.pre (p + h) - X.pre p + (Y.pre (q + h) - Y.pre q)))
def int (p q m : ℕ) : ℝ := if m % 2 = 0 then even X Y p q (m / 2) else even X Y p q (m / 2) + half (X.w (p + m / 2)) 0 * half (Y.w (q + m / 2)) 0
def dot (r s n : ℕ) : ℝ := X.sc r * Y.sc s * ∑ l ∈ range (X.cnt r), ∑ k ∈ range (Y.cnt s),
  unit (l + k) * int X Y (X.ptr (r * 9 + l)) (Y.ptr (s * 9 + k)) (min n (2 * min (X.len (r * 9 + l)) (Y.len (s * 9 + k))))
lemma pre_add (p h) : X.pre (p + h) = X.pre p + ∑ k ∈ range h, both (X.w (p + k)) := by
  induction h with
  --> ⊢ X.pre (p + 0) = X.pre p + ∑ k ∈ range 0, both (X.w (p + k))
  | zero => simp
  --> ih : X.pre (p + h) = X.pre p + ∑ k ∈ range h, both (X.w (p + k))
  --> ⊢ X.pre (p + (h + 1)) = X.pre p + ∑ k ∈ range (h + 1), both (X.w (p + k))
  | succ h ih => rw [← add_assoc, X.hpre, ih, sum_range_succ, add_assoc]
lemma even_eq (p q h) : even X Y p q h = ∑ j ∈ range (2 * h), half (X.w (p + j / 2)) (j % 2) * half (Y.w (q + j / 2)) (j % 2) := by
  rw [even, pre_add, pre_add, Nat.add_sub_cancel_left, Nat.add_sub_cancel_left]
  --> ⊢ ↑(∑ k ∈ range h, two (X.w (p + k)) (Y.w (q + k)) + 9007199254740992 * h) - ↑(67108864 * (∑ k ∈ range h, both (X.w (p + k)) + ∑ k ∈ range h, both (Y.w (q + k)))) = …
  induction h with
  --> ⊢ ↑(∑ k ∈ range 0, two (X.w (p + k)) (Y.w (q + k)) + 9007199254740992 * 0) - ↑(67108864 * (∑ k ∈ range 0, both (X.w (p + k)) + ∑ k ∈ range 0, both (Y.w (q + k)))) = ∑ j ∈ range (2 * 0), …
  | zero => simp
  | succ h ih =>
    --> ih : ↑(∑ k ∈ range h, two (X.w (p + k)) (Y.w (q + k)) + 9007199254740992 * h) - ↑(67108864 * (∑ k ∈ range h, both (X.w (p + k)) + ∑ k ∈ range h, both (Y.w (q + k)))) = ∑ j ∈ range (2 * h), half (X.w (p + j / 2)) (j % 2) * half (Y.w (q + j / 2)) (j % 2)
    --> ⊢ ↑(∑ k ∈ range (h + 1), two (X.w (p + k)) (Y.w (q + k)) + 9007199254740992 * (h + 1)) - ↑(67108864 * (∑ k ∈ range (h + 1), both (X.w (p + k)) + ∑ k ∈ range (h + 1), both (Y.w (q + k)))) = ∑ j ∈ range (2 * (h + 1)), …
    rw [show 2 * (h + 1) = 2 * h + 1 + 1 by omega]
    --> ⊢ … = ∑ j ∈ range (2 * h + 1 + 1), …
    simp only [sum_range_succ, ← ih, show (2 * h + 1) / 2 = h by omega, show (2 * h + 1) % 2 = 1 by omega, show 2 * h / 2 = h by omega, show 2 * h % 2 = 0 by omega]
    rw [Numerics.two, Numerics.both, Numerics.both]
    simp only [half, if_true, one_ne_zero, if_false, Nat.cast_add, Nat.cast_mul, Nat.cast_ofNat, Nat.cast_one]; ring
lemma int_eq (p q m) : int X Y p q m = ∑ j ∈ range m, half (X.w (p + j / 2)) (j % 2) * half (Y.w (q + j / 2)) (j % 2) := by
  rw [int, even_eq]; split_ifs
  --> h✝ : m % 2 = 0
  --> ⊢ ∑ j ∈ range (2 * (m / 2)), … = ∑ j ∈ range m, half (X.w (p + j / 2)) (j % 2) * half (Y.w (q + j / 2)) (j % 2)
  · rw [show 2 * (m / 2) = m by omega]
  --> h✝ : ¬m % 2 = 0
  --> ⊢ ∑ j ∈ range (2 * (m / 2)), … + half (X.w (p + m / 2)) 0 * half (Y.w (q + m / 2)) 0 = ∑ j ∈ range m, half (X.w (p + j / 2)) (j % 2) * half (Y.w (q + j / 2)) (j % 2)
  · conv_rhs => rw [show m = 2 * (m / 2) + 1 by omega, sum_range_succ]
    --> ⊢ … = ∑ x ∈ range (2 * (m / 2)), half (X.w (p + x / 2)) (x % 2) * half (Y.w (q + x / 2)) (x % 2) + half (X.w (p + 2 * (m / 2) / 2)) (2 * (m / 2) % 2) * half (Y.w (q + 2 * (m / 2) / 2)) (2 * (m / 2) % 2)
    simp
lemma dot_eq (r s n) : dot X Y r s n = ∑ j ∈ range n, X.val r j * Y.val s j := by
  unfold val dot; rw [rcongr (n := n) fun _ _ => mul_mul_mul_comm (X.sc r) _ (Y.sc s) _, ← mul_sum]; congr 1
  simp only [sum_mul_sum]
  rw [sum_comm (s := range n)]; refine rcongr fun l _ => ?_
  --> l : ℕ;  x✝ : l < X.cnt r
  --> ⊢ ∑ k ∈ range (Y.cnt s), unit (l + k) * X.int Y (X.ptr (r * 9 + l)) (Y.ptr (s * 9 + k)) (min n (2 * min (X.len (r * 9 + l)) (Y.len (s * 9 + k)))) = ∑ x ∈ range n, ∑ j ∈ range (Y.cnt s), (unit l * if x < 2 * X.len (r * 9 + l) then half (X.w (X.ptr (r * 9 + l) + x / 2)) (x % 2) else 0) * (unit j * if x < 2 * Y.len (s * 9 + j) then half (Y.w (Y.ptr (s * 9 + j) + x / 2)) (x % 2) else 0)
  rw [sum_comm (s := range n)]; refine rcongr fun k _ => ?_
  --> k : ℕ;  x✝ : k < Y.cnt s
  --> ⊢ … = ∑ x ∈ range n, … * (unit k * if x < 2 * Y.len (s * 9 + k) then half (Y.w (Y.ptr (s * 9 + k) + x / 2)) (x % 2) else 0)
  generalize X.len (r * 9 + l) = a; generalize Y.len (s * 9 + k) = b
  --> a b : ℕ
  --> ⊢ unit (l + k) * X.int Y (X.ptr (r * 9 + l)) (Y.ptr (s * 9 + k)) (min n (2 * min a b)) = ∑ x ∈ range n, (unit l * if x < 2 * a then … else 0) * (unit k * if x < 2 * b then … else 0)
  rw [int_eq, show range (min n (2 * min a b)) = (range n).filter fun j => j < 2 * a ∧ j < 2 * b by ext; simp only [mem_filter, mem_range]; omega, sum_filter, mul_sum]
  --> ⊢ (∑ i ∈ range n, unit (l + k) * if i < 2 * a ∧ i < 2 * b then half (X.w (X.ptr (r * 9 + l) + i / 2)) (i % 2) * half (Y.w (Y.ptr (s * 9 + k) + i / 2)) (i % 2) else 0) = …
  refine rcongr fun j _ => ?_
  --> j : ℕ;  x✝ : j < n
  --> ⊢ (unit (l + k) * if j < 2 * a ∧ j < 2 * b then half (X.w (X.ptr (r * 9 + l) + j / 2)) (j % 2) * half (Y.w (Y.ptr (s * 9 + k) + j / 2)) (j % 2) else 0) = (unit l * if j < 2 * a then half (X.w (X.ptr (r * 9 + l) + j / 2)) (j % 2) else 0) * (unit k * if j < 2 * b then half (Y.w (Y.ptr (s * 9 + k) + j / 2)) (j % 2) else 0)
  rw [show unit (l + k) = unit l * unit k from pow_add _ _ _, ite_and]; /-> ⊢ (unit l * unit k * if j < 2 * a then if j < 2 * b then … else 0 else 0) = … -/ split_ifs <;> ring
def rough (r s n d : ℕ) : ℝ := X.sc r * Y.sc s * ∑ l ∈ range (X.cnt r), ∑ k ∈ range (min (Y.cnt s) (d - l)),
  unit (l + k) * int X Y (X.ptr (r * 9 + l)) (Y.ptr (s * 9 + k)) (min n (2 * min (X.len (r * 9 + l)) (Y.len (s * 9 + k))))
def err (r s n d : ℕ) : ℝ := |X.sc r * Y.sc s| * Numerics.worst d *
  Nat.cast (∑ l ∈ range (X.cnt r), ∑ k ∈ range (Y.cnt s), if d ≤ l + k then min n (2 * min (X.len (r * 9 + l)) (Y.len (s * 9 + k))) else 0)
lemma half_le (t k) : |half (X.w t) k| ≤ 67108864 := by
  obtain ⟨a, b, e⟩ := X.hw t
  --> a b : ℕ;  e : X.w t = Numerics.join a b
  rw [Numerics.join] at e
  --> e : X.w t = a % 134217728 + 4294967296 * (b % 134217728)
  have : (if k = 0 then X.w t % 4294967296 else X.w t / 4294967296) ≤ 134217728 := by split_ifs <;> omega
  unfold half; generalize (if k = 0 then X.w t % 4294967296 else X.w t / 4294967296) = x at this
  --> x : ℕ;  this : x ≤ 134217728  ⊢ |↑x - 67108864| ≤ 67108864
  have : (x : ℝ) ≤ 134217728 := by exact_mod_cast this
  rw [abs_le]; /-> ⊢ -67108864 ≤ ↑x - 67108864 ∧ ↑x - 67108864 ≤ 67108864 -/ constructor <;> linarith [Nat.cast_nonneg (α := ℝ) x]
lemma rough_le (r s n d) : |∑ j ∈ range n, X.val r j * Y.val s j - rough X Y r s n d| ≤ err X Y r s n d := by
  rw [← dot_eq, dot, rough, err, ← mul_sub, abs_mul, mul_assoc _ (Numerics.worst d), ← sum_sub_distrib, Nat.cast_sum, mul_sum]
  refine mul_le_mul_of_nonneg_left ((abs_sum_le_sum_abs _ _).trans (rle fun l _ => ?_)) (abs_nonneg _)
  --> l : ℕ;  x✝ : l < X.cnt r  ⊢ (long)
  rw [show range (min (Y.cnt s) (d - l)) = (range (Y.cnt s)).filter fun k => ¬d ≤ l + k by ext; simp only [mem_filter, mem_range]; /-> ⊢ a✝ < min (Y.cnt s) (d - l) ↔ a✝ < Y.cnt s ∧ ¬d ≤ l + a✝ -/ omega,
    sum_filter, ← sum_sub_distrib, Nat.cast_sum, mul_sum]
  refine (abs_sum_le_sum_abs _ _).trans (rle fun k _ => ?_)
  --> k : ℕ;  x✝ : k < Y.cnt s
  --> ⊢ |unit (l + k) * X.int Y (X.ptr (r * 9 + l)) (Y.ptr (s * 9 + k)) (min n (2 * min (X.len (r * 9 + l)) (Y.len (s * 9 + k)))) - if ¬d ≤ l + k then unit (l + k) * X.int Y (X.ptr (r * 9 + l)) (Y.ptr (s * 9 + k)) (min n (2 * min (X.len (r * 9 + l)) (Y.len (s * 9 + k)))) else 0| ≤ Numerics.worst d * ↑(if d ≤ l + k then min n (2 * min (X.len (r * 9 + l)) (Y.len (s * 9 + k))) else 0)
  generalize min n (2 * min (X.len (r * 9 + l)) (Y.len (s * 9 + k))) = m
  --> m : ℕ
  --> ⊢ |unit (l + k) * X.int Y (X.ptr (r * 9 + l)) (Y.ptr (s * 9 + k)) m - if ¬d ≤ l + k then unit (l + k) * X.int Y (X.ptr (r * 9 + l)) (Y.ptr (s * 9 + k)) m else 0| ≤ Numerics.worst d * ↑(if d ≤ l + k then m else 0)
  split_ifs with z
  --> z : d ≤ l + k
  --> ⊢ |unit (l + k) * X.int Y (X.ptr (r * 9 + l)) (Y.ptr (s * 9 + k)) m - 0| ≤ Numerics.worst d * ↑m
  · have a : |int X Y (X.ptr (r * 9 + l)) (Y.ptr (s * 9 + k)) m| ≤ ∑ _j ∈ range m, (67108864 * 67108864 : ℝ) := by
      rw [int_eq]; refine (abs_sum_le_sum_abs _ _).trans (rle fun j _ => ?_)
      --> j : ℕ;  x✝ : j < m
      --> ⊢ |half (X.w (X.ptr (r * 9 + l) + j / 2)) (j % 2) * half (Y.w (Y.ptr (s * 9 + k) + j / 2)) (j % 2)| ≤ 67108864 * 67108864
      rw [abs_mul]; /-> ⊢ |…| * |…| ≤ 67108864 * 67108864 -/ gcongr <;> apply half_le
    have b : |unit (l + k)| ≤ unit d := by
      unfold unit; rw [abs_of_nonneg (by positivity)]; /-> ⊢ (1 / 134217728) ^ (l + k) ≤ (1 / 134217728) ^ d -/ exact pow_le_pow_of_le_one (by norm_num) (by norm_num) z
    rw [sum_const, card_range, nsmul_eq_mul] at a
    --> a : |X.int Y (X.ptr (r * 9 + l)) (Y.ptr (s * 9 + k)) m| ≤ ↑m * (67108864 * 67108864)
    rw [sub_zero, abs_mul, Numerics.worst]
    --> ⊢ |unit (l + k)| * |X.int Y (X.ptr (r * 9 + l)) (Y.ptr (s * 9 + k)) m| ≤ 4503599627370496 * unit d * ↑m
    exact (mul_le_mul b a (abs_nonneg _) ((abs_nonneg _).trans b)).trans_eq (by ring)
  --> z : ¬d ≤ l + k  ⊢ |… - …| ≤ Numerics.worst d * ↑0
  · simp
end Pack

open Lean in
macro "pack% " x:ident : term =>
  let f := fun s : String => mkIdent (`Numerics ++ x.getId.appendAfter s)
  `(Pack.mk $(f "_sc") $(f "_cnt") $(f "_len") $(f "_ptr") $(f "_w") $(f "_pre")
    (fun t => by rw [$(f "_pre"):ident, if_neg (Nat.succ_ne_zero t), Nat.add_sub_cancel]) fun t => by rw [$(f "_w"):ident]; exact ⟨_, _, rfl⟩)

open Numerics (nb nn dd pv ci wi vi fi fd cc sw wt lk Eline Wline Mr Mc Nr Nc Zr Ac M N MM Z U D na nc mix live energy psd kappa tiny)
lemma MrMc_le (r s n d) : |∑ j ∈ range n, Mr r j * Mc s j - Numerics.MrMc r s n d| ≤ Numerics.MrMc_err r s n d := Pack.rough_le (pack% Mr) (pack% Mc) r s n d
lemma MrMr_eq (r s n) : Numerics.MrMr r s n = ∑ j ∈ range n, Mr r j * Mr s j := Pack.dot_eq (pack% Mr) (pack% Mr) r s n
lemma MrNc_le (r s n d) : |∑ j ∈ range n, Mr r j * Nc s j - Numerics.MrNc r s n d| ≤ Numerics.MrNc_err r s n d := Pack.rough_le (pack% Mr) (pack% Nc) r s n d
lemma NrMc_le (r s n d) : |∑ j ∈ range n, Nr r j * Mc s j - Numerics.NrMc r s n d| ≤ Numerics.NrMc_err r s n d := Pack.rough_le (pack% Nr) (pack% Mc) r s n d
lemma ZrMr_le (r s n d) : |∑ j ∈ range n, Zr r j * Mr s j - Numerics.ZrMr r s n d| ≤ Numerics.ZrMr_err r s n d := Pack.rough_le (pack% Zr) (pack% Mr) r s n d
lemma AcAc_eq (r s n) : Numerics.AcAc r s n = ∑ j ∈ range n, Ac r j * Ac s j := Pack.dot_eq (pack% Ac) (pack% Ac) r s n
lemma MM_raw (b f e i j) : MM b f e i j = Numerics.MM_raw b f e i j := by
  rw [MM, Numerics.MM_get, ite_eq_right_iff]; rintro ⟨-, h⟩; /-> h : Numerics.W_b (Numerics.Wat b f e i j) = b ∧ Numerics.W_f (Numerics.Wat b f e i j) = f ∧ Numerics.W_e (Numerics.Wat b f e i j) = e ∧ Numerics.W_i (Numerics.Wat b f e i j) = i ∧ Numerics.W_j (Numerics.Wat b f e i j) = j  ⊢ Numerics.MM_kept (Numerics.Wat b f e i j) = Numerics.MM_raw b f e i j -/ simp only [Numerics.MM_kept, h]
lemma Z_raw (b f e i j) : Z b f e i j = Numerics.Z_raw b f e i j := by
  rw [Z, Numerics.Z_get, ite_eq_right_iff]; rintro ⟨-, h⟩; /-> h : Numerics.W_b (Numerics.Wat b f e i j) = b ∧ Numerics.W_f (Numerics.Wat b f e i j) = f ∧ Numerics.W_e (Numerics.Wat b f e i j) = e ∧ Numerics.W_i (Numerics.Wat b f e i j) = i ∧ Numerics.W_j (Numerics.Wat b f e i j) = j  ⊢ Numerics.Z_kept (Numerics.Wat b f e i j) = Numerics.Z_raw b f e i j -/ simp only [Numerics.Z_kept, h]
lemma Dl_raw (b i j) : Numerics.Dl b i j = Numerics.Dl_raw b i j := by
  rw [Numerics.Dl, Numerics.Dl_get, ite_eq_right_iff]; rintro ⟨-, h⟩; /-> h : Numerics.S_b (Numerics.Sat b i j) = b ∧ Numerics.S_i (Numerics.Sat b i j) = i ∧ Numerics.S_j (Numerics.Sat b i j) = j  ⊢ Numerics.Dl_kept (Numerics.Sat b i j) = Numerics.Dl_raw b i j -/ simp only [Numerics.Dl_kept, h]

open Lean in
/-- `fact% h n` is assertion number `n` of numerics.py, counting from 0. -/
macro "fact% " h:ident n:num : term => do
  let mut t : Term := h
  for _ in [0:n.getNat] do t ← `(And.right $t)
  `(And.left $t)

lemma den_pos : 0 < Numerics.den := by norm_num [Numerics.den]
lemma num_eq : Numerics.num = deformation * Numerics.den := by rw [← n_dm, Numerics.dm, div_mul_cancel₀ _ den_pos.ne']
lemma hi_eq (s t u v : Fin 3) : Numerics.hi s t u v = Numerics.hd * hh s t u v := by
  have p : 0 < 2 + deformation ^ 2 := by positivity
  simp only [hh, vv, mul_mul_mul_comm (pairState _ s t), Fin.sum_univ_five, Matrix.cons_val, ← mul_inv, Real.mul_self_sqrt p.le, Real.mul_self_sqrt zero_le_two]
  --> ⊢ Numerics.hi ↑s ↑t ↑u ↑v = Numerics.hd * (pairState 0 s t * 1 * (pairState 0 u v * 1) + pairState 1 s t * pairState 1 u v * 2⁻¹ + pairState 2 s t * pairState 2 u v * (2 + deformation ^ 2)⁻¹ + pairState 3 s t * pairState 3 u v * 2⁻¹ + pairState 4 s t * 1 * (pairState 4 u v * 1))
  fin_cases s <;> fin_cases t <;> simp [pairState] <;> fin_cases u <;> fin_cases v <;> simp [Numerics.hi, Numerics.hd, num_eq] <;> field_simp
lemma Ai_eq (s : Fin 3) (a b : Fin 2) : Numerics.Ai s a b = Am s a b * |Am s a b| * (Numerics.num + Numerics.den) := by
  have := dpos
  --> this : 0 < deformation
  fin_cases s <;> fin_cases a <;> fin_cases b <;> simp [Numerics.Ai, Am, abs_of_pos pp_pos, abs_of_pos qq_pos, ← sq, pp_sq, qq_sq, num_eq] <;> field_simp <;> ring
lemma signed_sq {x y : ℝ} (h : x * |x| = y * |y|) : x = y := by
  have a : |x| = |y| := by simpa only [abs_mul, abs_abs, mul_self_inj (abs_nonneg x) (abs_nonneg y)] using congrArg abs h
  by_cases z : y = 0
  --> z : y = 0
  · simpa [z] using a
  --> z : ¬y = 0
  · exact mul_right_cancel₀ (abs_ne_zero.2 z) (a ▸ h)

variable (h : Facts)
@[reducible] def frame : Frame where
  nb := nb; ne _ := 3; dd := dd; nn := nn; pv := pv; C := Numerics.C; d := wt; ρ0 := Numerics.rho0
  nb0 := (fact% h 8).1; ne0 := by norm_num
  dd0 := (fact% h 8).2.1; nn0 := (fact% h 8).2.2.1; pv0 := (fact% h 8).2.2.2; hpv := fact% h 9
  ρpos := (fact% h 14).2.1; lower b hb i hi := ((fact% h 15) b hb i hi).1
  C0 s a b := by
    --> ⊢ Numerics.C 0 0 ↑s ↑a ↑b = Am s a b
    obtain ⟨n0, d0, -, p0⟩ := fact% h 8
    --> n0 : 0 < nb;  d0 : dd 0 = 2;  p0 : pv 0 0 = 0
    obtain ⟨-, v, w⟩ := (fact% h 10) 0 n0
    --> v : ∀ e < 3, 0 < vi 0 e;  w : ∀ m < dd 0, 0 < wi 0 m
    have v := v 0 (by norm_num); have wa := w a (by omega); have wb := w b (by omega)
    --> v : 0 < vi 0 0;  wa : 0 < wi 0 ↑a;  wb : 0 < wi 0 ↑b
    have e := (fact% h 11) s s.2 a a.2 b b.2
    --> e : ci 0 0 ↑s ↑a ↑b * |ci 0 0 ↑s ↑a ↑b| * wi 0 ↑b * (Numerics.num + Numerics.den) = Numerics.Ai ↑s ↑a ↑b * wi 0 ↑a * vi 0 0
    have p : 0 < Numerics.num + Numerics.den := by have := dpos; have := den_pos; rw [num_eq]; /-> this✝ : 0 < deformation;  this : 0 < Numerics.den  ⊢ 0 < deformation * Numerics.den + Numerics.den -/ positivity
    rw [Ai_eq] at e
    --> e : … = Am s a b * |Am s a b| * (Numerics.num + Numerics.den) * wi 0 ↑a * vi 0 0
    apply signed_sq
    --> ⊢ Numerics.C 0 0 ↑s ↑a ↑b * |Numerics.C 0 0 ↑s ↑a ↑b| = Am s a b * |Am s a b|
    simp only [Numerics.C, p0, abs_div, abs_mul, abs_of_nonneg (Real.sqrt_nonneg _)]
    --> ⊢ ci 0 0 ↑s ↑a ↑b * √(wi 0 ↑b) / √(wi 0 ↑a) / √(vi 0 0) * (|ci 0 0 ↑s ↑a ↑b| * √(wi 0 ↑b) / √(wi 0 ↑a) / √(vi 0 0)) = Am s a b * |Am s a b|
    field_simp; rw [Real.sq_sqrt v.le, Real.sq_sqrt wa.le, Real.sq_sqrt wb.le]
    --> ⊢ ci 0 0 ↑s ↑a ↑b * wi 0 ↑b * |ci 0 0 ↑s ↑a ↑b| = wi 0 ↑a * vi 0 0 * Am s a b * |Am s a b|
    exact mul_right_cancel₀ p.ne' (by linarith)
  hC b hb e he f hf k hk l hl := by
    --> ⊢ ∑ s ∈ range 3, ∑ m ∈ range (dd b), Numerics.C b e s k m * Numerics.C b f s l m = if e = f ∧ k = l then 1 else 0
    obtain ⟨-, v, w⟩ := (fact% h 10) b hb
    --> v : ∀ e < 3, 0 < vi b e;  w : ∀ m < dd b, 0 < wi b m
    trans (∑ s ∈ range 3, ∑ m ∈ range (dd b), ci b e s k m * ci b f s l m * wi b m) / (√(wi (pv b e) k) * √(wi (pv b f) l) * (√(vi b e) * √(vi b f)))
    --> ⊢ … = (∑ s ∈ range 3, ∑ m ∈ range (dd b), ci b e s k m * ci b f s l m * wi b m) / (√(wi (pv b e) k) * √(wi (pv b f) l) * (√(vi b e) * √(vi b f)))
    · simp only [sum_div]; refine rcongr fun s _ => rcongr fun m hm => ?_
      --> s : ℕ;  x✝ : s < 3;  m : ℕ;  hm : m < dd b
      --> ⊢ Numerics.C b e s k m * Numerics.C b f s l m = ci b e s k m * ci b f s l m * wi b m / (√(wi (pv b e) k) * √(wi (pv b f) l) * (√(vi b e) * √(vi b f)))
      conv_rhs => rw [← Real.mul_self_sqrt (w m hm).le]
      --> ⊢ … = ci b e s k m * ci b f s l m * (√(wi b m) * √(wi b m)) / …
      unfold Numerics.C; /-> ⊢ ci b e s k m * √(wi b m) / √(wi (pv b e) k) / √(vi b e) * (ci b f s l m * √(wi b m) / √(wi (pv b f) l) / √(vi b f)) = … -/ ring
    --> ⊢ (∑ s ∈ range 3, ∑ m ∈ range (dd b), ci b e s k m * ci b f s l m * wi b m) / (√(wi (pv b e) k) * √(wi (pv b f) l) * (√(vi b e) * √(vi b f))) = if e = f ∧ k = l then 1 else 0
    rw [(fact% h 12) b hb e he f hf k hk l hl]; split_ifs with c
    --> c : e = f ∧ k = l
    --> ⊢ wi (pv b e) k * vi b e / (√(wi (pv b e) k) * √(wi (pv b f) l) * (√(vi b e) * √(vi b f))) = 1
    · have p := ((fact% h 10) _ ((fact% h 9) b hb e he).1).2.2 k hk
      --> p : 0 < wi (pv b e) k
      rw [← c.1, ← c.2, Real.mul_self_sqrt p.le, Real.mul_self_sqrt (v e he).le, div_self (mul_pos p (v e he)).ne']
    --> c : ¬(e = f ∧ k = l)  ⊢ 0 / (√(wi (pv b e) k) * √(wi (pv b f) l) * (√(vi b e) * √(vi b f))) = 0
    · exact zero_div _

lemma closure (b) (hb : b < nb) (n0 : nn b ≠ 0) (f) (hf : f < 3) (e) (he : e < 3) (k) (hk : k < dd (pv (pv b f) e)) (m) (hm : m < dd b) (s t : Fin 3) :
    ∑ u : Fin 3, ∑ v : Fin 3, hh s t u v * (frame h).CC b f e u v k m =
      (frame h).via (pv (pv b f) e) b fun f' e' => Numerics.H b f' e' f e * (frame h).CC b f' e' s t k m := by
  have c : ∀ f < 3, ∀ e s t, (frame h).CC b f e s t k m = cc b f e s t k m * (√(wi b m) / √(wi (pv (pv b f) e) k) / (√(vi b f) * √(vi (pv b f) e))) := by
    intro f hf e s t; rw [cc, sum_mul]; refine rcongr fun l hl => ?_
    --> hf✝ : f✝ < 3;  he : e✝ < 3;  hk : k < dd (pv (pv b f✝) e✝);  s t l : ℕ
    --> hl : l < (frame h).dd ((frame h).pv b f)
    --> ⊢ (frame h).C b f t l m * (frame h).C ((frame h).pv b f) e s k l = ci b f t l m * ci (pv b f) e s k l * …
    have := ((fact% h 10) _ ((fact% h 9) b hb f hf).1).2.2 l hl
    --> this : 0 < wi (pv b f) l
    simp only [Numerics.C]; /-> ⊢ ci b f t l m * √(wi b m) / √(wi (pv b f) l) / √(vi b f) * (ci (pv b f) e s k l * √(wi (pv b f) l) / √(wi (pv (pv b f) e) k) / √(vi (pv b f) e)) = … -/ field_simp
  have key := ((fact% h 13) b hb f hf e he k hk m hm s s.2 t t.2).resolve_left n0
  --> key : fd b * ∑ u ∈ range 3, ∑ v ∈ range 3, Numerics.hi (↑s) (↑t) u v * cc b f e u v k m = Numerics.hd * ∑ g ∈ range 3, ∑ h ∈ range 3, if pv (pv b g) h = pv (pv b f) e then fi b g h f e * cc b g h (↑s) (↑t) k m else 0
  obtain ⟨f0, v, -⟩ := (fact% h 10) b hb
  --> f0 : 0 < fd b;  v : ∀ e < 3, 0 < vi b e
  have h0 : 0 < Numerics.hd := by have := den_pos; unfold Numerics.hd; /-> this : 0 < Numerics.den  ⊢ 0 < 2 * (2 * Numerics.den ^ 2 + Numerics.num ^ 2) -/ positivity
  have key := congrArg (· * (√(wi b m) / √(wi (pv (pv b f) e) k) / (√(vi b f) * √(vi (pv b f) e)) / fd b / Numerics.hd)) key
  --> key : (fd b * …) * (√(wi b m) / √(wi (pv (pv b f) e) k) / (√(vi b f) * √(vi (pv b f) e)) / fd b / Numerics.hd) = (Numerics.hd * …) * (√(wi b m) / √(wi (pv (pv b f) e) k) / (√(vi b f) * √(vi (pv b f) e)) / fd b / Numerics.hd)
  simp only [mul_sum, sum_mul] at key
  --> key : ∑ x ∈ range 3, ∑ i ∈ range 3, fd b * (Numerics.hi (↑s) (↑t) x i * cc b f e x i k m) * … = ∑ x ∈ range 3, ∑ i ∈ range 3, (Numerics.hd * if pv (pv b x) i = pv (pv b f) e then fi b x i f e * cc b x i (↑s) (↑t) k m else 0) * …
  refine Eq.trans ?_ (key.trans (rcongr fun f' hf' => rcongr fun e' he' => ?_))
  --> ⊢ … = ∑ x ∈ range 3, ∑ i ∈ range 3, fd b * (Numerics.hi (↑s) (↑t) x i * cc b f e x i k m) * (√(wi b m) / √(wi (pv (pv b f) e) k) / (√(vi b f) * √(vi (pv b f) e)) / fd b / Numerics.hd)
  · simp only [sum_range, c f hf, hi_eq]; /-> ⊢ ∑ x, ∑ x_1, hh s t x x_1 * (cc b f e (↑x) (↑x_1) k m * (√(wi b m) / √(wi (pv (pv b f) e) k) / (√(vi b f) * √(vi (pv b f) e)))) = ∑ x, ∑ x_1, fd b * (Numerics.hd * hh s t x x_1 * cc b f e (↑x) (↑x_1) k m) * … -/ exact sum_congr rfl fun _ _ => sum_congr rfl fun _ _ => by field_simp
  --> f' : ℕ;  hf' : f' < 3;  e' : ℕ;  he' : e' < 3
  --> ⊢ (Numerics.hd * if pv (pv b f') e' = pv (pv b f) e then fi b f' e' f e * cc b f' e' (↑s) (↑t) k m else 0) * (√(wi b m) / √(wi (pv (pv b f) e) k) / (√(vi b f) * √(vi (pv b f) e)) / fd b / Numerics.hd) = if (frame h).pv ((frame h).pv b f') e' = pv (pv b f) e then (fun f' e' => …) f' e' else 0
  have := v f' hf'; have := ((fact% h 10) _ ((fact% h 9) b hb f' hf').1).2.1 e' he'
  --> this✝ : 0 < vi b f';  this : 0 < vi (pv b f') e'
  dsimp only; split_ifs with z
  --> z : pv (pv b f') e' = pv (pv b f) e
  --> ⊢ Numerics.hd * (fi b f' e' f e * cc b f' e' (↑s) (↑t) k m) * … = …
  · rw [c f' hf', z, Numerics.H]; /-> ⊢ … = fi b f' e' f e / fd b * (√(vi b f') * √(vi (pv b f') e')) / (√(vi b f) * √(vi (pv b f) e)) * (cc b f' e' (↑s) (↑t) k m * (√(wi b m) / √(wi (pv (pv b f) e) k) / (√(vi b f') * √(vi (pv b f') e')))) -/ field_simp
  --> z : ¬pv (pv b f') e' = pv (pv b f) e  ⊢ Numerics.hd * 0 * … = 0
  · simp

lemma Mc_Nc {b e i j} (h : Facts) (hb : b < nb) (hj : j < nn b) (he : e < 3) (hi : i < nn (pv b e)) :
    Mc (Eline b e j) i = M b e i j ∧ Nc (Eline b e j) i = N b e i j := (fact% h 17) b hb j hj e he i hi
lemma MM_le {b f j} (hb : b < nb) (hj : j < nn b) (hf : f < 3) (e i) : |(frame h).mul M M b f e i j - MM b f e i j| ≤ Numerics.eMM b f e i j := by
  rw [MM_raw, Numerics.MM_raw, Numerics.eMM, Frame.mul, rcongr fun k hk => congrArg _ (Mc_Nc h hb hj hf hk).1.symm]; /-> ⊢ |∑ i_1 ∈ range (nn (pv b f)), M ((frame h).pv b f) e i i_1 * Mc (Eline b f j) i_1 - Numerics.MrMc (Eline (pv b f) e i) (Eline b f j) (nn (pv b f)) (Numerics.reach b f e i j)| ≤ Numerics.MrMc_err (Eline (pv b f) e i) (Eline b f j) (nn (pv b f)) (Numerics.reach b f e i j) -/ exact MrMc_le _ _ _ _
lemma D_eq (b) : (frame h).defect M b = D b := by
  have : ∀ i j, j ≤ i → Numerics.Dl b i j = (frame h).defect M b i j := fun i j l => by
    --> i j : ℕ;  l : j ≤ i  ⊢ Numerics.Dl b i j = (frame h).defect M b i j
    rw [Dl_raw, Numerics.Dl_raw, if_neg l.not_gt]; /-> ⊢ (Numerics.one i j - ∑ c ∈ range nb, ∑ f ∈ range 3, if pv c f = b then Numerics.MrMr (Eline c f i) (Eline c f j) (nn c) else 0) = (frame h).defect M b i j -/ simp only [MrMr_eq, Frame.defect, Frame.out, Numerics.one, M]
  ext i j; rw [D, this _ _ min_le_max]
  --> i j : ℕ  ⊢ (frame h).defect M b i j = (frame h).defect M b (max i j) (min i j)
  rcases le_total j i with l | l
  --> l : j ≤ i
  · rw [max_eq_left l, min_eq_right l]
  --> l : i ≤ j
  · rw [max_eq_right l, min_eq_left l]; /-> ⊢ (frame h).defect M b i j = (frame h).defect M b j i -/ simp only [Frame.defect, eq_comm (a := i), mul_comm]
lemma by_fours {P : ℕ → Prop} (p : ∀ u < Numerics.nq, ∀ v < 4, P (4 * u + v)) (b) (hb : b < nb) : P b := by
  unfold nb at hb; /-> hb : b < 4 * Numerics.nq -/ simpa only [Nat.div_add_mod] using p (b / 4) (by omega) (b % 4) (by omega)
lemma D_psd (b) (hb : b < nb) : psd (nn b) ((frame h).defect M b) ∧ psd (nn b) fun i j => (if i = j then lk b i else 0) - (frame h).defect M b i j := by
  rw [D_eq]
  --> ⊢ psd (nn b) (D b) ∧ psd (nn b) fun i j => (if i = j then lk b i else 0) - D b i j
  obtain rfl | p := by_fours (P := fun b => b = 0 ∨ psd (nn b) (D b) ∧ psd (nn b) fun i j => (if i = j then lk b i else 0) - D b i j) (fact% h 19) b hb
  --> hb : 0 < nb  ⊢ psd (nn 0) (D 0) ∧ psd (nn 0) fun i j => (if i = j then lk 0 i else 0) - D 0 i j
  · simp [psd, (fact% h 8).2.2.1, fact% h 18, lk]
  --> p : psd (nn b) (D b) ∧ psd (nn b) fun i j => (if i = j then lk b i else 0) - D b i j
  · exact p

def xs (k : Fin 4) : (Fin na → ℝ) →ₗ[ℝ] Vec := Fintype.linearCombination ℝ fun a : Fin na => Numerics.vx a k
lemma qf_fold (n) (Q : Mat) (s : ∀ p q, Q p q = Q q p) (v) : qf n (fun p q => if p < q then 0 else Q p q * Nat.cast (if p = q then 1 else 2)) v = qf n Q v := by
  refine mul_left_cancel₀ two_ne_zero ?_
  --> ⊢ 2 * qf n (fun p q => if p < q then 0 else Q p q * ↑(if p = q then 1 else 2)) v = 2 * qf n Q v
  rw [two_mul, qf]; nth_rw 1 [sum_comm]
  --> ⊢ ∑ y ∈ range n, ∑ x ∈ range n, (v x * if x < y then 0 else Q x y * ↑(if x = y then 1 else 2)) * v y + ∑ i ∈ range n, ∑ j ∈ range n, (v i * if i < j then 0 else Q i j * ↑(if i = j then 1 else 2)) * v j = 2 * qf n Q v
  simp only [qf, ← sum_add_distrib, mul_sum]; refine rcongr fun p _ => rcongr fun q _ => ?_
  --> p : ℕ;  x✝¹ : p < n;  q : ℕ;  x✝ : q < n
  --> ⊢ (v q * if q < p then 0 else Q q p * ↑(if q = p then 1 else 2)) * v p + (v p * if p < q then 0 else Q p q * ↑(if p = q then 1 else 2)) * v q = 2 * (v p * Q p q * v q)
  rw [s q p]; /-> ⊢ (v q * if q < p then 0 else Q p q * ↑(if q = p then 1 else 2)) * v p + … = 2 * (v p * Q p q * v q) -/ split_ifs <;> first | omega | (push_cast; ring)
lemma lyapunov (b) (hb : b < nb) (b0 : b ≠ 0) (v : ℕ → ℝ) : ∃ s ≥ 0, (∀ c, ∑ k, (frame h).pair b v v (xs k c) (xs k c) ≤ s * ∑ i, c i ^ 2) ∧
    s + kappa * (∑ e ∈ range 3, (frame h).wn (pv b e) fun i => ∑ j ∈ range (nn b), M b e i j * v j) ≤ (frame h).wn b v := by
  obtain ⟨y, hy⟩ : ∃ y : ℕ → ℝ, ∀ c, ∑ i ∈ range (nn b), Numerics.X b c i * v i = y c := ⟨_, fun _ => rfl⟩
  refine ⟨1.001 * ∑ c ∈ range (nc b), y c ^ 2, by positivity, fun c => ?_, ?_⟩
  --> c : Fin na → ℝ
  --> ⊢ ∑ k, (frame h).pair b v v ((xs k) c) ((xs k) c) ≤ (1.001 * ∑ c ∈ range (nc b), y c ^ 2) * ∑ i, c i ^ 2
  · obtain ⟨c, rfl⟩ : ∃ d : ℕ → ℝ, c = fun a : Fin na => d a := ⟨fun a => if l : a < na then c ⟨a, l⟩ else 0, by simp⟩
    --> ⊢ ∑ k, (frame h).pair b v v ((xs k) fun a => c ↑a) ((xs k) fun a => c ↑a) ≤ … * ∑ i, (fun a => c ↑a) i ^ 2
    have p := qf_psd ((fact% h 20) b hb) fun p => y (p / na) * c (p % na)
    --> p : 0 ≤ qf (nc b * na) (fun p q => (if p = q then 1.001 else 0) - ∑ k ∈ range 4, ∑ m ∈ range (dd b), mix b p k m * mix b q k m) fun p => y (p / na) * c (p % na)
    have e : ∀ (k : Fin 4) m, (frame h).dt b v (xs k fun a => c a) m = ∑ p ∈ range (nc b * na), mix b p k m * (y (p / na) * c (p % na)) := fun k m => by
      --> k : Fin 4;  m : ℕ
      --> ⊢ (frame h).dt b v ((xs k) fun a => c ↑a) m = ∑ p ∈ range (nc b * na), mix b p (↑k) m * (y (p / na) * c (p % na))
      have := sum_dm (nc b) na fun d a => mix b (d * na + a) k m * (y d * c a)
      --> this : ∑ p ∈ range (nc b * na), mix b (p / na * na + p % na) (↑k) m * (y (p / na) * c (p % na)) = ∑ s ∈ range (nc b), ∑ j ∈ range na, mix b (s * na + j) (↑k) m * (y s * c j)
      simp only [Nat.div_add_mod'] at this; rw [this]
      --> this : ∑ x ∈ range (nc b * na), mix b x (↑k) m * (y (x / na) * c (x % na)) = …
      --> ⊢ … = ∑ s ∈ range (nc b), ∑ j ∈ range na, mix b (s * na + j) (↑k) m * (y s * c j)
      simp only [Frame.dt, xs, Fintype.linearCombination_apply, Finset.sum_apply, Pi.smul_apply, smul_eq_mul, Numerics.vx, ← hy, sum_range (n := na), mul_sum, sum_mul, fin_in]
      --> ⊢ ∑ x ∈ range (nn b), ∑ x_1 ∈ range (nc b), ∑ i, c ↑i * (mix b (x_1 * na + ↑i) (↑k) m * Numerics.X b x_1 x) * v x = ∑ x ∈ range (nc b), ∑ i ∈ range (nn b), ∑ s, mix b (x * na + ↑s) (↑k) m * (Numerics.X b x i * v i * c ↑s)
      rw [sum_comm]; /-> ⊢ ∑ y ∈ range (nc b), ∑ x ∈ range (nn b), ∑ i, c ↑i * (mix b (y * na + ↑i) (↑k) m * Numerics.X b y x) * v x = … -/ exact rcongr fun _ _ => rcongr fun _ _ => sum_congr rfl fun _ _ => by ring
    simp only [qf_sub, qf_diag, qf_sum, qf_outer] at p
    --> p : 0 ≤ ∑ i ∈ range (nc b * na), 1.001 * (y (i / na) * c (i % na)) ^ 2 - ∑ x ∈ range 4, ∑ x_1 ∈ range (dd b), (∑ i ∈ range (nc b * na), mix b i x x_1 * (y (i / na) * c (i % na))) * ∑ i ∈ range (nc b * na), mix b i x x_1 * (y (i / na) * c (i % na))
    rw [sum_dm (nc b) na fun d a => 1.001 * (y d * c a) ^ 2] at p
    --> p : 0 ≤ ∑ s ∈ range (nc b), ∑ j ∈ range na, 1.001 * (y s * c j) ^ 2 - …
    simp only [mul_pow, ← mul_sum, ← sum_mul, sum_range (n := 4), sum_range (n := na), ← e] at p
    --> p : 0 ≤ 1.001 * ((∑ i ∈ range (nc b), y i ^ 2) * ∑ i, c ↑i ^ 2) - ∑ x, ∑ x_1 ∈ range (dd b), (frame h).dt b v ((xs x) fun a => c ↑a) x_1 * (frame h).dt b v ((xs x) fun a => c ↑a) x_1
    simp only [Frame.pair]; /-> ⊢ ∑ k, ∑ m ∈ range (dd b), (frame h).dt b v ((xs k) fun a => c ↑a) m * (frame h).dt b v ((xs k) fun a => c ↑a) m ≤ … * ∑ x, c ↑x ^ 2 -/ linarith
  --> ⊢ (1.001 * ∑ c ∈ range (nc b), y c ^ 2 + …) ≤ (frame h).wn b v
  have p := qf_psd ((by_fours (P := fun b => b = 0 ∨ psd (nn b) fun p q => if p < q then 0 else Numerics.Lyap b p q * Nat.cast (if p = q then 1 else 2))
    (fact% h 21) b hb).resolve_left b0) v
  --> p : 0 ≤ qf (nn b) (fun p q => if p < q then 0 else Numerics.Lyap b p q * ↑(if p = q then 1 else 2)) v
  rw [qf_fold _ _ fun p q => by by_cases z : p = q; rw [z]; simp only [Numerics.Lyap, AcAc_eq, z, Ne.symm z, if_false, mul_comm]] at p
  --> p : 0 ≤ qf (nn b) (Numerics.Lyap b) v
  unfold Numerics.Lyap at p
  --> p : 0 ≤ qf (nn b) (fun p q => (if p = q then (1 - 10001 * kappa * Numerics.Aoff b) * wt b p else 0) - 1.001 * ∑ c ∈ range (nc b), Numerics.X b c p * Numerics.X b c q - 1.0001 * kappa * ∑ e ∈ range 3, sw b p * sw b q * Numerics.AcAc (Eline b e p) (Eline b e q) (nn (pv b e))) v
  have ac : ∀ (x y : ℝ) r s n, x * y * Numerics.AcAc r s n = ∑ j ∈ range n, x * Ac r j * (y * Ac s j) := fun x y r s n => by
    --> hy : ∀ (c : ℕ), ∑ i ∈ range (nn b), Numerics.X b c i * v i = y✝ c;  x y : ℝ;  r s n : ℕ
    --> ⊢ x * y * Numerics.AcAc r s n = ∑ j ∈ range n, x * Ac r j * (y * Ac s j)
    rw [AcAc_eq, mul_sum]; /-> ⊢ ∑ i ∈ range n, x * y * (Ac r i * Ac s i) = ∑ j ∈ range n, x * Ac r j * (y * Ac s j) -/ exact rcongr fun _ _ => by ring
  simp only [ac] at p
  --> p : 0 ≤ qf (nn b) (fun p q => … - 1.0001 * kappa * ∑ x ∈ range 3, ∑ j ∈ range (nn (pv b x)), sw b p * Ac (Eline b x p) j * (sw b q * Ac (Eline b x q) j)) v
  simp only [qf_sub, qf_diag, qf_smul, qf_sum, qf_outer, hy, ← sq] at p
  --> p : 0 ≤ ∑ i ∈ range (nn b), … * wt b i * v i ^ 2 - 1.001 * ∑ x ∈ range (nc b), y x ^ 2 - 1.0001 * kappa * ∑ x ∈ range 3, ∑ x_1 ∈ range (nn (pv b x)), (∑ i ∈ range (nn b), sw b i * Ac (Eline b x i) x_1 * v i) ^ 2
  have w0 : ∀ b < nb, ∀ i < nn b, sw b i ≠ 0 := fun b hb i hi z => by simpa [wt, z] using (frame h).d0 b hb i hi
  have q : (∑ e ∈ range 3, (frame h).wn (pv b e) fun i => ∑ j ∈ range (nn b), M b e i j * v j) ≤
      1.0001 * ∑ e ∈ range 3, ∑ i ∈ range (nn (pv b e)), (∑ j ∈ range (nn b), sw b j * Ac (Eline b e j) i * v j) ^ 2 + 10001 * (frame h).wn b v * Numerics.Aoff b := by
    rw [Numerics.Aoff, mul_sum, mul_sum, ← sum_add_distrib]; refine rle fun e he => ?_
    --> e : ℕ;  he : e < 3
    --> ⊢ ((frame h).wn (pv b e) …) ≤ 1.0001 * … + 10001 * (frame h).wn b v * ∑ j ∈ range (nn b), (∑ i ∈ range (nn (pv b e)), wt (pv b e) i * (M b e i j - Ac (Eline b e j) i * sw b j / sw (pv b e) i) ^ 2) / wt b j
    simp only [sum_div]; rw [sum_comm, mul_sum, mul_sum, ← sum_add_distrib]; refine rle fun i hi => ?_
    --> i : ℕ;  hi : i < (frame h).nn (pv b e)
    --> ⊢ (frame h).d (pv b e) i * (fun i => ∑ j ∈ range (nn b), M b e i j * v j) i ^ 2 ≤ 1.0001 * … + 10001 * (frame h).wn b v * ∑ x ∈ range (nn b), wt (pv b e) i * (M b e i x - Ac (Eline b e x) i * sw b x / sw (pv b e) i) ^ 2 / wt b x
    have z := w0 _ ((fact% h 9) b hb e he).1 i hi
    --> z : sw (pv b e) i ≠ 0
    have cs := sum_mul_sq_le_sq_mul_sq (range (nn b)) (fun j => sw b j * v j) fun j => sw (pv b e) i * (M b e i j - Ac (Eline b e j) i * sw b j / sw (pv b e) i) / sw b j
    --> cs : (∑ i_1 ∈ range (nn b), sw b i_1 * v i_1 * (sw (pv b e) i * (M b e i i_1 - Ac (Eline b e i_1) i * sw b i_1 / sw (pv b e) i) / sw b i_1)) ^ 2 ≤ (∑ i ∈ range (nn b), (sw b i * v i) ^ 2) * ∑ i_1 ∈ range (nn b), (sw (pv b e) i * (M b e i i_1 - Ac (Eline b e i_1) i * sw b i_1 / sw (pv b e) i) / sw b i_1) ^ 2
    rw [rcongr (g := fun j => sw (pv b e) i * (M b e i j * v j) - sw b j * Ac (Eline b e j) i * v j) fun j hj => by have := w0 b hb j hj; /-> j : ℕ;  hj : j < nn b;  this : sw b j ≠ 0  ⊢ sw b j * v j * (sw (pv b e) i * (M b e i j - Ac (Eline b e j) i * sw b j / sw (pv b e) i) / sw b j) = sw (pv b e) i * (M b e i j * v j) - sw b j * Ac (Eline b e j) i * v j -/ field_simp,
      sum_sub_distrib, ← mul_sum] at cs
    --> cs : (sw (pv b e) i * ∑ i_1 ∈ range (nn b), M b e i i_1 * v i_1 - ∑ x ∈ range (nn b), sw b x * Ac (Eline b e x) i * v x) ^ 2 ≤ …
    simp only [mul_pow, div_pow, Frame.wn, wt] at cs ⊢
    --> cs : … ≤ (∑ x ∈ range (nn b), sw b x ^ 2 * v x ^ 2) * ∑ x ∈ range (nn b), sw (pv b e) i ^ 2 * (M b e i x - Ac (Eline b e x) i * sw b x / sw (pv b e) i) ^ 2 / sw b x ^ 2
    --> ⊢ sw (pv b e) i ^ 2 * (∑ j ∈ range (nn b), M b e i j * v j) ^ 2 ≤ … + (10001 * ∑ i ∈ range (nn b), sw b i ^ 2 * v i ^ 2) * ∑ x ∈ range (nn b), sw (pv b e) i ^ 2 * … / sw b x ^ 2
    generalize ∑ j ∈ range (nn b), M b e i j * v j = A at *
    --> A : ℝ;  cs : (sw (pv b e) i * A - …) ^ 2 ≤ …  ⊢ sw (pv b e) i ^ 2 * A ^ 2 ≤ …
    generalize ∑ j ∈ range (nn b), sw b j * Ac (Eline b e j) i * v j = B at *
    --> B : ℝ;  cs : (sw (pv b e) i * A - B) ^ 2 ≤ …  ⊢ sw (pv b e) i ^ 2 * A ^ 2 ≤ 1.0001 * B ^ 2 + …
    linear_combination 10001 * cs + sq_nonneg (B / 100 - 100 * (sw (pv b e) i * A - B))
  have q := mul_le_mul_of_nonneg_left q (fact% h 14).1.le
  --> q : (kappa * ∑ e ∈ range 3, …) ≤ kappa * (… + …)
  rw [show ∀ c : ℝ, ∑ i ∈ range (nn b), c * wt b i * v i ^ 2 = c * (frame h).wn b v from fun c => by simp only [Frame.wn, mul_sum, mul_assoc]] at p
  --> p : 0 ≤ … * (frame h).wn b v - 1.001 * ∑ x ∈ range (nc b), y x ^ 2 - …
  linarith

def magnon : Tail Vec na := (frame h).tail M N xs kappa (by obtain ⟨-, -, -, -, -, -, a, b, -⟩ := fact% h 26; exact a.trans_lt b) (fact% h 16).1 (fact% h 16).2
  (fun b hb e he j hj => ((fact% h 25) b hb j hj e he).imp_right And.right) (fun b hb => (D_psd h b hb).1) (lyapunov h)
lemma m_g : (magnon h).g = (frame h).g := rfl
lemma m_M : (magnon h).M = (frame h).act M := rfl
lemma m_N : (magnon h).N = (frame h).act N := rfl
lemma m_κ : (magnon h).κ = kappa := rfl
lemma m_x : (magnon h).x = xs := rfl
lemma m_Bd : (magnon h).Bd = (frame h).Bd := rfl
attribute [irreducible] magnon

/-- The exact residual, its rounded value, their difference, and the part of the rounded one along the tail. -/
def Zx : ℕ → Ten := fun b f e i j => ((frame h).via (pv (pv b f) e) b fun f' e' => Numerics.H b f e f' e' * (frame h).mul M M b f' e' i j)
  + (frame h).mul M N b f e i j - (frame h).mul N M b f e i j
def Zq : ℕ → Ten := fun b f e i j => Zr (Wline b f e i) j
def Zd : ℕ → Ten := fun b f e i j => Zx h b f e i j - Zq b f e i j
def Ux : Ten := fun a e i k => (frame h).out a fun b f => ∑ j ∈ range (nn b), Zq b f e i j * M b f k j
lemma near_sum {n} {f g e : ℕ → ℝ} (p : ∀ i < n, |f i - g i| ≤ e i) : |∑ i ∈ range n, f i - ∑ i ∈ range n, g i| ≤ ∑ i ∈ range n, e i := by
  rw [← sum_sub_distrib]; exact (abs_sum_le_sum_abs _ _).trans (rle p)
lemma near_ite {c : Prop} [Decidable c] {x y e : ℝ} (p : |x - y| ≤ e) : |(if c then x else 0) - if c then y else 0| ≤ if c then e else 0 := by
  split_ifs <;> simp [p]
lemma Z_le {b f j} (hb : b < nb) (hj : j < nn b) (hf : f < 3) (e i) : |Zx h b f e i j - Z b f e i j| ≤ Numerics.eZ b f e i j := by
  have t : ∀ {a b c a' b' c' x y z : ℝ}, |a - a'| ≤ x → |b - b'| ≤ y → |c - c'| ≤ z → |a + b - c - (a' + b' - c')| ≤ x + y + z := by
    simp only [abs_le]; intros; /-> a✝³ b✝ c✝ a'✝ b'✝ c'✝ x✝ y✝ z✝ : ℝ;  a✝² : -x✝ ≤ a✝³ - a'✝ ∧ a✝³ - a'✝ ≤ x✝;  a✝¹ : -y✝ ≤ b✝ - b'✝ ∧ b✝ - b'✝ ≤ y✝;  a✝ : -z✝ ≤ c✝ - c'✝ ∧ c✝ - c'✝ ≤ z✝  ⊢ -(x✝ + y✝ + z✝) ≤ a✝³ + b✝ - c✝ - (a'✝ + b'✝ - c'✝) ∧ a✝³ + b✝ - c✝ - (a'✝ + b'✝ - c'✝) ≤ x✝ + y✝ + z✝ -/ constructor <;> linarith
  have m : ∀ {H G P Q x : ℝ}, |P - Q| ≤ x → |H * P - G * Q| ≤ |H| * x + |H - G| * |Q| := fun {H G P Q x} p => by
    --> H G P Q x : ℝ;  p : |P - Q| ≤ x  ⊢ |H * P - G * Q| ≤ |H| * x + |H - G| * |Q|
    grw [← p, ← abs_mul, ← abs_mul, ← abs_add_le]; /-> ⊢ |H * P - G * Q| ≤ |H * (P - Q) + (H - G) * Q| -/ exact le_of_eq (by congr 1; /-> ⊢ H * P - G * Q = H * (P - Q) + (H - G) * Q -/ ring)
  rw [Z_raw, Numerics.Z_raw, Numerics.eZ, Numerics.HMM, Zx, Frame.via]
  refine t (near_sum fun g hg => near_sum fun k _ => near_ite (m (MM_le h hb hj hg k i))) ?_ ?_
  --> ⊢ |(frame h).mul M N b f e i j - Numerics.MrNc (Eline (pv b f) e i) (Eline b f j) (nn (pv b f)) (Numerics.reach b f e i j)| ≤ Numerics.MrNc_err (Eline (pv b f) e i) (Eline b f j) (nn (pv b f)) (Numerics.reach b f e i j)
  · rw [Frame.mul, rcongr fun k hk => congrArg _ (Mc_Nc h hb hj hf hk).2.symm]; /-> ⊢ |∑ i_1 ∈ range (nn (pv b f)), M ((frame h).pv b f) e i i_1 * Nc (Eline b f j) i_1 - …| ≤ … -/ exact MrNc_le _ _ _ _
  --> ⊢ |(frame h).mul N M b f e i j - Numerics.NrMc (Eline (pv b f) e i) (Eline b f j) (nn (pv b f)) (Numerics.reach b f e i j)| ≤ Numerics.NrMc_err (Eline (pv b f) e i) (Eline b f j) (nn (pv b f)) (Numerics.reach b f e i j)
  · rw [Frame.mul, rcongr fun k hk => congrArg _ (Mc_Nc h hb hj hf hk).1.symm]; /-> ⊢ |∑ i_1 ∈ range (nn (pv b f)), N ((frame h).pv b f) e i i_1 * Mc (Eline b f j) i_1 - …| ≤ … -/ exact NrMc_le _ _ _ _
lemma U_le (b e i j) : |Ux h b e i j - U b e i j| ≤ Numerics.eU b e i j := by
  rw [Ux, Frame.out, U, Numerics.eU]; exact near_sum fun _ _ => near_sum fun _ _ => near_ite (ZrMr_le _ _ _ _)
lemma wn_le (b) {v w e : ℕ → ℝ} (p : ∀ i, |v i - w i| ≤ e i) : (frame h).wn b v ≤ ∑ i ∈ range (nn b), wt b i * (|w i| + e i) ^ 2 :=
  rle fun i _ => mul_le_mul_of_nonneg_left (sq_le_sq.2 (le_trans (by linarith [p i, abs_sub_abs_le_abs_sub (v i) (w i)]) (le_abs_self _))) (sq_nonneg (sw b i))
lemma wn_zero {b v x} (p : (frame h).wn b v ≤ x) (z : x = 0) : (frame h).wn b v = 0 :=
  le_antisymm (z ▸ p) (rnn fun i _ => mul_nonneg (sq_nonneg (sw b i)) (sq_nonneg _))
lemma c_le {b f j} (hb : b < nb) (hj : j < nn b) (hf : f < 3) (e) : (frame h).cn (Zd h) b f e j ≤ Numerics.cZd b f e j ∧
    (frame h).cn (Zx h) b f e j ≤ 1.01 * Numerics.cZ b f e j + 101 * Numerics.cZd b f e j ∧ (frame h).cn ((frame h).mul M M) b f e j ≤ Numerics.cMM b f e j := by
  have d : (frame h).cn (Zd h) b f e j ≤ Numerics.cZd b f e j := by
    rw [Numerics.cZd, if_pos hj]; /-> ⊢ (frame h).cn (Zd h) b f e j ≤ ∑ i ∈ range (nn (pv (pv b f) e)), wt (pv (pv b f) e) i * (|Z b f e i j - Zr (Wline b f e i) j| + Numerics.eZ b f e i j) ^ 2 -/ exact wn_le h _ fun i => by simpa only [Zd, Zq, sub_sub_sub_cancel_right] using Z_le h hb hj hf e i
  refine ⟨d, ?_, by rw [Numerics.cMM, if_pos hj]; /-> ⊢ … ≤ ∑ i ∈ range (nn (pv (pv b f) e)), wt (pv (pv b f) e) i * (|MM b f e i j| + Numerics.eMM b f e i j) ^ 2 -/ exact wn_le h _ (MM_le h hb hj hf e)⟩
  --> ⊢ (frame h).cn (Zx h) b f e j ≤ 1.01 * Numerics.cZ b f e j + 101 * Numerics.cZd b f e j
  grw [← d]; rw [Numerics.cZ, if_pos hj]; simp only [Frame.cn, Frame.wn, mul_sum, ← sum_add_distrib, Zd, Zq, wt]
  --> ⊢ ∑ i ∈ range (nn (pv (pv b f) e)), sw (pv (pv b f) e) i ^ 2 * Zx h b f e i j ^ 2 ≤ ∑ x ∈ range (nn (pv (pv b f) e)), (1.01 * (sw (pv (pv b f) e) x ^ 2 * Zr (Wline b f e x) j ^ 2) + 101 * (sw (pv (pv b f) e) x ^ 2 * (Zx h b f e x j - Zr (Wline b f e x) j) ^ 2))
  exact rle fun i _ => by linear_combination sq_nonneg (sw (pv (pv b f) e) i * (Zr (Wline b f e i) j / 10 - 10 * (Zx h b f e i j - Zr (Wline b f e i) j)))
lemma cU_le {b j} (hj : j < nn b) (e) : (frame h).wn (pv b e) (fun i => Ux h b e i j) ≤ Numerics.cU b e j := by
  rw [Numerics.cU, if_pos hj]; /-> ⊢ … ≤ ∑ i ∈ range (nn (pv b e)), wt (pv b e) i * (|U b e i j| + Numerics.eU b e i j) ^ 2 -/ exact wn_le h _ fun i => U_le h b e i j
lemma g_Z (s t x) : (frame h).g ((magnon h).Z s t x) = (frame h).g ((frame h).act2 (Zx h) s t x) := by
  rw [Tail.Z, m_M, m_N, (frame h).recouple Numerics.H (closure h)]; /-> ⊢ (frame h).g ((frame h).act2 (fun b f e i j => ((frame h).via ((frame h).pv ((frame h).pv b f) e) b fun f' e' => Numerics.H b f e f' e' * (frame h).mul M M b f' e' i j) + (frame h).mul M N b f e i j - (frame h).mul N M b f e i j) s t x) = … -/ rfl
lemma g_ZM (s x y) : ∑ t, (frame h).g ((magnon h).Z s t x) ((frame h).act M t y) =
    ∑ t, (frame h).g ((frame h).act2 (Zd h) s t x) ((frame h).act M t y) + (frame h).g ((frame h).act (Ux h) s x) y := by
  have a : ∀ t, (frame h).act2 (Zd h) s t x = (frame h).act2 (Zx h) s t x - (frame h).act2 Zq s t x := fun t => by
    --> t : Fin 3  ⊢ (frame h).act2 (Zd h) s t x = (frame h).act2 (Zx h) s t x - (frame h).act2 Zq s t x
    ext; /-> x✝² x✝¹ x✝ : ℕ  ⊢ (frame h).act2 (Zd h) s t x x✝² x✝¹ x✝ = ((frame h).act2 (Zx h) s t x - (frame h).act2 Zq s t x) x✝² x✝¹ x✝ -/ simp only [Frame.act2_eq, Frame.dt, Zd, Pi.sub_apply, mul_sub, sum_sub_distrib]
  simp only [g_Z, a, map_sub, LinearMap.sub_apply, sum_sub_distrib]
  --> ⊢ ∑ x_1, ((frame h).g ((frame h).act2 (Zx h) s x_1 x)) (((frame h).act M x_1) y) = ∑ x_1, ((frame h).g ((frame h).act2 (Zx h) s x_1 x)) (((frame h).act M x_1) y) - ∑ x_1, ((frame h).g ((frame h).act2 Zq s x_1 x)) (((frame h).act M x_1) y) + …
  rw [(frame h).g_act21 Zq]; /-> ⊢ … = … - ((frame h).g (((frame h).act (fun a e i k => (frame h).out a fun b f => ∑ j ∈ range ((frame h).nn b), Zq b f e i j * M b f k j) s) x)) y + … -/ exact (sub_add_cancel _ _).symm
lemma off_Zd : (frame h).Off (Zd h) := fun b hb f hf e he j hj => ((fact% h 24) b hb j hj f hf e he).imp_right fun p => wn_zero h (c_le h hb hj hf e).1 p.2
lemma off_U (b) (hb : b < nb) (e) (he : e < 3) (j) (hj : j < nn b) : pv b e ≠ 0 ∨ (frame h).wn (pv b e) (fun i => Ux h b e i j) = 0 :=
  ((fact% h 25) b hb j hj e he).imp_right fun p => wn_zero h (cU_le h hj e) p.1
lemma bd_Z : (magnon h).Bd (magnon h).zz (1.01 * Numerics.tZ + 101 * Numerics.tZd) := by
  rw [m_Bd]
  --> ⊢ (frame h).Bd (magnon h).zz (1.01 * Numerics.tZ + 101 * Numerics.tZd)
  refine ((frame h).bd_act2 (Z := Zx h) fun b hb f hf e he j hj => ((fact% h 24) b hb j hj f hf e he).imp_right fun p =>
    wn_zero h (c_le h hb hj hf e).2.1 (by rw [p.1, p.2]; ring)).mono (fun x => sum_le_sum fun s _ => sum_le_sum fun t _ => ?_) ?_
  --> x : Vec;  s : Fin 3;  x✝¹ : s ∈ univ;  t : Fin 3;  x✝ : t ∈ univ
  --> ⊢ ((magnon h).g ((magnon h).Z s t x)) ((magnon h).Z s t x) ≤ ((frame h).g ((frame h).act2 (Zx h) s t x)) ((frame h).act2 (Zx h) s t x)
  · rw [m_g, g_Z, Frame.g_symm, g_Z]
  --> ⊢ (frame h).paths ((frame h).cn (Zx h)) ≤ 1.01 * Numerics.tZ + 101 * Numerics.tZd
  simp only [Numerics.tZ, Numerics.tZd, mul_sum, ← sum_add_distrib]
  --> ⊢ … ≤ ∑ x ∈ range nb, ∑ x_1 ∈ range (nn x), ∑ x_2 ∈ range 3, ∑ x_3 ∈ range 3, (1.01 * Numerics.cZ x x_2 x_3 x_1 + 101 * Numerics.cZd x x_2 x_3 x_1)
  exact rle fun b hb => rle fun j hj => rle fun f hf => rle fun e _ => (c_le h hb hj hf e).2.1
def along (x : Vec) : ℝ := 5 * ∑ s, ∑ t, (frame h).g ((frame h).act2 (Zd h) s t x) ((frame h).act2 (Zd h) s t x)
  + 5 / 4 * ∑ s, (frame h).g ((frame h).act (Ux h) s x) ((frame h).act (Ux h) s x)
lemma bd_U : (magnon h).Bd (along h) (5 * Numerics.tZd + 5 / 4 * Numerics.tU) := by
  rw [m_Bd]
  --> ⊢ (frame h).Bd (along h) (5 * Numerics.tZd + 5 / 4 * Numerics.tU)
  refine .add (.smul (((frame h).bd_act2 (off_Zd h)).mono (fun _ => le_rfl) ?_) (by norm_num)) (.smul ((Frame.bd_act (Ux h) (off_U h)).mono (fun _ => le_rfl) ?_) (by norm_num))
  --> ⊢ (frame h).paths ((frame h).cn (Zd h)) ≤ Numerics.tZd
  · exact rle fun b hb => rle fun j hj => rle fun f hf => rle fun e _ => (c_le h hb hj hf e).1
  --> ⊢ (∑ b ∈ range (frame h).nb, ∑ j ∈ range ((frame h).nn b), ∑ e ∈ range ((frame h).ne b), (frame h).wn ((frame h).pv b e) fun i => Ux h b e i j) ≤ Numerics.tU
  · exact rle fun b _ => rle fun j hj => rle fun e _ => cU_le h hj e
lemma along_spec (y) (z : Fin 3 → Vec) : 2 * ∑ s, ∑ t, (magnon h).g ((magnon h).Z s t y) ((magnon h).M t (z s)) ≤ along h y + ∑ s, (magnon h).g (z s) (z s) := by
  have d := sum_le_sum (s := univ) fun s _ => (magnon h).hD (z s)
  --> d : ∑ i, ∑ s, ((magnon h).g (((magnon h).M s) (z i))) (((magnon h).M s) (z i)) ≤ ∑ i, ((magnon h).g (z i)) (z i)
  simp only [m_g, m_M, g_ZM, sum_add_distrib, along] at d ⊢
  --> d : ∑ i, ∑ s, ((frame h).g (((frame h).act M s) (z i))) (((frame h).act M s) (z i)) ≤ ∑ i, ((frame h).g (z i)) (z i)
  --> ⊢ 2 * (∑ x, ∑ t, ((frame h).g ((frame h).act2 (Zd h) x t y)) (((frame h).act M t) (z x)) + ∑ x, ((frame h).g (((frame h).act (Ux h) x) y)) (z x)) ≤ 5 * ∑ s, ∑ t, ((frame h).g ((frame h).act2 (Zd h) s t y)) ((frame h).act2 (Zd h) s t y) + 5 / 4 * ∑ s, ((frame h).g (((frame h).act (Ux h) s) y)) (((frame h).act (Ux h) s) y) + ∑ s, ((frame h).g (z s)) (z s)
  have cs := fun {l} => @amgm _ _ _ (frame h).g Frame.g_nonneg Frame.g_symm l
  --> cs : ∀ {l : ℝ}, 0 < l → ∀ (x y : Vec), |((frame h).g x) y| ≤ l / 2 * ((frame h).g x) x + 1 / l / 2 * ((frame h).g y) y
  linear_combination 2 * le_of_abs_le (abs_sum_le2 fun s => abs_sum_le2 fun t => cs (by norm_num : (0 : ℝ) < 5) ((frame h).act2 (Zd h) s t y) ((frame h).act M t (z s)))
    + 2 * le_of_abs_le (abs_sum_le2 fun s => cs (by norm_num : (0 : ℝ) < 5 / 4) ((frame h).act (Ux h) s y) (z s)) + d / 5
lemma bd_R : (magnon h).Bd (fun x => |∑ s, ∑ t, (magnon h).g ((magnon h).Z s t x) ((magnon h).M t ((magnon h).M s x))|) (Numerics.tRd + Numerics.tRu) := by
  have m : ∀ {a b c d : ℝ}, a ≤ b → c ≤ d → √a * √c ≤ √b * √d := fun _ _ => by gcongr
  simp only [m_Bd, m_g, m_M, g_ZM, sum_add_distrib]
  --> ⊢ (frame h).Bd (fun x => |∑ x_1, ∑ t, ((frame h).g ((frame h).act2 (Zd h) x_1 t x)) (((frame h).act M t) (((frame h).act M x_1) x)) + ∑ x_1, ((frame h).g (((frame h).act (Ux h) x_1) x)) (((frame h).act M x_1) x)|) (Numerics.tRd + Numerics.tRu)
  refine .mono (.add ?_ ?_) (fun _ => abs_add_le _ _) le_rfl
  --> ⊢ (frame h).Bd (fun x => |…|) Numerics.tRd
  · simp only [Frame.act_act]
    --> ⊢ (frame h).Bd (fun x => |∑ x_1, ∑ x_2, ((frame h).g ((frame h).act2 (Zd h) x_1 x_2 x)) ((frame h).act2 ((frame h).mul M M) x_1 x_2 x)|) Numerics.tRd
    exact ((frame h).bd_cross2 (off_Zd h) _).mono (fun _ => le_rfl)
      (rle fun b hb => rle fun j hj => rle fun f hf => rle fun e _ => m (c_le h hb hj hf e).1 (c_le h hb hj hf e).2.2)
  --> ⊢ (frame h).Bd (fun x => |…|) Numerics.tRu
  simp only [Frame.g_act]
  --> ⊢ (frame h).Bd (fun x => |∑ x_1 ∈ range nb, ∑ x_2 ∈ range (nn x_1), ∑ x_3 ∈ range 3, (frame h).pair (pv x_1 x_3) (fun i => Ux h x_1 x_3 i x_2) (fun i => M x_1 x_3 i x_2) x x|) Numerics.tRu
  exact .abs_sum fun b hb => .abs_sum fun j hj => .abs_sum fun e he =>
    (Frame.bd_cross _ ((fact% h 9) b hb e he).1 (off_U h b hb e he j hj)).mono (fun _ => le_rfl) (m (cU_le h hj e) (if_pos hj).ge)
lemma D_le (x) : (magnon h).D x ≤ (frame h).dg lk x := by
  rw [Tail.D, m_g, m_M, Frame.defect_eq]
  --> ⊢ ∑ b ∈ range (frame h).nb, ∑ m ∈ range ((frame h).dd b), qf ((frame h).nn b) ((frame h).defect M b) (x b m) ≤ (frame h).dg lk x
  exact rle fun b hb => rle fun m _ => by simpa only [qf_sub, qf_diag, sub_nonneg] using qf_psd (D_psd h b hb).2 (x b m)

lemma frob {r} (β : (Fin r → ℝ) →ₗ[ℝ] (Fin r → ℝ) →ₗ[ℝ] ℝ) (G : Mat) (e : ∀ a c : Fin r, β (Pi.single a 1) (Pi.single c 1) = G a c) {t : ℝ} (t0 : 0 < t) :
    (∀ c d, β c d ^ 2 ≤ (√(∑ a ∈ range r, ∑ c ∈ range r, G a c ^ 2) + t) ^ 2 * (∑ i, c i ^ 2) * ∑ i, d i ^ 2) ∧
    ∀ c, |β c c| ≤ (√(∑ a ∈ range r, ∑ c ∈ range r, G a c ^ 2) + t) * ∑ i, c i ^ 2 := by
  refine (and_iff_left_of_imp fun k c => abs_le_of_sq_le_sq ((k c c).trans_eq (by ring)) (by positivity)).2 fun c d => ?_
  --> c d : Fin r → ℝ
  --> ⊢ (β c) d ^ 2 ≤ ((√(∑ a ∈ range r, ∑ c ∈ range r, G a c ^ 2) + t) ^ 2 * ∑ i, c i ^ 2) * ∑ i, d i ^ 2
  have : β c d = ∑ p : Fin r × Fin r, G p.1 p.2 * (c p.1 * d p.2) := by
    conv_lhs => rw [pi_eq_sum_univ' c, pi_eq_sum_univ' d]
    --> ⊢ (β (∑ i, c i • Pi.single i 1)) (∑ i, d i • Pi.single i 1) = ∑ p, G ↑p.1 ↑p.2 * (c p.1 * d p.2)
    simp only [map_sum, map_smul, LinearMap.sum_apply, LinearMap.smul_apply, e, smul_eq_mul, Fintype.sum_prod_type_right, mul_sum]
    --> ⊢ ∑ x, ∑ i, d x * (c i * G ↑i ↑x) = ∑ x, ∑ x_1, G ↑x_1 ↑x * (c x_1 * d x)
    exact sum_congr rfl fun _ _ => sum_congr rfl fun _ _ => by ring
  rw [this, mul_assoc]; refine (sum_mul_sq_le_sq_mul_sq _ _ _).trans ?_
  --> ⊢ (∑ i, G ↑i.1 ↑i.2 ^ 2) * ∑ i, (c i.1 * d i.2) ^ 2 ≤ … * ((∑ i, c i ^ 2) * ∑ i, d i ^ 2)
  simp only [Fintype.sum_prod_type, mul_pow, ← sum_mul_sum, sum_range]
  --> ⊢ (∑ x, ∑ x_1, G ↑x ↑x_1 ^ 2) * ((∑ i, c i ^ 2) * ∑ j, d j ^ 2) ≤ (√(∑ i, ∑ i_1, G ↑i ↑i_1 ^ 2) + t) ^ 2 * ((∑ i, c i ^ 2) * ∑ i, d i ^ 2)
  exact mul_le_mul_of_nonneg_right (Real.sqrt_le_iff.1 (le_add_of_nonneg_right t0.le)).2 (by positivity)
lemma act_live (P : Ten) (x : Vec) (l : ℕ → ℕ) (hx : ∀ b < nb, ∀ m < dd b, ∀ i < nn b, m = l b ∨ x b m i = 0) {b j} (hb : b < nb) (hj : j < nn b) (s m) :
    (frame h).act P s x b m j = ∑ e ∈ range 3, Numerics.C b e s (l (pv b e)) m *
      if l (pv b e) < dd (pv b e) ∧ j < nn b then ∑ i ∈ range (nn (pv b e)), (if l (pv b e) < dd (pv b e) then x (pv b e) (l (pv b e)) i else 0) * P b e i j else 0 := by
  refine rcongr fun e he => ?_
  --> e : ℕ;  he : e < (frame h).ne b
  --> ⊢ ∑ k ∈ range ((frame h).dd ((frame h).pv b e)), (frame h).C b e (↑s) k m * (fun e => (frame h).dt ((frame h).pv b e) (fun i => P b e i j) x) e k = …
  rw [rcongr (g := fun k => if k = l (pv b e) then Numerics.C b e s k m * ∑ i ∈ range (nn (pv b e)), x (pv b e) k i * P b e i j else 0) fun k hk => ?_]
  --> ⊢ (∑ i ∈ …, if i = l (pv b e) then Numerics.C b e (↑s) i m * ∑ i_1 ∈ range (nn (pv b e)), x (pv b e) i i_1 * P b e i_1 j else 0) = …
  · simp +contextual [hj]
  --> k : ℕ;  hk : k < (frame h).dd ((frame h).pv b e)
  --> ⊢ … = if k = l (pv b e) then Numerics.C b e (↑s) k m * ∑ i ∈ range (nn (pv b e)), x (pv b e) k i * P b e i j else 0
  split_ifs with z
  --> z : k = l (pv b e)
  --> ⊢ (frame h).C b e (↑s) k m * (fun e => (frame h).dt ((frame h).pv b e) (fun i => P b e i j) x) e k = Numerics.C b e (↑s) k m * ∑ i ∈ range (nn (pv b e)), x (pv b e) k i * P b e i j
  · rfl
  --> z : ¬k = l (pv b e)
  --> ⊢ (frame h).C b e (↑s) k m * (fun e => (frame h).dt ((frame h).pv b e) (fun i => P b e i j) x) e k = 0
  exact mul_eq_zero_of_right _ (sum_eq_zero fun i hi => mul_eq_zero_of_left ((hx _ ((fact% h 9) b hb e he).1 k hk i (mem_range.1 hi)).resolve_left z) _)
lemma act_vx (P : Ten) (a : Fin na) (k : Fin 4) {b j} (hb : b < nb) (hj : j < nn b) (s m) :
    (frame h).act P s (Numerics.vx a k) b m j = ∑ e ∈ range 3, Numerics.C b e s (live a k (pv b e)) m *
      if live a k (pv b e) < dd (pv b e) ∧ j < nn b then ∑ c ∈ range (nc (pv b e)), mix (pv b e) (c * na + a) k (live a k (pv b e)) *
        (if c < nc (pv b e) ∧ j < nn b then ∑ i ∈ range (nn (pv b e)), Numerics.X (pv b e) c i * P b e i j else 0) else 0 := by
  rw [act_live h P _ (live a k) ((fact% h 22) a a.2 k k.2) hb hj]
  --> ⊢ (∑ e ∈ range 3, … * if … then ∑ i ∈ range (nn (pv b e)), (if live (↑a) (↑k) (pv b e) < dd (pv b e) then Numerics.vx (↑a) (↑k) (pv b e) (live (↑a) (↑k) (pv b e)) i else 0) * P b e i j else 0) = ∑ e ∈ range 3, Numerics.C b e (↑s) (live (↑a) (↑k) (pv b e)) m * if live (↑a) (↑k) (pv b e) < dd (pv b e) ∧ j < nn b then … else 0
  refine rcongr fun e _ => congrArg _ (ite_congr rfl (fun z => ?_) fun _ => rfl)
  --> e : ℕ;  x✝ : e < 3;  z : live (↑a) (↑k) (pv b e) < dd (pv b e) ∧ j < nn b
  --> ⊢ ∑ i ∈ range (nn (pv b e)), (if live (↑a) (↑k) (pv b e) < dd (pv b e) then Numerics.vx (↑a) (↑k) (pv b e) (live (↑a) (↑k) (pv b e)) i else 0) * P b e i j = ∑ c ∈ range (nc (pv b e)), mix (pv b e) (c * na + ↑a) (↑k) (live (↑a) (↑k) (pv b e)) * if c < nc (pv b e) ∧ j < nn b then ∑ i ∈ range (nn (pv b e)), Numerics.X (pv b e) c i * P b e i j else 0
  simp only [z.1, if_true, Numerics.vx, sum_mul]; rw [sum_comm]
  --> ⊢ ∑ y ∈ range (nc (pv b e)), ∑ x ∈ range (nn (pv b e)), mix (pv b e) (y * na + ↑a) (↑k) (live (↑a) (↑k) (pv b e)) * Numerics.X (pv b e) y x * P b e x j = …
  exact rcongr fun c hc => by simp only [hc, hj, and_self, if_true, mul_sum, mul_assoc]
lemma vectors (a : Fin na) {b j} (hb : b < nb) (hj : j < nn b) :
    (∀ k m, (magnon h).x k (Pi.single a 1) b m j = Numerics.vx a k b m j) ∧
    (∀ s k m, (magnon h).M s ((magnon h).x k (Pi.single a 1)) b m j = Numerics.Mx a s k b m j) ∧
    (∀ s k m, (magnon h).p s k (Pi.single a 1) b m j = Numerics.vp a s k b m j) ∧
    (∀ k m, (magnon h).q k (Pi.single a 1) b m j = Numerics.vq a k b m j) ∧
    ∀ s k m, (magnon h).z energy s k (Pi.single a 1) b m j = Numerics.vz a s k b m j := by
  have x : ∀ k, (magnon h).x k (Pi.single a 1) = Numerics.vx a k := fun k => by simp [m_x, xs]
  have mx : ∀ b < nb, ∀ j < nn b, ∀ s (k : Fin 4) m, (magnon h).M s (Numerics.vx a k) b m j = Numerics.Mx a s k b m j :=
    fun b hb j hj s k m => by rw [m_M]; /-> hb✝ : b✝ < nb;  hj✝ : j✝ < nn b✝;  s : Fin 3;  k : Fin 4;  m : ℕ  ⊢ ((frame h).act M s) (Numerics.vx ↑a ↑k) b m j = Numerics.Mx (↑a) (↑s) (↑k) b m j -/ exact act_vx h M a k hb hj s m
  have nx : ∀ s (k : Fin 4) m, (magnon h).N s (Numerics.vx a k) b m j = Numerics.Nx a s k b m j :=
    fun s k m => by rw [m_N]; /-> s : Fin 3;  k : Fin 4;  m : ℕ  ⊢ ((frame h).act N s) (Numerics.vx ↑a ↑k) b m j = Numerics.Nx (↑a) (↑s) (↑k) b m j -/ exact act_vx h N a k hb hj s m
  have p : ∀ s k m, (magnon h).p s k (Pi.single a 1) b m j = Numerics.vp a s k b m j := fun s k m => by
    --> s : Fin 3;  k : Fin 4;  m : ℕ
    --> ⊢ ((magnon h).p s k) (Pi.single a 1) b m j = Numerics.vp (↑a) (↑s) (↑k) b m j
    simp [Tail.p, x, Numerics.vp, sum_range, n_P01]
  have q : ∀ b < nb, ∀ j < nn b, ∀ k m, (magnon h).q k (Pi.single a 1) b m j = Numerics.vq a k b m j := fun b hb j hj k m => by
    --> hb✝ : b✝ < nb;  hj✝ : j✝ < nn b✝
    --> nx : ∀ (s : Fin 3) (k : Fin 4) (m : ℕ), ((magnon h).N s) (Numerics.vx ↑a ↑k) b✝ m j✝ = Numerics.Nx (↑a) (↑s) (↑k) b✝ m j✝
    --> p : ∀ (s : Fin 3) (k : Fin 4) (m : ℕ), ((magnon h).p s k) (Pi.single a 1) b✝ m j✝ = Numerics.vp (↑a) (↑s) (↑k) b✝ m j✝
    --> k : Fin 4;  m : ℕ  ⊢ ((magnon h).q k) (Pi.single a 1) b m j = Numerics.vq (↑a) (↑k) b m j
    simp [Tail.q, x, mx b hb j hj, Numerics.vq, sum_range, n_P01]
  have y : ∀ b < nb, ∀ j < nn b, ∀ k m, (magnon h).y energy k (Pi.single a 1) b m j = Numerics.vy a k b m j := fun b hb j hj k m => by
    --> hb✝ : b✝ < nb;  hj✝ : j✝ < nn b✝
    --> nx : ∀ (s : Fin 3) (k : Fin 4) (m : ℕ), ((magnon h).N s) (Numerics.vx ↑a ↑k) b✝ m j✝ = Numerics.Nx (↑a) (↑s) (↑k) b✝ m j✝
    --> p : ∀ (s : Fin 3) (k : Fin 4) (m : ℕ), ((magnon h).p s k) (Pi.single a 1) b✝ m j✝ = Numerics.vp (↑a) (↑s) (↑k) b✝ m j✝
    --> k : Fin 4;  m : ℕ  ⊢ ((magnon h).y energy k) (Pi.single a 1) b m j = Numerics.vy (↑a) (↑k) b m j
    simp [Tail.y, x, q b hb j hj, Numerics.vy, sum_range, n_P11]
  have my : ∀ s (k : Fin 4) m, (magnon h).M s ((magnon h).y energy k (Pi.single a 1)) b m j = Numerics.My a s k b m j := fun s k m => by
    --> s : Fin 3;  k : Fin 4;  m : ℕ
    --> ⊢ ((magnon h).M s) (((magnon h).y energy k) (Pi.single a 1)) b m j = Numerics.My (↑a) (↑s) (↑k) b m j
    rw [m_M]; refine Eq.trans ?_ (act_live h M (Numerics.vy a k) (live a k) ((fact% h 23) a a.2 k k.2) hb hj s m)
    --> ⊢ ((frame h).act M s) … b m j = ((frame h).act M s) (Numerics.vy ↑a ↑k) b m j
    simp only [Frame.act_eq, Frame.fan, Frame.dt]; refine rcongr fun e he => rcongr fun l _ => ?_
    --> e : ℕ;  he : e < 3;  l : ℕ;  x✝ : l < dd (pv b e)
    --> ⊢ Numerics.C b e (↑s) l m * ∑ x ∈ range (nn (pv b e)), ((magnon h).y energy k) (Pi.single a 1) (pv b e) l x * M b e x j = Numerics.C b e (↑s) l m * ∑ x ∈ range (nn (pv b e)), Numerics.vy (↑a) (↑k) (pv b e) l x * M b e x j
    congr 1; refine rcongr fun i hi => ?_; /-> i : ℕ;  hi : i < nn (pv b e)  ⊢ ((magnon h).y energy k) (Pi.single a 1) (pv b e) l i * M b e i j = Numerics.vy (↑a) (↑k) (pv b e) l i * M b e i j -/ rw [y _ ((fact% h 9) b hb e he).1 i hi]
  refine ⟨by simp [x], by simp [x, mx b hb j hj], p, q b hb j hj, fun s k m => ?_⟩
  --> s : Fin 3;  k : Fin 4;  m : ℕ
  simp [Tail.z, x, mx b hb j hj, p, nx, my, Numerics.vz, sum_range, n_P00]

open Numerics (tn tz tb tp tq ta tD tE tC e1 e2 e3 eps gamma rate mu2 nu delta1 c1) in
set_option maxHeartbeats 800000 in
theorem bulk_sharp (h : Facts) : BulkGap (energy - eps) ∧ ∀ γ, energy + e1 < γ → ¬BulkGap γ := by
  obtain ⟨V, _, _, ⟨_⟩⟩ := Model.exists_chain
  --> V : Type;  w✝¹ : NormedAddCommGroup V;  w✝ : InnerProductSpace ℝ V;  val✝ : Chain V
  obtain ⟨κ0, ρ0, d0, γ0, k0, μ0, τ0, w0, w1, w2, μ2, l0, t0, ν0, δ1, c0, l1, l2, θ0, n0⟩ := fact% h 14
  --> κ0 : 0 < kappa;  ρ0 : 0 < Numerics.rho0;  d0 : 0 < Numerics.dtop;  γ0 : 0 < gamma;  k0 : 0 < rate
  --> μ0 : 0 < Numerics.mu;  τ0 : 0 < Numerics.tau;  w0 : 0 < Numerics.w0;  w1 : 0 < Numerics.w1
  --> w2 : 0 < Numerics.w2;  μ2 : 0 < mu2;  l0 : 0 < Numerics.lam;  t0 : 0 < tiny;  ν0 : 0 < nu
  --> δ1 : 0 < delta1;  c0 : 0 < c1;  l1 : 0 < Numerics.l1;  l2 : 0 < Numerics.l2;  θ0 : 0 < Numerics.theta
  --> n0 : 0 < na
  obtain ⟨D0, p1, p2, p3, γ1, θ1, k1, kκ, s0, hδ⟩ := fact% h 26
  --> D0 : 0 < tD;  p1 : 0 < e1;  p2 : 0 < e2;  p3 : 0 < e3;  γ1 : gamma < 1;  θ1 : Numerics.theta < 1
  --> k1 : 1 ≤ rate;  kκ : rate < kappa;  s0 : 0 ≤ Numerics.stiff;  hδ : e1 < Numerics.delta
  obtain ⟨hw, hμ, hμ2, hν⟩ := fact% h 28
  --> hw : Numerics.w0 + Numerics.w1 + Numerics.w2 ≤ 1
  --> hμ : 1 / Numerics.tau + Numerics.mu / Numerics.w0 ≤ rate * Numerics.mu
  --> hμ2 : mu2 + 1 / Numerics.lam / 2 ≤ rate * mu2;  hν : nu ≤ (1 - gamma) * (1 - tn)
  have bD : (magnon h).Bd (magnon h).D tD := by
    rw [m_Bd]; /-> ⊢ (frame h).Bd (magnon h).D tD -/ exact ((frame h).bd_dg (fun b hb i hi => ((fact% h 15) b hb i hi).2.1) (by simp [lk])).mono (D_le h) le_rfl
  have hρ : ∀ {q t}, (magnon h).Bd q t → ∀ x, q x ≤ t / Numerics.rho0 * (magnon h).g x x := by
    rw [m_Bd, m_g]; /-> ⊢ ∀ {q : Vec → ℝ} {t : ℝ}, (frame h).Bd q t → ∀ (x : Vec), q x ≤ t / Numerics.rho0 * ((frame h).g x) x -/ exact Frame.Bd.le
  have ha := (magnon h).a_small V (γ := gamma) Numerics.steps bD D0 d0.le (fun x => (D_le h x).trans (by
    --> x : Vec  ⊢ (frame h).dg lk x ≤ Numerics.dtop * ((magnon h).g x) x
    rw [m_g, ← Frame.dg_const]
    --> ⊢ (frame h).dg lk x ≤ (frame h).dg (fun x x_1 => Numerics.dtop) x
    exact rle fun b hb => rle fun _ _ => rle fun i hi => mul_le_mul_of_nonneg_right ((fact% h 15) b hb i hi).2.2 (sq_nonneg _))) hρ
    (by simpa only [one_div, m_κ] using fact% h 27)
  --> ha : ∀ᶠ (n : ℕ) in Filter.atTop, ∀ (x : Vec), ((Tail.a V (magnon h) n) x) x ≤ gamma * ((magnon h).g x) x
  have hE := (magnon h).e_small V (tE := tE) ha (bd_Z h) (bd_U h) (along_spec h) γ0 k1 (by rw [m_κ]; exact kκ) μ0 τ0 w0 w1 w2 hw hμ (lt_add_of_pos_right _ t0)
  --> hE : ∀ᶠ (n : ℕ) in Filter.atTop, ∀ (c : Fin na → ℝ), ∑ j, inner ℝ (Tail.e V (magnon h) n (((magnon h).x j) c)) (Tail.e V (magnon h) n (((magnon h).x j) c)) ≤ tE * ∑ i, c i ^ 2
  have hC := (magnon h).c_small V (tC := tC) ha (bd_Z h) (bd_R h) bD γ0 k1 (by rw [m_κ]; exact kκ) μ2 l0 hμ2 (lt_add_of_pos_right _ t0)
  --> hC : ∀ᶠ (n : ℕ) in Filter.atTop, ∀ (c : Fin na → ℝ), ∑ j, (|inner ℝ (Tail.e V (magnon h) n (((magnon h).x j) c)) ((Tail.R V (magnon h) (n + 1)) (((magnon h).x j) c))| + mu2 * ((Tail.a V (magnon h) (n + 1)) (((magnon h).x j) c)) (((magnon h).x j) c)) ≤ tC * ∑ i, c i ^ 2
  have hA := (magnon h).evolve (p := fun n x => (magnon h).a V n x x) zero_le_one (magnon h).hκ ((magnon h).a0 V 0) (fun x => sub_nonneg.2 ((magnon h).hD x))
    (by simpa only [Tail.a_eq, Tail.R_R0] using (magnon h).bT) bD (lt_add_of_pos_right _ t0) fun n x => by rw [Tail.a_succ, one_mul]; /-> n : ℕ;  x : Vec  ⊢ ∑ s, ((Tail.a V (magnon h) n) (((magnon h).M s) x)) (((magnon h).M s) x) + (magnon h).D x ≤ ∑ s, ((Tail.a V (magnon h) n) (((magnon h).M s) x)) (((magnon h).M s) x) + (((magnon h).g x) x - ∑ s, ((magnon h).g (((magnon h).M s) x)) (((magnon h).M s) x)) -/ rfl
  --> hA : ∀ᶠ (n : ℕ) in Filter.atTop, ∀ (c : Fin na → ℝ), ∑ j, ((Tail.a V (magnon h) n) (((magnon h).x j) c)) (((magnon h).x j) c) ≤ (tD + tiny) * ∑ i, c i ^ 2
  obtain ⟨K, hK⟩ := (magnon h).bd_dl V
  --> K : ℝ
  --> hK : ∀ (n : ℕ), (magnon h).Bd (fun x => inner ℝ ((Tail.dl V (magnon h) n) x) ((Tail.dl V (magnon h) n) x)) ((magnon h).κ⁻¹ ^ n * K)
  obtain ⟨n, ha, hE, hC, hA, hd⟩ := (ha.and (hE.and (hC.and (hA.and ((magnon h).decay K (mul_pos (pow_pos t0 2) ρ0)))))).exists
  --> n : ℕ;  ha : ∀ (x : Vec), ((Tail.a V (magnon h) n) x) x ≤ gamma * ((magnon h).g x) x
  --> hE : ∀ (c : Fin na → ℝ), ∑ j, inner ℝ (Tail.e V (magnon h) n (((magnon h).x j) c)) (Tail.e V (magnon h) n (((magnon h).x j) c)) ≤ tE * ∑ i, c i ^ 2
  --> hC : ∀ (c : Fin na → ℝ), ∑ j, (|inner ℝ (Tail.e V (magnon h) n (((magnon h).x j) c)) ((Tail.R V (magnon h) (n + 1)) (((magnon h).x j) c))| + mu2 * ((Tail.a V (magnon h) (n + 1)) (((magnon h).x j) c)) (((magnon h).x j) c)) ≤ tC * ∑ i, c i ^ 2
  --> hA : ∀ (c : Fin na → ℝ), ∑ j, ((Tail.a V (magnon h) n) (((magnon h).x j) c)) (((magnon h).x j) c) ≤ (tD + tiny) * ∑ i, c i ^ 2
  --> hd : (magnon h).κ⁻¹ ^ n * K ≤ tiny ^ 2 * Numerics.rho0
  have G : ∀ {x y x' y' : Vec}, (∀ b < nb, ∀ i < nn b, ∀ m, x b m i = x' b m i ∧ y b m i = y' b m i) →
      (magnon h).g x y = ∑ b ∈ range nb, ∑ i ∈ range (nn b), ∑ m ∈ range (dd b), x' b m i * y' b m i := fun e => by
    --> x✝ y✝ x'✝ y'✝ : Vec;  e : ∀ b < nb, ∀ i < nn b, ∀ (m : ℕ), x✝ b m i = x'✝ b m i ∧ y✝ b m i = y'✝ b m i
    --> ⊢ ((magnon h).g x✝) y✝ = ∑ b ∈ range nb, ∑ i ∈ range (nn b), ∑ m ∈ range (dd b), x'✝ b m i * y'✝ b m i
    rw [m_g]; /-> ⊢ ((frame h).g x✝) y✝ = ∑ b ∈ range nb, ∑ i ∈ range (nn b), ∑ m ∈ range (dd b), x'✝ b m i * y'✝ b m i -/ exact rcongr fun b hb => rcongr fun i hi => by simp only [e b hb i hi]
  have v := fun a b hb j hj => @vectors h a b j hb hj
  generalize magnon h = T at *
  --> T : Tail Vec na;  bD : T.Bd T.D tD
  --> hρ : ∀ {q : Vec → ℝ} {t : ℝ}, T.Bd q t → ∀ (x : Vec), q x ≤ t / Numerics.rho0 * (T.g x) x
  --> ha✝ : ∀ᶠ (n : ℕ) in Filter.atTop, ∀ (x : Vec), ((Tail.a V T n) x) x ≤ gamma * (T.g x) x
  --> hE✝ : ∀ᶠ (n : ℕ) in Filter.atTop, ∀ (c : Fin na → ℝ), ∑ j, inner ℝ (Tail.e V T n ((T.x j) c)) (Tail.e V T n ((T.x j) c)) ≤ tE * ∑ i, c i ^ 2
  --> hC✝ : ∀ᶠ (n : ℕ) in Filter.atTop, ∀ (c : Fin na → ℝ), ∑ j, (|inner ℝ (Tail.e V T n ((T.x j) c)) ((Tail.R V T (n + 1)) ((T.x j) c))| + mu2 * ((Tail.a V T (n + 1)) ((T.x j) c)) ((T.x j) c)) ≤ tC * ∑ i, c i ^ 2
  --> hA✝ : ∀ᶠ (n : ℕ) in Filter.atTop, ∀ (c : Fin na → ℝ), ∑ j, ((Tail.a V T n) ((T.x j) c)) ((T.x j) c) ≤ (tD + tiny) * ∑ i, c i ^ 2
  --> hK : ∀ (n : ℕ), T.Bd (fun x => inner ℝ ((Tail.dl V T n) x) ((Tail.dl V T n) x)) (T.κ⁻¹ ^ n * K)
  --> ha : ∀ (x : Vec), ((Tail.a V T n) x) x ≤ gamma * (T.g x) x
  --> hE : ∀ (c : Fin na → ℝ), ∑ j, inner ℝ (Tail.e V T n ((T.x j) c)) (Tail.e V T n ((T.x j) c)) ≤ tE * ∑ i, c i ^ 2
  --> hC : ∀ (c : Fin na → ℝ), ∑ j, (|inner ℝ (Tail.e V T n ((T.x j) c)) ((Tail.R V T (n + 1)) ((T.x j) c))| + mu2 * ((Tail.a V T (n + 1)) ((T.x j) c)) ((T.x j) c)) ≤ tC * ∑ i, c i ^ 2
  --> hA : ∀ (c : Fin na → ℝ), ∑ j, ((Tail.a V T n) ((T.x j) c)) ((T.x j) c) ≤ (tD + tiny) * ∑ i, c i ^ 2
  --> hd : T.κ⁻¹ ^ n * K ≤ tiny ^ 2 * Numerics.rho0;  G : ∀ {x y x' y' : Vec}, … → (T.g x) y = …
  have Gqx : ∀ a c : Fin na, ∑ k, T.g (T.q k (Pi.single a 1)) (T.x k (Pi.single c 1)) = Numerics.Gqx a c := fun a c => by
    --> a c : Fin na  ⊢ ∑ k, (T.g ((T.q k) (Pi.single a 1))) ((T.x k) (Pi.single c 1)) = Numerics.Gqx ↑a ↑c
    rw [Numerics.Gqx, sum_range]; /-> ⊢ … = ∑ i, ∑ b ∈ range nb, ∑ i_1 ∈ range (nn b), ∑ m ∈ range (dd b), Numerics.vq (↑a) (↑i) b m i_1 * Numerics.vx (↑c) (↑i) b m i_1 -/ exact sum_congr rfl fun k _ => G fun b hb i hi m => by simp only [v _ b hb i hi, and_self]
  have bn := (frob (∑ k, T.g.compl₁₂ (T.x k) (T.x k) - dotProductBilin ℝ ℝ) (fun a c => Numerics.Gxx a c - Numerics.one a c) (fun a c => by
    --> a c : Fin na
    --> ⊢ ((∑ k, T.g.compl₁₂ (T.x k) (T.x k) - dotProductBilin ℝ ℝ) (Pi.single a 1)) (Pi.single c 1) = Numerics.Gxx ↑a ↑c - Numerics.one ↑a ↑c
    simp only [LinearMap.sub_apply, LinearMap.sum_apply, LinearMap.compl₁₂_apply]; rw [Numerics.Gxx, sum_range]
    --> ⊢ ∑ d, (T.g ((T.x d) (Pi.single a 1))) ((T.x d) (Pi.single c 1)) - ((dotProductBilin ℝ ℝ) (Pi.single a 1)) (Pi.single c 1) = ∑ i, ∑ b ∈ range nb, ∑ i_1 ∈ range (nn b), ∑ m ∈ range (dd b), Numerics.vx (↑a) (↑i) b m i_1 * Numerics.vx (↑c) (↑i) b m i_1 - Numerics.one ↑a ↑c
    exact congrArg₂ _ (sum_congr rfl fun k _ => G fun b hb i hi m => by simp only [v _ b hb i hi, and_self])
      (by simp [Numerics.one, Pi.single_apply, Fin.val_inj, eq_comm])) t0).2
  --> bn : ∀ (c : Fin na → ℝ), |((∑ k, T.g.compl₁₂ (T.x k) (T.x k) - dotProductBilin ℝ ℝ) c) c| ≤ (√(∑ a ∈ range na, ∑ c ∈ range na, (Numerics.Gxx a c - Numerics.one a c) ^ 2) + tiny) * ∑ i, c i ^ 2
  have bq := (frob (∑ k, T.g.compl₁₂ (T.q k) (T.q k)) Numerics.Gqq (fun a c => by
    --> a c : Fin na
    --> ⊢ ((∑ k, T.g.compl₁₂ (T.q k) (T.q k)) (Pi.single a 1)) (Pi.single c 1) = Numerics.Gqq ↑a ↑c
    simp only [LinearMap.sum_apply, LinearMap.compl₁₂_apply]; rw [Numerics.Gqq, sum_range]
    --> ⊢ ∑ d, (T.g ((T.q d) (Pi.single a 1))) ((T.q d) (Pi.single c 1)) = ∑ i, ∑ b ∈ range nb, ∑ i_1 ∈ range (nn b), ∑ m ∈ range (dd b), Numerics.vq (↑a) (↑i) b m i_1 * Numerics.vq (↑c) (↑i) b m i_1
    exact sum_congr rfl fun k _ => G fun b hb i hi m => by simp only [v _ b hb i hi, and_self]) t0).2
  --> bq : ∀ (c : Fin na → ℝ), |((∑ k, T.g.compl₁₂ (T.q k) (T.q k)) c) c| ≤ (√(∑ a ∈ range na, ∑ c ∈ range na, Numerics.Gqq a c ^ 2) + tiny) * ∑ i, c i ^ 2
  have ba := (frob (∑ k, (T.g.compl₁₂ (T.q k) (T.x k)).flip - ∑ k, T.g.compl₁₂ (T.q k) (T.x k)) (fun a c => Numerics.Gqx c a - Numerics.Gqx a c) (fun a c => by
    --> a c : Fin na
    --> ⊢ ((∑ k, (T.g.compl₁₂ (T.q k) (T.x k)).flip - ∑ k, T.g.compl₁₂ (T.q k) (T.x k)) (Pi.single a 1)) (Pi.single c 1) = Numerics.Gqx ↑c ↑a - Numerics.Gqx ↑a ↑c
    simp only [LinearMap.sub_apply, LinearMap.sum_apply, LinearMap.compl₁₂_apply, LinearMap.flip_apply, Gqx]) t0).1
  --> ba : ∀ (c d : Fin na → ℝ), ((∑ k, (T.g.compl₁₂ (T.q k) (T.x k)).flip - ∑ k, T.g.compl₁₂ (T.q k) (T.x k)) c) d ^ 2 ≤ ((√(∑ a ∈ range na, ∑ c ∈ range na, (Numerics.Gqx c a - Numerics.Gqx a c) ^ 2) + tiny) ^ 2 * ∑ i, c i ^ 2) * ∑ i, d i ^ 2
  have bz := (frob (∑ k, ∑ s, T.g.compl₁₂ (T.z energy s k) (T.z energy s k)) Numerics.Gzz (fun a c => by
    --> a c : Fin na
    --> ⊢ ((∑ k, ∑ s, T.g.compl₁₂ (T.z energy s k) (T.z energy s k)) (Pi.single a 1)) (Pi.single c 1) = Numerics.Gzz ↑a ↑c
    simp only [LinearMap.sum_apply, LinearMap.compl₁₂_apply, Numerics.Gzz, sum_range (n := 4), sum_range (n := 3)]
    --> ⊢ ∑ d, ∑ d_1, (T.g ((T.z energy d_1 d) (Pi.single a 1))) ((T.z energy d_1 d) (Pi.single c 1)) = ∑ i, ∑ i_1, ∑ b ∈ range nb, ∑ i_2 ∈ range (nn b), ∑ m ∈ range (dd b), Numerics.vz (↑a) (↑i_1) (↑i) b m i_2 * Numerics.vz (↑c) (↑i_1) (↑i) b m i_2
    exact sum_congr rfl fun k _ => sum_congr rfl fun s _ => G fun b hb i hi m => by simp only [v _ b hb i hi, and_self]) t0).2
  --> bz : ∀ (c : Fin na → ℝ), |((∑ k, ∑ s, T.g.compl₁₂ (T.z energy s k) (T.z energy s k)) c) c| ≤ (√(∑ a ∈ range na, ∑ c ∈ range na, Numerics.Gzz a c ^ 2) + tiny) * ∑ i, c i ^ 2
  have bb := (frob (∑ k, ∑ s, T.g.compl₁₂ (T.z energy s k) (T.M s ∘ₗ T.x k)) Numerics.Gzx (fun a c => by
    --> a c : Fin na
    --> ⊢ ((∑ k, ∑ s, T.g.compl₁₂ (T.z energy s k) (T.M s ∘ₗ T.x k)) (Pi.single a 1)) (Pi.single c 1) = Numerics.Gzx ↑a ↑c
    simp only [LinearMap.sum_apply, LinearMap.compl₁₂_apply, LinearMap.comp_apply, Numerics.Gzx, sum_range (n := 4), sum_range (n := 3)]
    --> ⊢ ∑ d, ∑ d_1, (T.g ((T.z energy d_1 d) (Pi.single a 1))) ((T.M d_1) ((T.x d) (Pi.single c 1))) = ∑ i, ∑ i_1, ∑ b ∈ range nb, ∑ i_2 ∈ range (nn b), ∑ m ∈ range (dd b), Numerics.vz (↑a) (↑i_1) (↑i) b m i_2 * Numerics.Mx (↑c) (↑i_1) (↑i) b m i_2
    exact sum_congr rfl fun k _ => sum_congr rfl fun s _ => G fun b hb i hi m => by simp only [v _ b hb i hi, and_self]) t0).2
  --> bb : ∀ (c : Fin na → ℝ), |((∑ k, ∑ s, T.g.compl₁₂ (T.z energy s k) (T.M s ∘ₗ T.x k)) c) c| ≤ (√(∑ a ∈ range na, ∑ c ∈ range na, Numerics.Gzx a c ^ 2) + tiny) * ∑ i, c i ^ 2
  have bp := (frob (∑ k, ∑ s, T.g.compl₁₂ (T.p s k) (T.p s k)) Numerics.Gpp (fun a c => by
    --> a c : Fin na
    --> ⊢ ((∑ k, ∑ s, T.g.compl₁₂ (T.p s k) (T.p s k)) (Pi.single a 1)) (Pi.single c 1) = Numerics.Gpp ↑a ↑c
    simp only [LinearMap.sum_apply, LinearMap.compl₁₂_apply, Numerics.Gpp, sum_range (n := 4), sum_range (n := 3)]
    --> ⊢ ∑ d, ∑ d_1, (T.g ((T.p d_1 d) (Pi.single a 1))) ((T.p d_1 d) (Pi.single c 1)) = ∑ i, ∑ i_1, ∑ b ∈ range nb, ∑ i_2 ∈ range (nn b), ∑ m ∈ range (dd b), Numerics.vp (↑a) (↑i_1) (↑i) b m i_2 * Numerics.vp (↑c) (↑i_1) (↑i) b m i_2
    exact sum_congr rfl fun k _ => sum_congr rfl fun s _ => G fun b hb i hi m => by simp only [v _ b hb i hi, and_self]) t0).2
  --> bp : ∀ (c : Fin na → ℝ), |((∑ k, ∑ s, T.g.compl₁₂ (T.p s k) (T.p s k)) c) c| ≤ (√(∑ a ∈ range na, ∑ c ∈ range na, Numerics.Gpp a c ^ 2) + tiny) * ∑ i, c i ^ 2
  simp only [LinearMap.sub_apply, LinearMap.sum_apply, LinearMap.compl₁₂_apply, LinearMap.flip_apply, LinearMap.comp_apply, dotProductBilin_apply_apply,
    dotProduct, ← sq] at bn bq ba bz bb bp
  --> bn : ∀ (c : Fin na → ℝ), |∑ d, (T.g ((T.x d) c)) ((T.x d) c) - ∑ x, c x ^ 2| ≤ … * ∑ x, c x ^ 2
  --> bq : ∀ (c : Fin na → ℝ), |∑ d, (T.g ((T.q d) c)) ((T.q d) c)| ≤ …
  --> ba : ∀ (c d : Fin na → ℝ), (∑ d_1, (T.g ((T.q d_1) d)) ((T.x d_1) c) - ∑ d_1, (T.g ((T.q d_1) c)) ((T.x d_1) d)) ^ 2 ≤ …
  --> bz : ∀ (c : Fin na → ℝ), |∑ d, ∑ d_1, (T.g ((T.z energy d_1 d) c)) ((T.z energy d_1 d) c)| ≤ …
  --> bb : ∀ (c : Fin na → ℝ), |∑ d, ∑ d_1, (T.g ((T.z energy d_1 d) c)) ((T.M d_1) ((T.x d) c))| ≤ …
  --> bp : ∀ (c : Fin na → ℝ), |∑ d, ∑ d_1, (T.g ((T.p d_1 d) c)) ((T.p d_1 d) c)| ≤ …
  have tp0 : 0 < tp := add_pos_of_nonneg_of_pos (Real.sqrt_nonneg _) t0
  have tq0 : 0 < tq := add_pos_of_nonneg_of_pos (Real.sqrt_nonneg _) t0
  have ta0 : 0 < ta := add_pos_of_nonneg_of_pos (Real.sqrt_nonneg _) t0
  obtain ⟨T1, T2, T3, T4⟩ := T.trial V n (E := energy) (σ := tiny) (tn := tn) (tz := tz) (tb := tb) (tq := tp + tq) (ta := ta ^ 2) ha
    (fun x => (hρ (hK n) x).trans (mul_le_mul_of_nonneg_right ((div_le_iff₀ ρ0).2 hd) (T.g0 x))) hE hC hA bn (fun c => le_of_abs_le (bz c)) bb
    (fun c => (le_of_abs_le (bp c)).trans (mul_le_mul_of_nonneg_right (le_add_of_nonneg_right tq0.le) (by positivity)))
    (fun c => (le_of_abs_le (bq c)).trans (mul_le_mul_of_nonneg_right (le_add_of_nonneg_left tp0.le) (by positivity))) ba
    γ0 γ1 t0 μ2 ν0 δ1 c0 (add_pos tp0 tq0) (add_pos D0 t0) (pow_pos ta0 2) p1 p2 p3 hν
    (by rw [e1, div_mul_cancel₀ _ ν0.ne']) (by rw [e2, mul_assoc delta1, div_mul_cancel₀ _ ν0.ne', mul_div_cancel₀ _ δ1.ne']) (by rw [e3, div_mul_cancel₀ _ ν0.ne'])
  --> T1 : ∀ (c : Fin na → ℝ), (nK ((Tail.u V T n) c)) ((Tail.u V T n) c) ≤ 0 → c = 0
  --> T2 : ∀ (c : Fin na → ℝ), |(aK ((Tail.u V T n) c)) ((Tail.u V T n) c) - energy * (nK ((Tail.u V T n) c)) ((Tail.u V T n) c) + 2 * (tK ((Tail.u V T n) c)) ((Tail.u V T n) c)| ≤ e1 * (nK ((Tail.u V T n) c)) ((Tail.u V T n) c)
  --> T3 : ∀ (c : Fin na → ℝ) (η : Fin 4 → V), 2 * ((aK ((Tail.u V T n) c)) η - energy * (nK ((Tail.u V T n) c)) η + (tK ((Tail.u V T n) c)) η + (tK η) ((Tail.u V T n) c)) ≤ e2 * (nK ((Tail.u V T n) c)) ((Tail.u V T n) c) + delta1 * (nK η) η
  --> T4 : ∀ (c d : Fin na → ℝ), (tK ((Tail.u V T n) d)) ((Tail.u V T n) c) - (tK ((Tail.u V T n) c)) ((Tail.u V T n) d) ≤ e3 * (nK ((Tail.u V T n) c)) ((Tail.u V T n) c) + c1 * (nK ((Tail.u V T n) d)) ((Tail.u V T n) d)
  constructor
  --> ⊢ BulkGap (energy - eps)
  · have F : CrudeFacts := ⟨fact% h 0, fact% h 1, fact% h 2, fact% h 3, fact% h 4, fact% h 5, fact% h 6, fact% h 7⟩
    obtain ⟨a, e⟩ : ∃ a : Form V, ∀ ξ η, aK ξ η - energy * nK ξ η = a ξ η :=
      ⟨aK - energy • nK, fun _ _ => by simp only [LinearMap.sub_apply, LinearMap.smul_apply, smul_eq_mul]⟩
    have C1 := crude1 (V := V) F
    --> C1 : ∀ (ξ η : Fin 4 → V), Numerics.delta * (nK ξ) ξ + Numerics.stiff * ∑ a, (vK ξ a - vK η a) ^ 2 - ∑ a, vK ξ a ^ 2 ≤ (aK ξ) ξ - energy * (nK ξ) ξ - (yK ξ) ξ + 2 * (tK ξ) η + (yK η) η
    simp only [e] at C1 T2 T3
    --> C1 : ∀ (ξ η : Fin 4 → V), … ≤ (a ξ) ξ - (yK ξ) ξ + 2 * (tK ξ) η + (yK η) η
    --> T2 : ∀ (c : Fin na → ℝ), |(a ((Tail.u V T n) c)) ((Tail.u V T n) c) + …| ≤ …
    --> T3 : ∀ (c : Fin na → ℝ) (η : Fin 4 → V), 2 * ((a ((Tail.u V T n) c)) η + (tK ((Tail.u V T n) c)) η + (tK η) ((Tail.u V T n) c)) ≤ …
    obtain ⟨P, hP⟩ := temple nK a tK yK vK (T.u V n) (ε := eps) nK_nonneg (fun ξ η => by rw [← e, ← e, aK_symm, nK_symm]) C1 (crude2 F) (crude3 F)
      T1 T2 T3 T4 s0 l1 l2 θ0 (div_pos (by positivity) (sub_pos.2 θ1)).le hδ (fact% h 29) (fact% h 30) (by rw [eps, div_mul_cancel₀ _ (sub_pos.2 θ1).ne'])
    --> P : (Fin 4 → V) → ℝ;  hP : ∀ (ξ ξ' : Fin 4 → V), P ξ ≤ (a ξ) ξ + eps * (nK ξ) ξ + 2 * (tK ξ) ξ' + P ξ'
    refine bulk_of_local ⟨P, fun ξ η => (hP ξ η).trans_eq ?_⟩
    --> ξ η : Fin 4 → V
    --> ⊢ (a ξ) ξ + eps * (nK ξ) ξ + 2 * (tK ξ) η + P η = (aK ξ) ξ - (energy - eps) * (nK ξ) ξ + 2 * (tK ξ) η + P η
    rw [← e]; /-> ⊢ (aK ξ) ξ - energy * (nK ξ) ξ + eps * (nK ξ) ξ + 2 * (tK ξ) η + P η = … -/ ring
  --> ⊢ ∀ (γ : ℝ), energy + e1 < γ → ¬BulkGap γ
  · intro γ hγ
    --> γ : ℝ;  hγ : energy + e1 < γ
    have p : 0 < nK (T.u V n 1) (T.u V n 1) := not_le.1 fun l => one_ne_zero (congrFun (T1 _ l) ⟨0, n0⟩)
    exact not_bulk (T.u V n 1) (by linear_combination le_of_abs_le (T2 1) + mul_lt_mul_of_pos_right hγ p)

theorem sharp (h : Facts) {a b : ℝ} (a0 : 0 < a) (b0 : 0 ≤ b) (p : a < energy - Numerics.eps ∧ energy + Numerics.e1 < b) : Claim a ∧ ¬Claim b :=
  ⟨claim_of_bulk (bulk_sharp h).1 a0 p.1, fun c => (bulk_sharp h).2 b p.2 (bulk_of_claim c b0)⟩
end AK
end

theorem main : Facts → Claim (0.3501241573375916733374560052096787274161385045554317) ∧ ¬Claim (0.3501241573375916733374560052096787274161385045594012) :=
  fun h => AK.sharp h (by norm_num) (by norm_num) (fact% h 31)
```
